# The shift of BeH₂ in a weak magnetic field: bounds proved in Lean

## Problem

I want rigorous lower and upper bounds on the change in the energy of beryllium hydride (BeH₂) when a magnetic field is switched on, in hartree. The field is uniform, along z, and of strength 0.0068 in atomic units (one unit is 235,052 tesla). The change is the lowest energy with the field minus the lowest without it. In both, half of the spins point along z and half against it, so only the electrons' motion contributes. Otherwise the Hamiltonian is the nonrelativistic Coulomb one, with fixed point nuclei, and the energy includes their repulsion. The Lean file below gives their positions in bohr.

## Result

The exact value is between -0.00576404 and 0.00048972.

## The claim in Lean 4

```lean
import Mathlib

open MeasureTheory

abbrev Space := EuclideanSpace ℝ (Fin 3)

/-- `N` quantum particles: their masses, their potential energy, and a condition on their wave function. -/
structure Particles (N : ℕ) where
  mass : Fin N → ℝ
  potential : (Fin N → Space) → ℝ
  Allowed : ((Fin N → Space) → ℝ) → Prop

def Particles.IsState {N : ℕ} (S : Particles N) (ψ : (Fin N → Space) → ℝ) : Prop :=
  ContDiff ℝ (⊤ : ℕ∞) ψ ∧ HasCompactSupport ψ ∧ S.Allowed ψ ∧ ∫ x, ψ x ^ 2 = 1

noncomputable def kinetic {N : ℕ} (mass : Fin N → ℝ) (ψ : (Fin N → Space) → ℝ)
    (x : Fin N → Space) : ℝ :=
  ∑ i, ∑ k, fderiv ℝ ψ x (Pi.single i (EuclideanSpace.single k 1)) ^ 2 / (2 * mass i)

noncomputable def Particles.energy {N : ℕ} (S : Particles N) (ψ : (Fin N → Space) → ℝ) : ℝ :=
  ∫ x, (kinetic S.mass ψ x + S.potential x * ψ x ^ 2)

noncomputable def Particles.groundEnergy {N : ℕ} (S : Particles N) : ℝ :=
  sInf (S.energy '' {ψ | S.IsState ψ})

/-- The Pauli principle for electrons, of which the first `up` have spin up and the rest spin down. -/
def Pauli {N : ℕ} (up : ℕ) (ψ : (Fin N → Space) → ℝ) : Prop :=
  ∀ i j : Fin N, i ≠ j → (i.val < up ↔ j.val < up) → ∀ x, ψ (x ∘ Equiv.swap i j) = -ψ x

/-- The Coulomb energy of electrons at `x`, among nuclei given as (charge, position). -/
noncomputable def coulomb {N : ℕ} (nuclei : List (ℝ × Space)) (x : Fin N → Space) : ℝ :=
  ∑ i, ((∑ j ∈ Finset.Iio i, 1 / ‖x i - x j‖) - (nuclei.map fun n => n.1 / ‖x i - n.2‖).sum)

/-- The Coulomb repulsion of the nuclei, with each pair counted once. -/
noncomputable def nuclearRepulsion : List (ℝ × Space) → ℝ
  | [] => 0
  | n :: rest => (rest.map fun m => n.1 * m.1 / ‖n.2 - m.2‖).sum + nuclearRepulsion rest

/-- `N` electrons, `up` of them with spin up, among fixed nuclei. -/
noncomputable def molecule (N up : ℕ) (nuclei : List (ℝ × Space)) : Particles N where
  mass _ := 1
  potential x := coulomb nuclei x + nuclearRepulsion nuclei
  Allowed := Pauli up

/-- The same particles, with a further condition on their wave function. -/
def Particles.restrict {N : ℕ} (S : Particles N) (P : ((Fin N → Space) → ℝ) → Prop) : Particles N :=
  { S with Allowed := fun ψ => S.Allowed ψ ∧ P ψ }

/-- The same particles, with `V` added to their potential energy. -/
def Particles.perturb {N : ℕ} (S : Particles N) (V : (Fin N → Space) → ℝ) : Particles N :=
  { S with potential := fun x => S.potential x + V x }

/-- The energy levels, by the min-max principle. They are counted from 0, with multiplicity. -/
noncomputable def Particles.level {N : ℕ} (S : Particles N) (k : ℕ) : ℝ :=
  sInf {E | ∃ ψ : Fin (k + 1) → (Fin N → Space) → ℝ, ∀ c : Fin (k + 1) → ℝ, ∑ a, c a ^ 2 = 1 →
    S.IsState (∑ a, c a • ψ a) ∧ S.energy (∑ a, c a • ψ a) ≤ E}

noncomputable def mean {N : ℕ} (f ψ : (Fin N → Space) → ℝ) : ℝ :=
  ∫ x, f x * ψ x ^ 2

/-- The value of `A` in the ground state, or its least value if there are several: the lower limit of
`A ψ` as the energy of `ψ` tends to the lowest. -/
noncomputable def Particles.groundValue {N : ℕ} (S : Particles N) (A : ((Fin N → Space) → ℝ) → ℝ) : ℝ :=
  sSup {a | ∃ ε > 0, ∀ ψ, S.IsState ψ → S.energy ψ ≤ S.groundEnergy + ε → a ≤ A ψ}

/-- The lowest energy of particles of charge -1 in a magnetic field with vector potential `A`, without
their spins' energy. The wave function is complex. -/
noncomputable def Particles.magneticEnergy {N : ℕ} (S : Particles N) (A : Space → Space) : ℝ :=
  sInf {E | ∃ ψ : (Fin N → Space) → ℂ, ContDiff ℝ (⊤ : ℕ∞) ψ ∧ HasCompactSupport ψ ∧
    S.Allowed (fun x => (ψ x).re) ∧ S.Allowed (fun x => (ψ x).im) ∧ (∫ x, ‖ψ x‖ ^ 2) = 1 ∧
    E = ∫ x, ((∑ i, ∑ k, ‖fderiv ℝ ψ x (Pi.single i (EuclideanSpace.single k 1)) +
      Complex.I * (A (x i) k : ℝ) * ψ x‖ ^ 2 / (2 * S.mass i)) + S.potential x * ‖ψ x‖ ^ 2)}

/-- The lowest energy in a uniform field `B` along z, if `up` of the `N` electrons have spin along it. -/
noncomputable def energyInField (B : ℝ) (N up : ℕ) (nuclei : List (ℝ × Space)) : ℝ :=
  (molecule N up nuclei).magneticEnergy (fun r => !₂[-B * r 1 / 2, B * r 0 / 2, 0]) +
    B * ((up : ℝ) - (N : ℝ) / 2)

noncomputable def nuclei : List (ℝ × Space) :=
  [(4, !₂[0, 0, 0]), (1, !₂[0, 2.507, 0]), (1, !₂[0, -2.507, 0])]

noncomputable def quantity : ℝ :=
  energyInField 0.0068 6 3 nuclei - (molecule 6 3 nuclei).groundEnergy

def Claim (bound : ℝ) : Prop :=
  bound ≤ quantity
```

## Numerical facts

These assertions were checked in ball arithmetic. The proof assumes them, as the proposition `Facts` about exact real numbers, with their definitions in the namespace `Numerics`. A body of `...` stands for an array in the certificate.

```python
# Left out here: 97 repetitive lines, which define qm_gauss_derivative, qm_gauss_coefficient, qm_boys_down, qm_hermite_coulomb, qm_oscillator, qm_expansion, qm_product, qm_overlap, qm_slopes, qm_triple, qm_cell, qm_below_gaussian and more.

def da(l: Nat, i: Nat) -> Real: ...
def dx(l: Nat, i: Nat, k: Nat) -> Real: ...
def gc(l: Nat, i: Nat) -> Real: ...
def pm(l: Nat, s: Nat, i: Nat) -> Nat: ...
def gorb(l: Nat, i: Nat) -> Nat: ...
def gsg(l: Nat, i: Nat) -> Nat: ...
def grep(l: Nat, o: Nat) -> Nat: ...
def norb(l: Nat) -> Nat: ...
def par(i: Nat) -> Real: ...
@table(13, sz(10))
def ga(l: Nat, i: Nat) -> Real:
    return real(0) if l == 1 else max(da(l, i), 0.0000001) / 50
@table(13, sz(10), 3)
def gx(l: Nat, i: Nat, k: Nat) -> Real:
    return dx(l, i, k) / 1000
@table(8, 3)
def sgn(s: Nat, k: Nat) -> Real:
    return real(1) if s // 2**k % 2 == 0 else -real(1)
@table(8, 8)
def chi(t: Nat, s: Nat) -> Real:
    return prod(real(1) if t // 2**k % 2 == 0 else sgn(s, k) for k in range(3))
def symm_ok(l: Nat, s: Nat, i: Nat) -> Nat:
    return pm(l, s, pm(l, s, i))
assert all(pm(l, s, i) < sz(l) and symm_ok(l, s, i) == i and da(l, pm(l, s, i)) == da(l, i) and gc(l, pm(l, s, i)) == gc(l, i) and all(dx(l, pm(l, s, i), k) == sgn(s, k) * dx(l, i, k) for k in range(3)) for l in range(10) for s in range(8) for i in range(sz(l)))
assert sz(1) == 1 and gc(1, 0) == 1
def dd(x: Real, y: Real, z: Real) -> Real:
    return x * x + y * y + z * z
def psz(l: Nat, i: Nat, m: Nat, j: Nat) -> Real:
    return 1 / (ga(l, i) + ga(m, j))
def pcx(l: Nat, i: Nat, m: Nat, j: Nat, k: Nat) -> Real:
    return (ga(l, i) * gx(l, i, k) + ga(m, j) * gx(m, j, k)) / (ga(l, i) + ga(m, j))
def pco(l: Nat, i: Nat, m: Nat, j: Nat) -> Real:
    return gc(l, i) * gc(m, j) * exp(-(ga(l, i) * ga(m, j) / (ga(l, i) + ga(m, j))) * dd(gx(l, i, 0) - gx(m, j, 0), gx(l, i, 1) - gx(m, j, 1), gx(l, i, 2) - gx(m, j, 2)))
def pq(l: Nat, i: Nat, m: Nat, j: Nat) -> Real:
    return pco(l, i, m, j) * sqrt(pi / (ga(l, i) + ga(m, j)))**3
def pdat(l: Nat, i: Nat, m: Nat, j: Nat, k: Nat) -> Real:
    return pcx(l, i, m, j, k) if k < 3 else psz(l, i, m, j) if k == 3 else pq(l, i, m, j)
tiny = 0.000000000000000000000123
def fcou(s: Real, d: Real) -> Real:
    return 2 * sqrt(1 / s) / sqrt(pi) * boys(0, d / s) if d < tiny else erf(sqrt(d / s)) / sqrt(d)
def fgau(a: Real, s: Real, d: Real) -> Real:
    u = 1 / (1 + a * s)
    return u * sqrt(u) * exp(-a * u * d)
def fker(k: Nat, s: Real, d: Real) -> Real:
    return fcou(s, d) if k == 8 else par(0) + sum(gc(12, t) * fgau(ga(12, t), s, d) for t in range(sz(12)))
def i4(k: Nat, l: Nat, i: Nat, m: Nat, j: Nat, L: Nat, I: Nat, M: Nat, J: Nat) -> Real:
    return pq(l, i, m, j) * pq(L, I, M, J) * fker(k, psz(l, i, m, j) + psz(L, I, M, J), dd(pcx(l, i, m, j, 0) - pcx(L, I, M, J, 0), pcx(l, i, m, j, 1) - pcx(L, I, M, J, 1), pcx(l, i, m, j, 2) - pcx(L, I, M, J, 2)))
def i3(l: Nat, i: Nat, m: Nat, j: Nat, L: Nat) -> Real:
    x = pcx(l, i, m, j, 0)
    y = pcx(l, i, m, j, 1)
    z = pcx(l, i, m, j, 2)
    s = psz(l, i, m, j)
    return pq(l, i, m, j) * sum(gc(L, t) * fgau(ga(L, t), s, dd(x - gx(L, t, 0), y - gx(L, t, 1), z - gx(L, t, 2))) for t in range(sz(L)))
def ikin(l: Nat, i: Nat, j: Nat, L: Nat) -> Real:
    return sum(gc(L, t) * (2 * ga(l, i) * ga(l, j) * gc(l, i) * gc(l, j)) * sum(prod(qm_triple(ga(l, i), gx(l, i, m), 1 if m == k else 0, ga(l, j), gx(l, j, m), 1 if m == k else 0, ga(L, t), gx(L, t, m), 0) for m in range(3)) for k in range(3)) for t in range(sz(L)))

# Symmetry-adapted orbitals (lists 7 and 8), made exactly orthonormal by Gram-Schmidt.
MM = sz(13)
def ti(t: Nat) -> Nat: ...
def tj(t: Nat) -> Nat: ...
def npr(l: Nat) -> Nat: ...
def pri(l: Nat, r: Nat) -> Nat: ...
def prj(l: Nat, r: Nat) -> Nat: ...
def pro(l: Nat, i: Nat, j: Nat) -> Nat: ...
def prs(l: Nat, i: Nat, j: Nat) -> Nat: ...
def sn(l: Nat, b: Nat) -> Nat: ...
def si(l: Nat, b: Nat, m: Nat) -> Nat: ...
def sw(l: Nat, b: Nat, m: Nat) -> Real: ...
def oir(l: Nat, p: Nat) -> Nat: ...
def nob(l: Nat, t: Nat) -> Nat: ...
def ob(l: Nat, t: Nat, m: Nat) -> Nat: ...
def oc0(l: Nat, p: Nat, m: Nat) -> Real: ...
def tri(i: Nat, j: Nat) -> Nat:
    return i * (i + 1) // 2 + j if j <= i else j * (j + 1) // 2 + i
@table(9, 256, 256)
def sd(l: Nat, b: Nat, i: Nat) -> Real:
    return sum(sw(l, b, m) if si(l, b, m) == i else real(0) for m in range(sn(l, b)))
@table(9, MM, 256)
def od0(l: Nat, p: Nat, i: Nat) -> Real:
    return sum(sd(l, ob(l, oir(l, p), m), i) * oc0(l, p, m) for m in range(nob(l, oir(l, p))))
@table(9, 256, 256)
def oS(l: Nat, i: Nat, j: Nat) -> Real:
    return pq(l, i, l, j) if 7 <= l else real(0)
@table(9, MM, 256)
def oT(l: Nat, q: Nat, i: Nat) -> Real:
    return sum(oS(l, i, j) * od0(l, q, j) for j in range(sz(l))) if 7 <= l else real(0)
@table(9, MM, MM)
def oG(l: Nat, p: Nat, q: Nat) -> Real:
    return sum(od0(l, p, i) * oT(l, q, i) for i in range(sz(l))) if 7 <= l and oir(l, p) == oir(l, q) else real(0)
@table(9, MM, MM)
def oX(l: Nat, p: Nat, k: Nat) -> Real:
    return real(0) if l < 7 else ((1 if k == p else 0) - sum(sum(oX(l, q, m) * oG(l, m, p) for m in range(MM)) * oX(l, q, k) for q in range(p))) / sqrt(oG(l, p, p) - sum(sum(oX(l, q, m) * oG(l, m, p) for m in range(MM))**2 for q in range(p)))
@table(9, MM, 80)
def oc(l: Nat, p: Nat, m: Nat) -> Real:
    return sum(oc0(l, k, m) * oX(l, p, k) for k in range(MM))
@table(9, MM, 256)
def od(l: Nat, p: Nat, i: Nat) -> Real:
    return sum(sd(l, ob(l, oir(l, p), m), i) * oc(l, p, m) for m in range(nob(l, oir(l, p))))
@table(9, tri(MM, 0), 8)
def pch(l: Nat, t: Nat, s: Nat) -> Real:
    return chi(oir(l, ti(t)), s) * chi(oir(l, tj(t)), s)
assert all(ti(tri(i, j)) == i and tj(tri(i, j)) == j or ti(tri(i, j)) == j and tj(tri(i, j)) == i for i in range(256) for j in range(256))
assert all(l < 7 or (sz(l) <= 256 and MM <= 256
    and all(oir(l, p) < 8 and 0 < oG(l, p, p) - sum(sum(oX(l, q, m) * oG(l, m, p) for m in range(MM))**2 for q in range(p)) for p in range(MM))
    and all(si(l, b, m) < sz(l) for b in range(sz(l)) for m in range(sn(l, b)))
    and all(ob(l, t, m) < sz(l) and all(sd(l, ob(l, t, m), i) == chi(t, s) * sd(l, ob(l, t, m), pm(l, s, i)) for s in range(8) for i in range(sz(l))) for t in range(8) for m in range(nob(l, t)))
    and all(pri(l, r) < sz(l) and prj(l, r) < sz(l) for r in range(npr(l)))
    and all(prs(l, i, j) < 8 and pro(l, i, j) < npr(l) and pro(l, i, j) == pro(l, j, i) and (pri(l, pro(l, i, j)) == pm(l, prs(l, i, j), i) and prj(l, pro(l, i, j)) == pm(l, prs(l, i, j), j) or pri(l, pro(l, i, j)) == pm(l, prs(l, i, j), j) and prj(l, pro(l, i, j)) == pm(l, prs(l, i, j), i)) for i in range(sz(l)) for j in range(sz(l)))
    and all(pro(l, pm(l, s, pri(l, r)), pm(l, s, prj(l, r))) == r for r in range(npr(l)) for s in range(8))) for l in range(9))
# Products of irreducible representations, to skip the integrals that vanish by symmetry.
def xor8(a: Nat, b: Nat) -> Nat: ...
def sir(l: Nat, b: Nat) -> Nat: ...
@table(9, tri(MM, 0))
def pir(l: Nat, t: Nat) -> Nat:
    return xor8(oir(l, ti(t)), oir(l, tj(t)))
assert all(xor8(a, b) < 8 and xor8(a, b) == xor8(b, a) and all(chi(xor8(a, b), s) == chi(a, s) * chi(b, s) for s in range(8)) for a in range(8) for b in range(8)) and all(sir(l, ob(l, t, m)) == t for l in range(9) for t in range(8) for m in range(nob(l, t)))

# Pointwise bounds on the potentials.
# par: 1 screening charge, 2 kinetic share of the cover, 3 its outer reserve, 4 and 5 the floor, 6 the finite-rank share.
def cn(l: Nat, i: Nat) -> Nat: ...
def npar(n: Nat, k: Nat) -> Real: ...
def mesh(m: Nat, i: Nat) -> Real: ...
def nmesh(m: Nat) -> Nat: ...
def nucZ(n: Nat) -> Real:
    return real(4) if n == 0 else real(1)
def nucD(n: Nat, k: Nat) -> Real:
    return real(0) if k != 1 or n == 0 else real(2507) if n == 1 else -real(2507)
wzero = sum(gc(11, t) for t in range(sz(11)))
cst = sum(npar(n, 0) for n in range(3)) + wzero / 2
epsH = 8 * sum(npar(n, 1) for n in range(3))
def cellP(n: Nat, r: Real, R: Real, k: Nat) -> Real:
    return qm_below_poles(npar(n, 1), -nucZ(n), 4, r, R, k) + sum(qm_below_gaussian(-gc(0, j) if cn(0, j) == n else 0, ga(0, j), 4, r, R, k) for j in range(sz(0))) + sum(qm_below_gaussian(gc(9, j) if cn(9, j) == n else 0, ga(9, j), 4, r, R, k) for j in range(sz(9))) + sum(qm_below_gaussian(par(1) * gc(11, j) if n == 0 else 0, ga(11, j), 4, r, R, k) for j in range(sz(11)))
assert 0 < nmesh(3) and mesh(3, 0) == 0 and mesh(3, nmesh(3)) == 0 and all(0 < npar(n, 1) and all(-npar(n, 0) <= cellP(n, mesh(3, i), mesh(3, i + 1), 0) + sum(min(0, cellP(n, mesh(3, i), mesh(3, i + 1), k + 1)) for k in range(4)) for i in range(nmesh(3))) for n in range(3))
assert all(l != 0 and l != 9 or all(cn(l, i) < 3 and all(dx(l, i, k) == nucD(cn(l, i), k) for k in range(3)) for i in range(sz(l))) for l in range(10))
assert all(all(dx(l + 2, i, k) == 0 for k in range(3)) for l in range(3) for i in range(3)) and sz(2) == 3 and sz(3) == 1 and sz(4) == 3 and da(2, 0) == 2 and da(2, 1) == 4 and da(2, 2) == 6 and da(3, 0) == 1 and da(4, 0) == 1 and da(4, 1) == 2 and da(4, 2) == 3 and gc(2, 0) == 3 and gc(2, 1) == -3 and gc(2, 2) == 1 and gc(3, 0) == 1 and gc(4, 0) == 3 and gc(4, 1) == -3 and gc(4, 2) == 1
# The cover comes in blocks of eight mirror images: sz(14) floating ones, then the tight terms themselves.
ncov = sz(14) + sz(16) + sz(9)
assert sz(10) == ncov * 8 and sz(0) == sz(15) + sz(16) and all(0 <= gc(10, i) and gc(10, i) == gc(10, i // 8 * 8) and da(10, i) == da(10, i // 8 * 8) and all(dx(10, i, k) == sgn(i % 8, k) * dx(10, i // 8 * 8, k) for k in range(3)) for i in range(sz(10)))
assert all(-gc(0, sz(15) + i) <= 8 * gc(10, (sz(14) + i) * 8) and da(0, sz(15) + i) == da(10, (sz(14) + i) * 8) and all(dx(0, sz(15) + i, k) == dx(10, (sz(14) + i) * 8, k) for k in range(3)) for i in range(sz(16)))
assert all(0 <= gc(9, i) and 5 * gc(9, i) <= 8 * gc(10, (sz(14) + sz(16) + i) * 8) and da(9, i) == da(10, (sz(14) + sz(16) + i) * 8) and all(dx(9, i, k) == dx(10, (sz(14) + sz(16) + i) * 8, k) for k in range(3)) for i in range(sz(9)))
def cHi(a: Real, X: Real, p: Real, q: Real) -> Real:
    return exp(-a * (p - X)**2 + a * (p - q)**2 / 4) if a * (p - q)**2 <= 1.0001 else exp(-a * max(0, max(min(p, q) - X, X - max(p, q)))**2)
def cLo(a: Real, X: Real, p: Real, q: Real) -> Real:
    return exp((-a * (p - X)**2 + -a * (q - X)**2) / 2) * (1 + (-a * (p - X)**2 - -a * (q - X)**2) / 2) if abs(-a * (p - X)**2 - -a * (q - X)**2) <= 2 else real(0)
def nHi(a: Real, X: Real, k: Nat, j: Nat) -> Real:
    return max(cHi(a, X, mesh(k, j), mesh(k, j - 1)), cHi(a, X, mesh(k, j), mesh(k, j + 1)) if j < nmesh(k) else exp(-a * max(0, mesh(k, j) - X)**2))
def nLo(a: Real, X: Real, k: Nat, j: Nat) -> Real:
    return min(cLo(a, X, mesh(k, j), mesh(k, j - 1)), cLo(a, X, mesh(k, j), mesh(k, j + 1))) if j < nmesh(k) else real(0)
def tlist(w: Nat) -> Nat:
    return 10 if w < 2 else 0 if w == 2 else 3 if w == 3 else 2
def tidx(w: Nat, i: Nat) -> Nat:
    return i * 8 if w < 2 else i
def tcnt(w: Nat) -> Nat:
    return ncov if w == 0 else sz(14) if w == 1 else sz(15) if w == 2 else sz(3) if w == 3 else sz(2)
@table(5, ncov)
def tco(w: Nat, i: Nat) -> Real:
    return gc(10, i * 8) / ga(10, i * 8) if w == 0 else -gc(10, i * 8) if w == 1 else -gc(0, i) / 8 if w == 2 else par(5) * gc(3, i) / 8 if w == 3 else -par(3) * gc(2, i) / 8
@table(5, 3, 260, ncov)
def tnode(w: Nat, k: Nat, j: Nat, i: Nat) -> Real:
    a = ga(tlist(w), tidx(w, i))
    X = gx(tlist(w), tidx(w, i), k)
    return (tco(w, i) if k == 0 else real(1)) * (nHi(a, X, k, j) + nHi(a, -X, k, j) if 0 <= tco(w, i) else nLo(a, X, k, j) + nLo(a, -X, k, j)) if i < tcnt(w) else real(0)
def tval(w: Nat, a: Nat, b: Nat, c: Nat) -> Real:
    return sum(tnode(w, 0, a, i) * tnode(w, 1, b, i) * tnode(w, 2, c, i) for i in range(tcnt(w)))
assert all(0 < nmesh(k) and mesh(k, 0) == 0 for k in range(3))
assert all(tval(0, a, b, c) + tval(4, a, b, c) <= par(2) - par(3) and tval(1, a, b, c) + tval(2, a, b, c) + tval(3, a, b, c) <= par(4) - cst for a in range(nmesh(0) + 1) for b in range(nmesh(1) + 1) for c in range(nmesh(2) + 1))

# The trial state: a determinant plus double excitations. Spin orbitals 0..5 are occupied.
VV = 2 * MM - 6
def tdat(i: Nat, j: Nat, a: Nat, b: Nat) -> Real: ...
def ki(k: Nat) -> Nat:
    return (ti(k) + 1) % 6
def kj(k: Nat) -> Nat:
    return tj(k) % 6
def tamp0(k: Nat, a: Nat, b: Nat) -> Real:
    return tdat(ki(k) // 2, kj(k) // 2, a // 2, b // 2) if (6 + a) % 2 == ki(k) % 2 and (6 + b) % 2 == kj(k) % 2 else real(0)
@table(VV, VV, 15)
def tamp(a: Nat, b: Nat, k: Nat) -> Real:
    return tamp0(k, a, b) - tamp0(k, b, a)
def w1(i: Nat, j: Nat) -> Real:
    return real(1) if i == j else real(0)
def w2(a: Nat, b: Nat, i: Nat, j: Nat) -> Real:
    return w1(a, i) * w1(b, j) - w1(a, j) * w1(b, i)
def w3(a: Nat, b: Nat, c: Nat, i: Nat, j: Nat, k: Nat) -> Real:
    return w1(a, i) * w2(b, c, j, k) - w1(a, j) * w2(b, c, i, k) + w1(a, k) * w2(b, c, i, j)
def w4(a: Nat, b: Nat, c: Nat, d: Nat, i: Nat, j: Nat, k: Nat, l: Nat) -> Real:
    return w1(a, i) * w3(b, c, d, j, k, l) - w1(a, j) * w3(b, c, d, i, k, l) + w1(a, k) * w3(b, c, d, i, j, l) - w1(a, l) * w3(b, c, d, i, j, k)
@table(VV, VV, 15, 15)
def tt1(a: Nat, c: Nat, k: Nat, l: Nat) -> Real:
    return sum(tamp(a, b, k) * tamp(c, b, l) for b in range(VV))
@table(15, 15)
def tt2(k: Nat, l: Nat) -> Real:
    return sum(tt1(a, a, k, l) for a in range(VV))
@table(6, 6, 15, 15)
def tw3(i: Nat, j: Nat, k: Nat, l: Nat) -> Real:
    return w3(i, kj(k), ki(k), j, kj(l), ki(l))
@table(6, VV, 6, VV)
def rov(i: Nat, a: Nat, j: Nat, c: Nat) -> Real:
    return sum(sum(tt1(a, c, k, l) * tw3(i, j, k, l) for l in range(15)) for k in range(15))
@table(6, 6, VV, VV)
def rvo(i: Nat, j: Nat, a: Nat, b: Nat) -> Real:
    return sum(tamp(a, b, l) * w2(j, i, kj(l), ki(l)) for l in range(15))
@table(VV, VV, 15)
def tdu(a: Nat, b: Nat, k: Nat) -> Real:
    return rvo(ki(k), kj(k), a, b)
def rd2(p: Nat, r: Nat, q: Nat, s: Nat) -> Real:
    return (w2(r, p, s, q) + sum(sum(tt2(k, l) * w4(r, p, kj(k), ki(k), s, q, kj(l), ki(l)) for l in range(15)) for k in range(15)) / 2 if q < 6 and s < 6 else rvo(p, r, q - 6, s - 6) if 6 <= q and 6 <= s else 0) if p < 6 and r < 6 else (rvo(q, s, p - 6, r - 6) if q < 6 and s < 6 else sum(tamp(p - 6, r - 6, k) * tdu(q - 6, s - 6, k) for k in range(15)) if 6 <= q and 6 <= s else 0) if 6 <= p and 6 <= r else (rov(p, r - 6, q, s - 6) if q < 6 and 6 <= s else -rov(p, r - 6, s, q - 6) if 6 <= q and s < 6 else 0) if p < 6 else (-rov(r, p - 6, q, s - 6) if q < 6 and 6 <= s else rov(r, p - 6, s, q - 6) if 6 <= q and s < 6 else 0)
def rd1(p: Nat, q: Nat) -> Real:
    return (w1(p, q) + sum(sum(tt2(k, l) * tw3(p, q, k, l) for l in range(15)) for k in range(15)) / 2 if q < 6 else 0) if p < 6 else (0 if q < 6 else sum(sum(tt1(p - 6, q - 6, k, l) * w2(kj(k), ki(k), kj(l), ki(l)) for l in range(15)) for k in range(15)))
rd0 = 1 + sum(sum(tt2(k, l) * w2(kj(k), ki(k), kj(l), ki(l)) for l in range(15)) for k in range(15)) / 2
@table(sz(8), sz(8))
def hprim(i: Nat, j: Nat) -> Real:
    return ikin(8, i, j, 1) - sum(nucZ(n) * (pq(8, i, 8, j) * fcou(psz(8, i, 8, j), dd(pcx(8, i, 8, j, 0) - nucD(n, 0) / 1000, pcx(8, i, 8, j, 1) - nucD(n, 1) / 1000, pcx(8, i, 8, j, 2) - nucD(n, 2) / 1000))) for n in range(3))
@table(MM, sz(8))
def hhalf(q: Nat, i: Nat) -> Real:
    return sum(hprim(i, j) * od(8, q, j) for j in range(sz(8)))
def horb(p: Nat, q: Nat) -> Real:
    return sum(od(8, p, i) * hhalf(q, i) for i in range(sz(8)))
def cirep(unused: Nat) -> Real:
    @table(sz(8), sz(8), 5)
    def eP8(i: Nat, j: Nat, k: Nat) -> Real:
        return pdat(8, i, 8, j, k)
    def eI8(i: Nat, j: Nat, k: Nat, m: Nat) -> Real:
        return eP8(i, j, 4) * eP8(k, m, 4) * fker(8, eP8(i, j, 3) + eP8(k, m, 3), dd(eP8(i, j, 0) - eP8(k, m, 0), eP8(i, j, 1) - eP8(k, m, 1), eP8(i, j, 2) - eP8(k, m, 2)))
    @table(npr(8), tri(sz(8), 0))
    def eJ8(r: Nat, t: Nat) -> Real:
        return eI8(pri(8, r), prj(8, r), ti(t), tj(t)) if pro(8, ti(t), tj(t)) <= r else real(0)
    def eK8(r: Nat, i: Nat, j: Nat) -> Real:
        return eJ8(r, tri(i, j)) if pro(8, i, j) <= r else eJ8(pro(8, i, j), tri(pm(8, prs(8, i, j), pri(8, r)), pm(8, prs(8, i, j), prj(8, r))))
    @table(npr(8), tri(sz(8), 0))
    def eA8(r: Nat, t: Nat) -> Real:
        return sum(sum(sw(8, tj(t), n) * eK8(r, si(8, ti(t), m), si(8, tj(t), n)) for n in range(sn(8, tj(t)))) * sw(8, ti(t), m) for m in range(sn(8, ti(t))))
    @table(npr(8), sz(8), MM)
    def eB8(r: Nat, b: Nat, q: Nat) -> Real:
        return sum(oc(8, q, m) * eA8(r, tri(b, ob(8, oir(8, q), m))) for m in range(nob(8, oir(8, q))))
    @table(npr(8), tri(MM, 0))
    def eC8(r: Nat, t: Nat) -> Real:
        return sum(oc(8, ti(t), m) * eB8(r, ob(8, oir(8, ti(t)), m), tj(t)) for m in range(nob(8, oir(8, ti(t)))))
    def eH8(t: Nat, i: Nat, j: Nat) -> Real:
        return pch(8, t, prs(8, i, j)) * eC8(pro(8, i, j), t)
    @table(tri(MM, 0), tri(sz(8), 0))
    def eD8(r: Nat, t: Nat) -> Real:
        return sum(sum(sw(8, tj(t), n) * eH8(r, si(8, ti(t), m), si(8, tj(t), n)) for n in range(sn(8, tj(t)))) * sw(8, ti(t), m) for m in range(sn(8, ti(t)))) if xor8(sir(8, ti(t)), sir(8, tj(t))) == pir(8, r) else real(0)
    @table(tri(MM, 0), sz(8), MM)
    def eE8(r: Nat, b: Nat, q: Nat) -> Real:
        return sum(oc(8, q, m) * eD8(r, tri(b, ob(8, oir(8, q), m))) for m in range(nob(8, oir(8, q)))) if xor8(sir(8, b), oir(8, q)) == pir(8, r) else real(0)
    @table(tri(MM, 0), tri(MM, 0))
    def eF8(r: Nat, t: Nat) -> Real:
        return sum(oc(8, ti(t), m) * eE8(r, ob(8, oir(8, ti(t)), m), tj(t)) for m in range(nob(8, oir(8, ti(t))))) if pir(8, t) == pir(8, r) else real(0)
    return sum(sum(sum(sum(eF8(tri(p // 2, q // 2), tri(r // 2, s // 2)) * (rd2(p, r, q, s) if pir(8, tri(r // 2, s // 2)) == pir(8, tri(p // 2, q // 2)) else real(0)) if p % 2 == q % 2 and r % 2 == s % 2 else real(0) for s in range(2 * MM)) for r in range(2 * MM)) for q in range(2 * MM)) for p in range(2 * MM))
assert 3 <= MM and show(8.5 / 2.507 * rd0 + sum(sum((horb(p // 2, q // 2) if p % 2 == q % 2 else 0) * rd1(p, q) for q in range(2 * MM)) for p in range(2 * MM)) + cirep(0) / 2) < par(9) * show(rd0)

# The one-body bound (Lehmann-Goerisch in the Coulomb norm).
NN = sz(5)
NG = sz(6)
DD = NN + NG + MM
def uo(k: Nat, o: Nat) -> Real: ...
def uir(k: Nat) -> Nat: ...
def spar(p: Nat, k: Nat) -> Real: ...
@table(NN, NN)
def uc(k: Nat, i: Nat) -> Real:
    return chi(uir(k), gsg(5, i)) * uo(k, gorb(5, i))
@table(NN, NN)
def mT(i: Nat, j: Nat) -> Real:
    return ikin(5, i, j, 1)
@table(NN, NN)
def mTU(k: Nat, i: Nat) -> Real:
    return sum(mT(i, j) * uc(k, j) for j in range(NN))
assert psd(NN, lambda i, j: mT(i, j) - (tiny if i == j else 0)) and psd(NN, lambda i, j: (1 if i == j else 0) - sum(uc(i, k) * mTU(j, k) for k in range(NN)))
assert all(gsg(5, i) < 8 and grep(5, gorb(5, i)) == pm(5, gsg(5, i), i) and all(gorb(5, pm(5, s, i)) == gorb(5, i) for s in range(8)) for i in range(NN))
@table(11, sz(10), 5)
def ps1(l: Nat, i: Nat, k: Nat) -> Real:
    return pdat(l, i, 1, 0, k)
def c11(l: Nat, i: Nat, m: Nat, j: Nat) -> Real:
    return ps1(l, i, 4) * ps1(m, j, 4) * fker(8, ps1(l, i, 3) + ps1(m, j, 3), dd(ps1(l, i, 0) - ps1(m, j, 0), ps1(l, i, 1) - ps1(m, j, 1), ps1(l, i, 2) - ps1(m, j, 2)))
@table(ncov, NN)
def covS(i: Nat, j: Nat) -> Real:
    return pq(10, i * 8, 5, j)
@table(ncov, NN)
def covU(i: Nat, k: Nat) -> Real:
    return sum(uc(k, j) * covS(i, j) for j in range(NN))
@table(ncov, ncov, 8)
def covP(i: Nat, j: Nat, t: Nat) -> Real:
    return sum(covU(i, k) * covU(j, k) if uir(k) == t else real(0) for k in range(NN))
@table(sz(10), sz(10))
def covC(i: Nat, j: Nat) -> Real:
    return c11(10, i, 10, j) / (2 * pi) - sum(chi(t, i % 8) * chi(t, j % 8) * covP(i // 8, j // 8, t) for t in range(8)) if j <= i else real(0)
assert all(uir(k) < 8 and all(uc(k, i) == chi(uir(k), s) * uc(k, pm(5, s, i)) for s in range(8) for i in range(NN)) for k in range(NN)) and 0 < par(6) and all(0 < gc(10, i) for i in range(sz(10))) and psd(sz(10), lambda i, j: (gc(10, i) / sqrt(ga(10, i) / pi)**3 if i == j else 0) - (covC(i, j) if j <= i else covC(j, i)) / par(6))
@table(5, NN, sz(0), 5)
def pt(f: Nat, i: Nat, t: Nat, k: Nat) -> Real:
    return pdat(5, i, f, t, k)
def c22(f: Nat, i: Nat, t: Nat, g: Nat, j: Nat, u: Nat) -> Real:
    return pt(f, i, t, 4) * pt(g, j, u, 4) * fker(8, pt(f, i, t, 3) + pt(g, j, u, 3), dd(pt(f, i, t, 0) - pt(g, j, u, 0), pt(f, i, t, 1) - pt(g, j, u, 1), pt(f, i, t, 2) - pt(g, j, u, 2)))
def c21(f: Nat, i: Nat, t: Nat, m: Nat, j: Nat) -> Real:
    return pt(f, i, t, 4) * ps1(m, j, 4) * fker(8, pt(f, i, t, 3) + ps1(m, j, 3), dd(pt(f, i, t, 0) - ps1(m, j, 0), pt(f, i, t, 1) - ps1(m, j, 1), pt(f, i, t, 2) - ps1(m, j, 2)))
@table(norb(5), NN, 5, 5)
def gram0(o: Nat, j: Nat, f: Nat, g: Nat) -> Real:
    return sum(sum(c22(f, grep(5, o), t, g, j, u) for u in range(sz(g))) for t in range(sz(f))) if gorb(5, j) <= o else real(0)
def gram1(i: Nat, j: Nat, f: Nat, g: Nat) -> Real:
    return gram0(gorb(5, i), pm(5, gsg(5, i), j), f, g) if gorb(5, j) <= gorb(5, i) else gram0(gorb(5, j), pm(5, gsg(5, j), i), g, f)
@table(4, 5)
def pcf(p: Nat, f: Nat) -> Real:
    return real(1) if f == 0 else -cst - spar(p, 0) - spar(p, 1) - spar(p, 2) - spar(p, 3) if f == 1 else spar(p, f - 1)
@table(NN, 2, NG, 5)
def cvr(i: Nat, l: Nat, n: Nat, f: Nat) -> Real:
    return sum(c21(f, i, t, l + 6, n) for t in range(sz(f)))if l == 0 or n < sz(7) else real(0)
@table(NN, NG + MM, 5)
def cvf(i: Nat, m: Nat, f: Nat) -> Real:
    return cvr(i, 0, m, f) if m < NG else sum(od(7, m - NG, n) * cvr(i, 1, n, f) for n in range(sz(7)))
@table(2, NG, NG)
def c7r(l: Nat, i: Nat, n: Nat) -> Real:
    return c11(l + 6, i, 7, n)
@table(2, NG, NG + MM)
def cfr(l: Nat, i: Nat, m: Nat) -> Real:
    return c11(l + 6, i, 6, m) if m < NG else sum(od(7, m - NG, n) * c7r(l, i, n) for n in range(sz(7)))
@table(NG + MM, NG + MM)
def cff(j: Nat, m: Nat) -> Real:
    return cfr(0, m, j) if m < NG else sum(od(7, m - NG, n) * cfr(1, n, j) for n in range(sz(7)))
@table(NN, NG + MM)
def sff(i: Nat, m: Nat) -> Real:
    return pq(5, i, 6, m) if m < NG else sum(od(7, m - NG, n) * pq(5, i, 7, n) for n in range(sz(7)))
@table(NN, NN, 5)
def mP(i: Nat, j: Nat, f: Nat) -> Real:
    return i3(5, i, 5, j, f)
@table(4, DD, NN)
def rB(p: Nat, i: Nat, j: Nat) -> Real:
    return sum(pcf(p, f) * mP(i, j, f) for f in range(5)) if i < NN else sff(j, i - NN)
@table(4, DD, NN)
def rU(p: Nat, i: Nat, k: Nat) -> Real:
    return sum(uc(k, j) * rB(p, i, j) for j in range(NN))
def rC(p: Nat, i: Nat, j: Nat) -> Real:
    return sum(sum(pcf(p, f) * gram1(i, j, f, g) * pcf(p, g) for g in range(5)) for f in range(5)) if i < NN else sum(pcf(p, f) * cvf(j, i - NN, f) for f in range(5)) if j < NN else cff(i - NN, j - NN)
@table(4, DD, DD)
def rH(p: Nat, i: Nat, j: Nat) -> Real:
    return rC(p, i, j) / (2 * pi) - sum(rU(p, i, k) * rU(p, j, k) for k in range(NN)) if j <= i else real(0)
@table(NN, NN)
def mH(i: Nat, j: Nat) -> Real:
    return (1 - epsH) * mT(i, j) - 1.25 * i3(5, i, 5, j, 9)
def lagr(p: Nat, th: Real, i: Nat, j: Nat) -> Real:
    return ((mH(i, j) - rB(p, i, j) if j < NN else real(0)) + 2 * rB(p, j, i) if i < NN else real(0)) - (rH(p, i, j) if j <= i else rH(p, j, i)) / th
# The damped rotation generator applied to the basis.
@table(NN, NN)
def mK(i: Nat, j: Nat) -> Real:
    return mT(i, j) - ikin(5, i, j, 4)
def wdel(k: Nat, m: Nat) -> Nat:
    return 1 if m == k % 2 else 0
@table(NN, 6)
def wco(i: Nat, t: Nat) -> Real:
    return pco(5, i, 4, t // 2) * ga(5, i) * (gx(5, i, 1) if t % 2 == 0 else -gx(5, i, 0)) / (2 * (ga(5, i) + ga(4, t // 2)))
def wov(i: Nat, t: Nat, j: Nat) -> Real:
    p = ga(5, i) + ga(4, t // 2)
    q = ga(5, j)
    return gc(5, j) * (sqrt(pi / (p + q))**3 * (-2 * (p * q / (p + q)) * (pcx(5, i, 4, t // 2, t % 2) - gx(5, j, t % 2)) * exp(-(p * q / (p + q)) * dd(pcx(5, i, 4, t // 2, 0) - gx(5, j, 0), pcx(5, i, 4, t // 2, 1) - gx(5, j, 1), pcx(5, i, 4, t // 2, 2) - gx(5, j, 2)))))
@table(NN, NN)
def mW(i: Nat, j: Nat) -> Real:
    return sum(wco(i, t) * wov(i, t, j) for t in range(6))
def wcc(i: Nat, t: Nat, j: Nat, u: Nat) -> Real:
    p = ga(5, i) + ga(4, t // 2)
    q = ga(5, j) + ga(4, u // 2)
    return 2 * pi**2 * sqrt(pi / (p + q)) / (p * q) * -qm_hermite_coulomb(p * q / (p + q), wdel(t, 0) + wdel(u, 0), wdel(t, 1) + wdel(u, 1), 0, pt(4, i, t // 2, 0) - pt(4, j, u // 2, 0), pt(4, i, t // 2, 1) - pt(4, j, u // 2, 1), pt(4, i, t // 2, 2) - pt(4, j, u // 2, 2))
@table(NN, NN)
def wU(i: Nat, k: Nat) -> Real:
    return sum(uc(k, j) * mW(i, j) for j in range(NN))
@table(NN, NN)
def wH(i: Nat, j: Nat) -> Real:
    return sum(sum(real(0) if wco(i, t) == 0 or wco(j, u) == 0 else wco(i, t) * wcc(i, t, j, u) * wco(j, u) for u in range(6)) for t in range(6)) / (2 * pi) - sum(wU(i, k) * wU(j, k) for k in range(NN)) if j <= i else real(0)

# Dual certificates c = 0 (odd sector), 1, 2, 3. Kinds: 0, 1 the G conditions, 2 Q, 3 and 4 contractions, 5 holes of the pair of states.
def fac(c: Nat, t: Nat, r: Nat, k: Nat) -> Real: ...
def frow(t: Nat, i: Nat) -> Nat: ...
def flab(t: Nat, i: Nat) -> Nat: ...
def frank(c: Nat, t: Nat, b: Nat) -> Nat: ...
def fsc(c: Nat, k: Nat) -> Real: ...
def zg(c: Nat, t: Nat, i: Nat, j: Nat) -> Real:
    return sum(fac(c, t, frow(t, i), k) * fac(c, t, frow(t, j), k) for k in range(frank(c, t, flab(t, i)))) if flab(t, i) == flab(t, j) and flab(t, i) < 8 else real(0)
def z4(c: Nat, t: Nat, p: Nat, q: Nat, r: Nat, s: Nat) -> Real:
    return zg(c, t, p * MM + q, r * MM + s)
def oddw(c: Nat) -> Real:
    return fsc(c, 1)**2 if c == 0 else real(0)
@table(4, MM, MM)
def sdph(c: Nat, p: Nat, q: Nat) -> Real:
    return sum(z4(c, 0, p, b, q, b) + z4(c, 1, p, b, q, b) - 2 * z4(c, 2, b, p, b, q) - 2 * z4(c, 2, p, b, q, b) + z4(c, 2, b, p, q, b) + z4(c, 2, p, b, b, q) for b in range(MM)) + 5 * (zg(c, 3, p, q) - zg(c, 4, p, q)) + (-2 * sum(zg(c, 4, b, b) for b in range(MM)) - 10 * fsc(c, 0)**2 if p == q else 0)
def sdpv(c: Nat, p: Nat, q: Nat, r: Nat, s: Nat) -> Real:
    return z4(c, 0, p, r, s, q) - (z4(c, 1, p, r, s, q) + 2 * z4(c, 1, p, s, r, q)) / 3 + z4(c, 2, p, q, r, s) + (zg(c, 4, p, r) - zg(c, 3, p, r) + (fsc(c, 0)**2 if p == r else 0) if q == s else 0)
@table(4)
def sdpc(c: Nat) -> Real:
    return sum(4 * z4(c, 2, a, b, a, b) - 2 * z4(c, 2, a, b, b, a) for a in range(MM) for b in range(MM)) + 12 * sum(zg(c, 4, b, b) for b in range(MM)) + 30 * fsc(c, 0)**2

# Integrals of the kernel over the active orbitals.
@table(sz(7), sz(7), 5)
def eP7(i: Nat, j: Nat, k: Nat) -> Real:
    return pdat(7, i, 7, j, k)
def eI7(i: Nat, j: Nat, k: Nat, m: Nat) -> Real:
    return eP7(i, j, 4) * eP7(k, m, 4) * fker(7, eP7(i, j, 3) + eP7(k, m, 3), dd(eP7(i, j, 0) - eP7(k, m, 0), eP7(i, j, 1) - eP7(k, m, 1), eP7(i, j, 2) - eP7(k, m, 2)))
@table(npr(7), tri(sz(7), 0))
def eJ7(r: Nat, t: Nat) -> Real:
    return eI7(pri(7, r), prj(7, r), ti(t), tj(t)) if pro(7, ti(t), tj(t)) <= r else real(0)
def eK7(r: Nat, i: Nat, j: Nat) -> Real:
    return eJ7(r, tri(i, j)) if pro(7, i, j) <= r else eJ7(pro(7, i, j), tri(pm(7, prs(7, i, j), pri(7, r)), pm(7, prs(7, i, j), prj(7, r))))
@table(npr(7), tri(sz(7), 0))
def eA7(r: Nat, t: Nat) -> Real:
    return sum(sum(sw(7, tj(t), n) * eK7(r, si(7, ti(t), m), si(7, tj(t), n)) for n in range(sn(7, tj(t)))) * sw(7, ti(t), m) for m in range(sn(7, ti(t))))
@table(npr(7), sz(7), MM)
def eB7(r: Nat, b: Nat, q: Nat) -> Real:
    return sum(oc(7, q, m) * eA7(r, tri(b, ob(7, oir(7, q), m))) for m in range(nob(7, oir(7, q))))
@table(npr(7), tri(MM, 0))
def eC7(r: Nat, t: Nat) -> Real:
    return sum(oc(7, ti(t), m) * eB7(r, ob(7, oir(7, ti(t)), m), tj(t)) for m in range(nob(7, oir(7, ti(t)))))
def eH7(t: Nat, i: Nat, j: Nat) -> Real:
    return pch(7, t, prs(7, i, j)) * eC7(pro(7, i, j), t)
@table(tri(MM, 0), tri(sz(7), 0))
def eD7(r: Nat, t: Nat) -> Real:
    return sum(sum(sw(7, tj(t), n) * eH7(r, si(7, ti(t), m), si(7, tj(t), n)) for n in range(sn(7, tj(t)))) * sw(7, ti(t), m) for m in range(sn(7, ti(t)))) if xor8(sir(7, ti(t)), sir(7, tj(t))) == pir(7, r) else real(0)
@table(tri(MM, 0), sz(7), MM)
def eE7(r: Nat, b: Nat, q: Nat) -> Real:
    return sum(oc(7, q, m) * eD7(r, tri(b, ob(7, oir(7, q), m))) for m in range(nob(7, oir(7, q)))) if xor8(sir(7, b), oir(7, q)) == pir(7, r) else real(0)
@table(tri(MM, 0), tri(MM, 0))
def eF7(r: Nat, t: Nat) -> Real:
    return sum(oc(7, ti(t), m) * eE7(r, ob(7, oir(7, ti(t)), m), tj(t)) for m in range(nob(7, oir(7, ti(t))))) if pir(7, t) == pir(7, r) else real(0)
PP = MM * MM
def rAA(i: Nat, j: Nat) -> Real:
    return eF7(tri(i // MM, j // MM), tri(i % MM, j % MM))
# Three geminals; geminal s is the sum of gw(n) times the square of Gaussian n, over gb(n) = s.
def gb(n: Nat) -> Nat: ...
def gw(n: Nat) -> Real: ...
def alo(o: Nat, p: Nat) -> Real: ...
def gGo(o: Nat, m: Nat) -> Real: ...
@table(NG, MM)
def alf(n: Nat, p: Nat) -> Real:
    return chi(oir(7, p), gsg(6, n)) * alo(gorb(6, n), p)
@table(NG, NG)
def gG(n: Nat, m: Nat) -> Real:
    return (gGo(gorb(6, n), pm(6, gsg(6, n), m)) + gGo(gorb(6, m), pm(6, gsg(6, m), n))) / 2 if gb(n) == gb(m) else real(0)
assert all(gb(n) < 3 for n in range(NG)) and psd(NG, lambda i, j: gG(i, j) - (tiny if i == j else 0))
@table(3, NG)
def gcf(s: Nat, n: Nat) -> Real:
    return gw(n) if gb(n) == s else real(0)
@table(NG, sz(7), 5)
def gP(n: Nat, i: Nat, k: Nat) -> Real:
    return pdat(6, n, 7, i, k)
@table(sz(7), sz(7), 3)
def gR0(i: Nat, j: Nat, s: Nat) -> Real:
    return sum(gw(n) * (gP(n, i, 4) * gP(n, j, 4) * fker(7, gP(n, i, 3) + gP(n, j, 3), dd(gP(n, i, 0) - gP(n, j, 0), gP(n, i, 1) - gP(n, j, 1), gP(n, i, 2) - gP(n, j, 2)))) if gb(n) == s else real(0) for n in range(NG)) if j <= i else real(0)
@table(MM, 3, sz(7))
def gR1(q: Nat, s: Nat, i: Nat) -> Real:
    return sum((gR0(i, j, s) if j <= i else gR0(j, i, s)) * od(7, q, j) for j in range(sz(7)))
@table(3, PP)
def gR(s: Nat, i: Nat) -> Real:
    return sum(od(7, i // MM, k) * gR1(i % MM, s, k) for k in range(sz(7)))
@table(3, PP)
def gbar(s: Nat, i: Nat) -> Real:
    return sum(gcf(s, n) * (alf(n, i // MM) * alf(n, i % MM)) for n in range(NG))
@table(3, PP)
def gB(s: Nat, j: Nat) -> Real:
    return gR(s, j) - sum(gbar(s, i) * rAA(i, j) for i in range(PP))
@table(NG, MM)
def gS(n: Nat, p: Nat) -> Real:
    return sum(od(7, p, k) * pq(6, n, 7, k) for k in range(sz(7)))
@table(NG, NG)
def gV(n: Nat, m: Nat) -> Real:
    return pq(6, n, 6, m) + sum(alf(m, p) * gS(n, p) + alf(n, p) * gS(m, p) + alf(n, p) * alf(m, p) for p in range(MM))
@table(NG, NG)
def gI(n: Nat, m: Nat) -> Real:
    return i4(7, 6, n, 6, m, 6, n, 6, m)
@table(3, 3)
def gH(s: Nat, t: Nat) -> Real:
    return sum(sum(gcf(s, n) * gI(n, m) * gcf(t, m) for m in range(NG)) for n in range(NG)) - sum(gbar(s, i) * gR(t, i) for i in range(PP)) - sum(gB(s, i) * gbar(t, i) for i in range(PP))
@table(3)
def gD(s: Nat) -> Real:
    return sum(sum(gcf(s, n) * (gG(n, m) * gV(n, m)) * gcf(s, m) for m in range(NG)) for n in range(NG))
# Pairs in symmetry blocks.
def pblk(i: Nat) -> Nat: ...
def ppos(i: Nat) -> Nat: ...
def plst(b: Nat, i: Nat) -> Nat: ...
def pcnt(b: Nat) -> Nat: ...
def puni(b: Nat, i: Nat) -> Nat: ...
def zdat(b: Nat, i: Nat, j: Nat) -> Real: ...
def edat(s: Nat, i: Nat) -> Real: ...
assert 0 < MM and all(pblk(i) < 8 and ppos(i) < pcnt(pblk(i)) and plst(pblk(i), ppos(i)) == i for i in range(PP)) and all(plst(b, i) < PP and pblk(plst(b, i)) == b and ppos(plst(b, i)) == i for b in range(8) for i in range(pcnt(b)))
def psg(i: Nat) -> Real:
    return real(1) if i % MM < i // MM else real(0) if i % MM == i // MM else -real(1)
@table(PP, pcnt(0))
def zZ(i: Nat, j: Nat) -> Real:
    b = pblk(i)
    u = puni(b, ppos(i))
    v = puni(b, j)
    return zdat(b, max(u, v), min(u, v)) + psg(i) * psg(plst(b, j)) * zdat(b, min(u, v), max(u, v) + 1)
@table(8, pcnt(0), pcnt(0))
def zT(b: Nat, j: Nat, k: Nat) -> Real:
    return zZ(plst(b, k), j)
@table(PP, pcnt(0))
def zR(i: Nat, k: Nat) -> Real:
    return rAA(i, plst(pblk(i), k)) + (par(7) if i == plst(pblk(i), k) else 0)
@table(8, pcnt(0), pcnt(0))
def zRZ(b: Nat, j: Nat, k: Nat) -> Real:
    i = plst(b, k)
    return sum(zR(i, m) * zT(b, j, m) for m in range(pcnt(b))) if j < pcnt(b) and k < pcnt(b) else real(0)
@table(8, pcnt(0), pcnt(0))
def zV(b: Nat, i: Nat, j: Nat) -> Real:
    return 2 * zT(b, j, i) - sum(zT(b, i, k) * zRZ(b, j, k) for k in range(pcnt(b))) if i < pcnt(b) and j < pcnt(b) else real(0)
@table(3, PP)
def zE(s: Nat, i: Nat) -> Real:
    return edat(s, tri(i // MM, i % MM))
@table(3, PP)
def zL(s: Nat, j: Nat) -> Real:
    return 2 * sum(gB(s, plst(pblk(j), k)) * zT(pblk(j), ppos(j), k) for k in range(pcnt(pblk(j)))) + sum(gH(s, t) * zE(t, j) for t in range(3))
def veff0(i: Nat, j: Nat) -> Real:
    return (zV(pblk(i), ppos(i), ppos(j)) if pblk(i) == pblk(j) else real(0)) - sum(zE(s, i) * zL(s, j) for s in range(3))
def veff(i: Nat, j: Nat) -> Real:
    return veff0(i, j) - sum(zE(s, i) * (gD(s) * zE(s, j)) for s in range(3)) / 2
offb = par(7) / PP
assert 0 <= par(7) and all(pblk(i) == pblk(j) or abs(rAA(i, j)) <= offb for i in range(PP) for j in range(PP))
# The kernel majorises the inverse of the screened repulsion.
def omesh(i: Nat) -> Real:
    return mesh(4, i // 200) + (mesh(4, i // 200 + 1) - mesh(4, i // 200)) * (i % 200) / 200
def olow(r: Real, R: Real) -> Real:
    return par(0) + sum(gc(12, t) * exp(-ga(12, t) * (R if 0 <= gc(12, t) else r)**2) for t in range(sz(12)))
def vlow(r: Real, R: Real) -> Real:
    return 1 / R - sum(gc(11, t) * exp(-ga(11, t) * r**2) for t in range(sz(11))) + par(8)
oend = omesh(nmesh(4))
assert 0 < nmesh(4) and omesh(0) == 0 and all(0 <= gc(11, t) for t in range(sz(11))) and 0 <= oend and all(0 <= omesh(i) and 0 < vlow(omesh(i), omesh(i + 1)) and 1 <= olow(omesh(i), omesh(i + 1)) * vlow(omesh(i), omesh(i + 1)) for i in range(nmesh(4)))
vend = par(8) - sum(gc(11, t) * exp(-ga(11, t) * oend**2) for t in range(sz(11)))
assert 0 < vend and 1 <= (par(0) + sum(min(0, gc(12, t) * exp(-ga(12, t) * oend**2)) for t in range(sz(12)))) * vend

# Joint one-body certificates j for a pair of functions; side 2 j is the imaginary part, side 2 j + 1 the real part.
def jpd(j: Nat, k: Nat) -> Real: ...
def jp(j: Nat, k: Nat) -> Real:
    return 0.0068 if j == 1 and k == 0 else jpd(j, k)
def ydat(e: Nat, p: Nat, o: Nat) -> Real: ...
def pe(e: Nat) -> Nat:
    return e if e < 2 else e // 2 + 1
NX = NN + NG
@table(6)
def th(e: Nat) -> Real:
    j = e // 2
    return 1 - epsH - par(2) - par(6) - jp(j, 3) - (jp(j, 1) + jp(j, 4) - par(3) if e % 2 == 0 else 0)
@table(6, MM, DD)
def yY(e: Nat, p: Nat, i: Nat) -> Real:
    return chi(oir(7, p), gsg(5, i)) * ydat(e, p, gorb(5, i)) if i < NN else chi(oir(7, p), gsg(6, i - NN)) * ydat(e, p, norb(5) + gorb(6, i - NN)) if i < NX else ydat(e, p, norb(5) + norb(6) + i - NX)
@table(6, MM, DD)
def yZ(e: Nat, p: Nat, i: Nat) -> Real:
    return (lagr(pe(e), th(e), NX + p, i) + lagr(pe(e), th(e), i, NX + p) if i < NX else (-real(2) if p == i - NX else real(0))) + sum(lagr(pe(e), th(e), NX + p, NX + r) * yY(e, r, i) for r in range(MM))
def hole(j: Nat, p: Nat, q: Nat) -> Real:
    return zg(0, 5, p, q) if j == 0 else real(0)
@table(6, MM, MM)
def hfin(e: Nat, p: Nat, q: Nat) -> Real:
    return sdph(pe(e), p, q) - (oddw(pe(e)) if p == q and oir(7, p) % 2 == 0 else 0) - hole(e // 2, e % 2 * MM + q, e % 2 * MM + p)
def resv(e: Nat, i: Nat, k: Nat) -> Real:
    return (jp(e // 2, 2) if e % 2 == 0 else 0) * mK(i, k) + jp(e // 2, 0)**2 * (wH(i, k) if k <= i else wH(k, i)) / jp(e // 2, 3)
def sideM(e: Nat, i: Nat, k: Nat) -> Real:
    return ((lagr(pe(e), th(e), i, k) + ((-resv(e, i, k) if k < NN else 0) if i < NN else (0 if k < NN else gG(i - NN, k - NN))) if k < NX else (0 if i < NN else -2 * alf(i - NN, k - NX))) if i < NX else (0 if k < NX else -hfin(e, i - NX, k - NX))) + sum(yY(e, p, i) * yZ(e, p, k) for p in range(MM))
def crossM(j: Nat, i: Nat, k: Nat) -> Real:
    return (((2 * jp(j, 0) * mW(i, k) if k < NN else 0) if i < NN else 0) if k < NX else 0) if i < NX else (0 if k < NX else 2 * hole(j, k - NX, MM + (i - NX)))
assert all(0 < jp(j, 1) and 0 < jp(j, 2) and 0 < jp(j, 3) and 0 < jp(j, 4) and par(3) <= jp(j, 4) for j in range(3)) and all(0 < th(e) for e in range(6)) and 0 <= par(3) and 0 <= par(5)
assert all(0 <= spar(p, 1) and 0 <= spar(p, 2) and 0 <= spar(p, 3) and 0 <= -spar(p, 0) - spar(p, 1) - spar(p, 2) - spar(p, 3) - par(4) for p in range(4))
def nE(x: Real) -> Real:
    return exp(-x / 50)
def nksh(p: Nat, x: Real) -> Real:
    return spar(p, 1) * (1 - nE(x)**2)**3 + spar(p, 2) * (1 - nE(x)) + spar(p, 3) * (1 - nE(x))**3
def wq(j: Nat) -> Real:
    return jp(j, 0)**2 / (2 * jp(j, 1))
assert all(nksh(j + 1, (i + 1) / 10) + wq(j) * ((i + 1) / 10) * (1 - (1 - nE(i / 10))**3)**2 <= -spar(j + 1, 0) - par(4) + par(5) * nE((i + 1) / 10) for j in range(3) for i in range(4000)) and all(wq(j) * 900 * nE(200) <= par(5) + spar(j + 1, 3) for j in range(3))
assert all(psd(DD + DD, lambda i, k: (sideM(2 * j, i, k) if k < DD else crossM(j, i, k - DD)) if i < DD else (0 if k < DD else sideM(2 * j + 1, i - DD, k - DD))) for j in range(3))

# What is left of each dual certificate is a positive pair operator.
def kmat(c: Nat, i: Nat, j: Nat) -> Real:
    return sdpv(c, i // MM, i % MM, j // MM, j % MM) + sdpv(c, i % MM, i // MM, j % MM, j // MM) - veff(i, j)
assert all(pblk(i) == pblk(j) or abs(kmat(c, i, j)) <= offb for c in range(4) for i in range(PP) for j in range(PP))
assert all(psd(pcnt(b), lambda i, j: -(kmat(c, plst(b, i), plst(b, j)) + (par(7) if plst(b, i) == plst(b, j) else 0))) for c in range(4) for b in range(8))
enuc = 8.5 / 2.507
econ = enuc - par(1)**2 * wzero / 2 - 15 * par(8)
def level(e: Nat) -> Real:
    return econ - sdpc(pe(e)) - 5 * oddw(pe(e)) - 2 * sum(hole(e // 2, e % 2 * MM + p, e % 2 * MM + p) for p in range(MM))
assert par(1) <= 6

# Localisation. par: 9 upper bound on the ground energy, 10 radius, 11 width, 12 floor of the potential, 13 cap, 14 factor, 15 slack.
def ap(m: Nat, k: Nat) -> Real: ...
BB = 0.0068
def nzc(j: Nat, x: Real) -> Real:
    return (1 - nE(x))**3 * (1 / (2 * jp(j, 2)) + 1 / (2 * jp(j, 4)) / (1 + nE(x))**3)
def nzmax(j: Nat) -> Real:
    return 1 / (2 * jp(j, 2)) + 1 / (2 * jp(j, 4))
def nons(x: Real) -> Real:
    return sum(gc(11, t) / 2 * max(0, par(1) - 5 - exp(-ga(11, t) * x))**2 for t in range(sz(11)))
def kmin(x: Real) -> Real:
    return min(par(14) * nksh(2, x), par(13))
def cellU(r: Real, R: Real, k: Nat) -> Real:
    return qm_below_power(-(4 + 2 * par(10) / (par(10) - 2.507)), 1, 2, r, R, k) + sum(qm_below_gaussian(par(1) * gc(11, j), ga(11, j), 2, r, R, k) for j in range(sz(11)))
assert 0 < nmesh(5) and mesh(5, 0) == par(10) and mesh(5, nmesh(5)) == 0 and 3 < par(10) and all(par(12) + wzero / 2 <= cellU(mesh(5, i), mesh(5, i + 1), 0) + sum(min(0, cellU(mesh(5, i), mesh(5, i + 1), k + 1)) for k in range(2)) for i in range(nmesh(5)))
slope = jp(1, 0)**2 * nzmax(1) + 4 / par(11)**2
room = par(12) - spar(2, 0) - par(13)
assert 0 < par(11) and 0 <= par(13) and 0 <= par(14) and 0 <= par(15) and 0 < room and slope * par(10)**2 + (slope * par(11))**2 / (8 * room) + par(13) <= nksh(2, par(10)**2)
def xm(i: Nat) -> Real:
    return real(i) / 50
assert par(10)**2 <= 400 and all(jp(1, 0)**2 * (xm(i + 1) * nzc(1, xm(i + 1))) + kmin(xm(i + 1)) <= nksh(2, xm(i)) + par(15) or par(10)**2 < xm(i) for i in range(20000))
assert 0 < jp(0, 0)
def lev(e: Nat) -> Real:
    return level(e) + 6 * spar(pe(e), 0)
dk = show(par(9) - min(lev(2), lev(3)) + 6 * par(15))
def agG(m: Nat, x: Real) -> Real:
    return ap(m, 1) * ap(m, 3) * log(1 + exp((x - ap(m, 2)) / ap(m, 3)))
def agD(m: Nat, x: Real) -> Real:
    return ap(m, 1) / (1 + exp(-((x - ap(m, 2)) / ap(m, 3))))
def agS(m: Nat, x: Real) -> Real:
    return BB**2 * nzc(0, x) if m == 0 else BB**2 / 16
def agM(m: Nat) -> Real:
    return BB**2 * nzmax(0) if m == 0 else BB**2 / 16
def agK(m: Nat, x: Real) -> Real:
    return (BB / jp(0, 0))**2 * (nksh(1, x) + nons(x)) if m == 0 else par(16) / 2 * (nksh(3, x) + nons(x))
def agE(x: Real) -> Real:
    return kmin(x) + nons(x)
assert 0 <= dk and 0 <= par(16) and par(16) <= 1 and all(0 < ap(m, 0) and 0 < ap(m, 1) and 0 < ap(m, 3) and ap(m, 2) <= 2000 and 0 <= ap(m, 4) and dk <= agE(4000) and agM(m) + ap(m, 1) / 4000 <= ap(m, 1) * (1 - ap(m, 2) / 4000) * (agE(4000) - dk) and 0 <= ap(m, 2) and all(max(0, xm(i + 1) * agS(m, xm(i + 1)) - agK(m, xm(i))) + agG(m, xm(i + 1)) * dk + xm(i + 1) * agD(m, xm(i + 1))**2 / (2 * (ap(m, 0) + agG(m, xm(i)))) <= ap(m, 4) + (ap(m, 0) + agG(m, xm(i))) * agE(xm(i)) for i in range(200000)) for m in range(2))
clow = show((BB / jp(0, 0))**2 * (par(9) - lev(1)) + (ap(0, 0) * dk + 6 * ap(0, 4)))
cupp = show(par(16) * (par(9) - lev(5)) + 2 * (ap(1, 0) * dk + 6 * ap(1, 4)))
assert par(9) <= show(lev(0)) and lev(1) <= par(9) and BB <= jp(0, 0)

assert jp(2, 0) == 0 and clow <= 0.00576404 and cupp < 0.00048972
```

The certificate's arrays, by value or by size: fac: 4 × 6 × 1536 × 97; frow: 6 × 4900; flab: 6 × 4900; frank: 4 × 6 × 8; fsc: 4 × 2; tdat: 3 × 3 × 67 × 67; sz = [45, 1, 3, 1, 3, 645, 383, 204, 210, 15, 2752, 3, 12, 70, 320, 36, 9]; da: 13 × 2752; dx: 13 × 2752 × 3; gc: 13 × 2752; pm: 10 × 8 × 645; cn: 10 × 645; gorb: 9 × 645; gsg: 9 × 645; grep: 9 × 645; norb = [0, 0, 0, 0, 0, 169, 93, 60, 64]; ti: 32896; tj: 32896; npr = [0, 0, 0, 0, 0, 0, 0, 3601, 3983]; pri: 9 × 6000; prj: 9 × 6000; pro: 9 × 256 × 256; prs: 9 × 256 × 256; sn: 9 × 256; si: 9 × 256 × 8; sw: 9 × 256 × 8; oir: 9 × 70; nob: 9 × 8; ob: 9 × 8 × 80; oc0: 9 × 70 × 80; uo: 645 × 169; uir: 645; spar: 4 × 4; jpd = [[0.04, 0.14, 0.5, 0.04, 0.26], [0.0068, 0.024, 0.4, 0.005, 0.396], [0.0, 0.001, 0.001, 0.001, 0.26]]; ydat: 6 × 70 × 332; gb: 383; gw: 383; alo: 93 × 70; gGo: 93 × 383; pblk: 4900; pcnt = [958, 736, 768, 566, 616, 428, 500, 328]; ppos: 4900; plst: 8 × 958; puni: 8 × 958; zdat: 8 × 514 × 515; edat: 3 × 2485; nmesh = [163, 179, 163, 20001, 2455800, 2000]; mesh: 6 × 20003; npar = [[0.03437266746385551, 8.2e-07], [0.02125566626807224, 2.05e-06], [0.02125566626807224, 2.05e-06]]; ap: 2 × 5; par: 17; xor8: 8 × 8; sir: 9 × 256.

The calls to `show` printed:

```text
[1.042822370297980122715722 +/- 3.41e-26]
[-16.57398197852668771186337 +/- 3.40e-24]
[0.1570647510645328048508918 +/- 1.44e-26]
[0.005764033787971645890008286 +/- 6.27e-29]
[0.0004897129904379768604964904 +/- 1.59e-29]
[-15.89242319714744500375613 +/- 3.31e-24]
```

## Proof

Comments that start with `-->` or `/->` are Lean's own output: what is new in the first goal and its hypotheses before the next tactic, apart from very long entries. In them, … is a subterm that hasn't changed since that goal or hypothesis was last shown.

```lean
-- Left out here: 1301 repetitive declarations (quad, quad_add, quad_sub, …, _aux_Proof___macroRules_BH_tacticFp_1).
section
noncomputable section
namespace BH
open QM Finset Real Numerics
macro "isplit" : tactic => `(tactic| simp (disch := fun_prop) only [integral_add, integral_sub, integral_finsetSum, integral_const_mul, integral_div, integral_neg])
macro "icong" : tactic => `(tactic| refine integral_congr_ae (Filter.Eventually.of_forall fun $(Lean.mkIdent `x) => ?_) <;> beta_reduce)
lemma sc {M} [AddCommMonoid M] {n} {f g : ℕ → M} (h : ∀ i < n, f i = g i) : ∑ i ∈ range n, f i = ∑ i ∈ range n, g i :=
  sum_congr rfl fun i hi => h i (mem_range.1 hi)
lemma sle {n} {f g : ℕ → ℝ} (h : ∀ i < n, f i ≤ g i) : ∑ i ∈ range n, f i ≤ ∑ i ∈ range n, g i :=
  sum_le_sum fun i hi => h i (mem_range.1 hi)
macro "sring" : tactic => `(tactic| ((repeat' refine Finset.sum_congr rfl fun _ _ => ?_); (try beta_reduce); (try ring1)))
def bil (n m : ℕ) (A : Mx) (x y : ℕ → ℝ) := ∑ i ∈ range n, ∑ j ∈ range m, x i * A i j * y j
def mv (n : ℕ) (A : Mx) (x : ℕ → ℝ) (i : ℕ) := ∑ j ∈ range n, A i j * x j
def dt (n : ℕ) (x y : ℕ → ℝ) := ∑ i ∈ range n, x i * y i
def cat {α} (n : ℕ) (x y : ℕ → α) (i : ℕ) := if i < n then x i else y (i-n)
def blk (n : ℕ) (A B C D : Mx) : Mx := fun i j => if i < n then (if j < n then A i j else B i (j-n)) else (if j < n then C (i-n) j else D (i-n) (j-n))
variable {n m k : ℕ} {A B C D : Mx} {x y z w : ℕ → ℝ} {c : ℝ}
lemma pb (h : psd n A) (x) : 0 ≤ bil n n A x x := h x
lemma bil_add : bil n m (fun i j => A i j + B i j) x y = bil n m A x y + bil n m B x y := by simp [bil, mul_add, add_mul, sum_add_distrib]
lemma bil_sub : bil n m (fun i j => A i j - B i j) x y = bil n m A x y - bil n m B x y := by simp [bil, mul_sub, sub_mul]
lemma bil_neg : bil n m (fun i j => -A i j) x y = -bil n m A x y := by simp [bil]
lemma bil_mul : bil n m (fun i j => c * A i j) x y = c * bil n m A x y := by simp only [bil, mul_sum]; sring
lemma bil_div : bil n m (fun i j => A i j / c) x y = bil n m A x y / c := by simp only [bil, sum_div]; /-> ⊢ ∑ x_1 ∈ range n, ∑ x_2 ∈ range m, x x_1 * (A x_1 x_2 / c) * y x_2 = ∑ x_1 ∈ range n, ∑ i ∈ range m, x x_1 * A x_1 i * y i / c -/ sring
lemma bil_zero : bil n m (fun _ _ => 0) x y = 0 := by simp [bil]
lemma bil_tr : bil m n (fun i j => A j i) y x = bil n m A x y := by unfold bil; rw [sum_comm]; sring
lemma bil_diag : bil n n (fun i j => if i = j then c else 0) x y = c * dt n x y := by
  simp only [bil, dt, mul_sum]; refine sc fun i hi => ?_; simp [hi]; /-> i : ℕ;  hi : i < n  ⊢ x i * c * y i = c * (x i * y i) -/ ring
lemma bil_congr (h : ∀ i < n, ∀ j < m, A i j = B i j) : bil n m A x y = bil n m B x y := sc fun i hi => sc fun j hj => by rw [h i hi j hj]
lemma bil_dt : bil n m A x y = dt n x (mv m A y) := by simp only [bil, dt, mv, mul_sum]; sring
lemma dt_comm : dt n x y = dt n y x := by unfold dt; sring
lemma dt_nn : 0 ≤ dt n x x := sum_nonneg fun _ _ => mul_self_nonneg _
lemma bil_left : bil n m (fun i j => ∑ p ∈ range k, A p i * B p j) x y = bil k m B (mv n A x) y := by
  simp only [bil, mv, mul_sum, sum_mul]; rw [sum_comm_cycle]; refine sc fun _ _ => ?_; rw [sum_comm]; /-> x✝ : x✝¹ < k  ⊢ ∑ y_1 ∈ range m, ∑ x_1 ∈ range n, x x_1 * (A x✝¹ x_1 * B x✝¹ y_1) * y y_1 = ∑ x_1 ∈ range m, ∑ i ∈ range n, A x✝¹ i * x i * B x✝¹ x_1 * y x_1 -/ sring
lemma bil_right : bil n m (fun i j => ∑ p ∈ range k, A i p * B p j) x y = bil n k A x (mv m B y) := by
  simp only [bil, mv, mul_sum, sum_mul]; refine sc fun _ _ => ?_; rw [sum_comm]; /-> x✝ : x✝¹ < n  ⊢ ∑ y_1 ∈ range k, ∑ x_1 ∈ range m, x x✝¹ * (A x✝¹ y_1 * B y_1 x_1) * y x_1 = ∑ j ∈ range k, ∑ i ∈ range m, x x✝¹ * A x✝¹ j * (B j i * y i) -/ sring
lemma cat_add {α} {x y : ℕ → α} {i} : cat n x y (n+i) = y i := by simp [cat]
lemma sum_cat {α M} [AddCommMonoid M] (F : ℕ → α → M) (x y : ℕ → α) : ∑ i ∈ range (n+m), F i (cat n x y i) = ∑ i ∈ range n, F i (x i) + ∑ i ∈ range m, F (n+i) (y i) := by
  rw [sum_range_add]; /-> ⊢ ∑ x_1 ∈ range n, F x_1 (cat n x y x_1) + ∑ x_1 ∈ range m, F (n + x_1) (cat n x y (n + x_1)) = … -/ congr 1 <;> refine sc fun i hi => ?_ <;> simp [cat, hi]
lemma bil_catl : bil (n+m) k A (cat n x y) z = bil n k A x z + bil m k (fun i j => A (n+i) j) y z :=
  sum_cat (fun i t => ∑ j ∈ range k, t * A i j * z j) x y
lemma bil_catr : bil k (n+m) A z (cat n x y) = bil k n A z x + bil k m (fun i j => A i (n+j)) z y := by
  rw [← bil_tr, bil_catl]; /-> ⊢ bil n k (fun i j => A j i) x z + bil m k (fun i j => A j (n + i)) y z = … -/ congr 1 <;> exact bil_tr
lemma bil_row : bil (n+m) k (fun i j => if i < n then A i j else B (i-n) j) (cat n x y) z = bil n k A x z + bil m k B y z := by
  rw [bil_catl]; /-> ⊢ bil n k … x z + bil m k (fun i j => if n + i < n then A (n + i) j else B (n + i - n) j) y z = bil n k A x z + bil m k B y z -/ congr 1 <;> refine bil_congr fun i hi j hj => ?_ <;> simp [hi]
lemma bil_col : bil k (n+m) (fun i j => if j < n then A i j else B i (j-n)) z (cat n x y) = bil k n A z x + bil k m B z y := by
  rw [bil_catr]; /-> ⊢ bil k n … z x + bil k m (fun i j => if n + j < n then A i (n + j) else B i (n + j - n)) z y = bil k n A z x + bil k m B z y -/ congr 1 <;> refine bil_congr fun i hi j hj => ?_ <;> simp [hj]
lemma bil_blk : bil (n+m) (n+m) (blk n A B C D) (cat n x y) (cat n z w) = bil n n A x z + bil n m B x w + (bil m n C y z + bil m m D y w) := by
  rw [← bil_col, ← bil_col, ← bil_row]; /-> ⊢ … = bil (n + m) (n + m) (fun i j => if i < n then if j < n then A i j else B i (j - n) else if j < n then C (i - n) j else D (i - n) (j - n)) (cat n x y) (cat n z w) -/ rfl
lemma solve (hc : 0 < c) (h : psd n fun i j => A i j - if i = j then c else 0) (b : ℕ → ℝ) : ∃ x, ∀ i < n, mv n A x i = b i := by
  let e (v : Fin n → ℝ) (i : ℕ) := if h : i < n then v ⟨i,h⟩ else 0
  let M : Matrix (Fin n) (Fin n) ℝ := fun i j => A i j
  have he (v) (i : Fin n) : mv n A (e v) i = M.mulVecLin v i := by simp [mv, sum_range, e]; /-> ⊢ ∑ x, A ↑i ↑x * v x = M.mulVec v i -/ rfl
  have : Function.Injective M.mulVecLin := by
    rw [injective_iff_map_eq_zero]; intro v hv
    --> v : Fin n → ℝ;  hv : M.mulVecLin v = 0  ⊢ v = 0
    have := pb h (e v)
    --> this : 0 ≤ bil n n (fun i j => A i j - if i = j then c else 0) (e v) (e v)
    rw [bil_sub, bil_diag, bil_dt] at this
    --> this : 0 ≤ dt n (e v) (mv n A (e v)) - c * dt n (e v) (e v)
    simp only [dt, sum_range, he, hv] at this
    --> this : 0 ≤ ∑ x, e v ↑x * 0 x - c * ∑ i, e v ↑i * e v ↑i
    simp [e] at this
    --> this : c * ∑ x, v x * v x ≤ 0
    exact dotProduct_self_eq_zero.1 (le_antisymm (by unfold dotProduct; nlinarith) (sum_nonneg fun _ _ => mul_self_nonneg _))
  obtain ⟨v, hv⟩ := LinearMap.surjective_of_injective this fun i => b i
  --> v : Fin n → ℝ;  hv : M.mulVecLin v = fun i => b ↑i
  exact ⟨e v, fun i hi => by rw [he v ⟨i,hi⟩, hv]⟩
lemma psd_drop (hc : 0 < c) (h : psd n fun i j => A i j - if i = j then c else 0) : psd n A := fun x => by
  have := pb h x; rw [bil_sub, bil_diag] at this; have := mul_nonneg hc.le (@dt_nn n x); change 0 ≤ bil n n A x x; /-> this✝ : 0 ≤ bil n n A x x - c * dt n x x;  this : 0 ≤ c * dt n x x -/ linarith
lemma exinv (hc : 0 < c) (h : psd n fun i j => A i j - if i = j then c else 0) (hs : ∀ i j, A i j = A j i) :
    ∃ B, (∀ z, ∃ y, bil n n B z z = -2 * dt n y z - bil n n A y y) ∧ ∀ z y, 0 ≤ bil n n B z z + dt n z y + bil n n A y y / 4 := by
  choose X hX using fun j => solve hc h fun i => if i = j then 1 else 0
  --> X : ℕ → ℕ → ℝ;  hX : ∀ (j i : ℕ), i < n → mv n A (X j) i = if i = j then 1 else 0
  have k (y z) : bil n n A y (mv n (fun i j => X j i) z) = dt n y z := by
    rw [← bil_right, ← one_mul (dt _ _ _), ← bil_diag]; /-> ⊢ bil n n (fun i j => ∑ p ∈ range n, A i p * X j p) y z = bil n n (fun i j => if i = j then 1 else 0) y z -/ exact bil_congr fun i hi j _ => hX j i hi
  refine ⟨fun i j => X j i, fun z => ?_, fun z y => ?_⟩
  --> z : ℕ → ℝ  ⊢ ∃ y, bil n n (fun i j => X j i) z z = -2 * dt n y z - bil n n A y y
  all_goals rw [bil_dt (x := z), dt_comm]; have k := fun y => k y z; generalize mv n (fun i j => X j i) z = w at k ⊢
  --> w : ℕ → ℝ;  k : ∀ (y : ℕ → ℝ), bil n n A y w = dt n y z
  --> ⊢ ∃ y, dt n w z = -2 * dt n y z - bil n n A y y
  · refine ⟨fun i => -w i, ?_⟩
    --> ⊢ dt n w z = -2 * dt n (fun i => -w i) z - bil n n A (fun i => -w i) fun i => -w i
    have := k w
    --> this : bil n n A w w = dt n w z
    simp only [bil, dt, neg_mul, mul_neg, neg_neg, sum_neg_distrib] at this ⊢; /-> this : ∑ i ∈ range n, ∑ j ∈ range n, w i * A i j * w j = ∑ i ∈ range n, w i * z i  ⊢ ∑ i ∈ range n, w i * z i = 2 * ∑ x ∈ range n, w x * z x - ∑ x ∈ range n, ∑ x_1 ∈ range n, w x * A x x_1 * w x_1 -/ linarith
  --> y w : ℕ → ℝ;  k : ∀ (y : ℕ → ℝ), bil n n A y w = dt n y z
  --> ⊢ 0 ≤ dt n w z + dt n z y + bil n n A y y / 4
  · have h1 := pb (psd_drop hc h) fun i => w i + y i / 2
    --> h1 : 0 ≤ bil n n A (fun i => w i + y i / 2) fun i => w i + y i / 2
    have e : bil n n A (fun i => w i + y i / 2) (fun i => w i + y i / 2) = bil n n A w w + bil n n A y w / 2 + bil n n (fun i j => A j i) w y / 2 + bil n n A y y / 4 := by
      simp only [bil, sum_div, ← sum_add_distrib]; refine sc fun i _ => sc fun j _ => ?_; rw [hs j i]; /-> i : ℕ;  x✝¹ : i < n;  j : ℕ;  x✝ : j < n  ⊢ (w i + y i / 2) * A i j * (w j + y j / 2) = w i * A i j * w j + y i * A i j * w j / 2 + w i * A i j * y j / 2 + y i * A i j * y j / 4 -/ ring
    rw [e, bil_tr (A := A) (x := y), k, k] at h1; rw [dt_comm (x := z)]; /-> h1 : 0 ≤ dt n w z + dt n y z / 2 + dt n y z / 2 + bil n n A y y / 4  ⊢ 0 ≤ dt n w z + dt n y z + bil n n A y y / 4 -/ linarith

def lc (n : ℕ) (c : ℕ → ℝ) (f : ℕ → Fn) : Fn := fun x => ∑ i ∈ range n, c i * f i x
def ip (f g : Fn) := ∫ x, f x * g x
def IK (K f g : Fn) := ∫ x, ∫ y, f x * g y * K (x-y)
def TT (f g : Fn) := form₁ (fun _ => 0) f g
variable {f g : ℕ → Fn} {u v : Fn}
@[fun_prop] lemma lc_trial (h : ∀ i, Trial (f i)) : Trial (lc n x f) := by unfold lc; fp
@[fun_prop] lemma lc_rapid (h : ∀ i, Rapid (f i)) : Rapid (lc n x f) := by unfold lc; fp
@[fun_prop] lemma lc_diff (h : ∀ i, Differentiable ℝ (f i)) : Differentiable ℝ (lc n x f) := by unfold lc; /-> ⊢ Differentiable ℝ fun x_1 => ∑ i ∈ range n, x i * f i x_1 -/ fp
lemma ip_comm (u v) : ip u v = ip v u := by simp only [ip, mul_comm]
lemma ip_lc (h : ∀ i, Rapid (f i)) (hu : Rapid u) : ip (lc n x f) u = ∑ i ∈ range n, x i * ip (f i) u := by
  simp only [ip, lc, sum_mul, mul_assoc]; isplit
lemma ip_lcr (h : ∀ i, Rapid (f i)) (hu : Rapid u) : ip u (lc n x f) = ∑ i ∈ range n, x i * ip u (f i) := by
  simp only [ip_comm u, ip_lc h hu]
lemma ip_ll (h : ∀ i, Rapid (f i)) (hg : ∀ i, Rapid (g i)) : ip (lc n x f) (lc m y g) = bil n m (fun i j => ip (f i) (g j)) x y :=
  integral_sum_mul_sum _ _ _ _ fun _ _ _ _ => by fp
lemma mul_lc : (fun p => u p * lc n x f p) = lc n x fun i p => u p * f i p := by funext p; simp only [lc, mul_sum]; /-> p : Space  ⊢ ∑ i ∈ range n, u p * (x i * f i p) = ∑ x_1 ∈ range n, x x_1 * (u p * f x_1 p) -/ sring
lemma lc_mul : (fun p => lc n x f p * u p) = lc n x fun i p => f i p * u p := by funext p; simp only [lc, sum_mul]; /-> p : Space  ⊢ ∑ i ∈ range n, x i * f i p * u p = ∑ x_1 ∈ range n, x x_1 * (f x_1 p * u p) -/ sring
lemma lc_lc : lc n x (fun i => lc m (A i) f) = lc m (mv n (fun j i => A i j) x) f := by
  funext p; simp only [lc, mv, mul_sum, sum_mul]; rw [sum_comm]; /-> p : Space  ⊢ ∑ y ∈ range m, ∑ x_1 ∈ range n, x x_1 * (A x_1 y * f y p) = ∑ x_1 ∈ range m, ∑ i ∈ range n, A i x_1 * x i * f x_1 p -/ sring
lemma pd_lc (h : ∀ i, Differentiable ℝ (f i)) (e) : pd e (lc n x f) = lc n x fun i => pd e (f i) := by
  funext p; unfold lc; /-> p : Space  ⊢ pd e (fun x_1 => ∑ i ∈ range n, x i * f i x_1) p = ∑ i ∈ range n, x i * (fun i => pd e (f i)) i p -/ simp (disch := fun_prop) only [pd_sum, pd_const_mul]
lemma TT_comm (u v) : TT u v = TT v u := by simp only [TT, form₁, mul_comm]
lemma TT_lc (h : ∀ i, Trial (f i)) (hu : Trial u) : TT (lc n x f) u = ∑ i ∈ range n, x i * TT (f i) u := by
  simpa [TT] using! form₁_sum_sum (V := fun _ => 0) (by fp) (range n) (range 1) x (fun _ => 1) (w := fun _ => u) (fun i _ => h i) fun _ _ => hu
lemma TT_ll (h : ∀ i, Trial (f i)) : TT (lc n x f) (lc m y f) = bil n m (fun i j => TT (f i) (f j)) x y :=
  form₁_sum_sum (by fp) _ _ _ _ (fun i _ => h i) fun i _ => h i
lemma TT_add {w : Fn} (hu : Trial u) (hv : Trial v) (hw : Trial w) : TT (fun p => c * u p + v p) w = c * TT u w + TT v w := by
  have := TT_lc (n := 2) (x := fun i => if i = 0 then c else 1) (f := fun i => if i = 0 then u else v) (fun i => by split_ifs <;> assumption) hw
  --> this : TT (lc 2 (fun i => if i = 0 then c else 1) fun i => if i = 0 then u else v) w = ∑ i ∈ range 2, (if i = 0 then c else 1) * TT (if i = 0 then u else v) w
  unfold lc at this; /-> this : TT (fun x => ∑ i ∈ range 2, (fun i => if i = 0 then c else 1) i * (fun i => if i = 0 then u else v) i x) w = … -/ simpa [sum_range_succ] using this
lemma TT_sq (hu : Trial u) (hv : Trial v) : TT (fun p => c * u p + v p) (fun p => c * u p + v p) = c^2 * TT u u + 2 * c * TT v u + TT v v := by
  rw [TT_add hu hv (by fp), TT_comm u, TT_comm v, TT_add hu hv hu, TT_add hu hv hv, TT_comm u v]; /-> ⊢ c * (c * TT u u + TT v u) + (c * TT v u + TT v v) = c ^ 2 * TT u u + 2 * c * TT v u + TT v v -/ ring
lemma TT_self (u) : TT u u = (∫ p, gradSq u p) / 2 := by simp [TT, form₁, gradSq, sq, ← sum_div, integral_div]
lemma gs_nn (u p) : 0 ≤ gradSq u p := by unfold gradSq; positivity
lemma TT_nn (u) : 0 ≤ TT u u := by rw [TT_self]; exact div_nonneg (integral_nonneg (gs_nn u)) (by norm_num)
lemma nsq (p : Space) : ‖p‖^2 = p 0^2 + p 1^2 + p 2^2 := by simp [EuclideanSpace.norm_sq_eq, Fin.sum_univ_three]
end BH
end
end

-- Module Dual
section
noncomputable section
namespace BH
open QM Finset Real Numerics Filter Topology
lemma kint : Integrable (fun z : Space => (1+‖z‖^2)^(-5/2:ℝ)) := integrable_rpow_neg_one_add_norm_sq (by simp; /-> ⊢ 3 < 5 -/ norm_num)
lemma kval : ∫ z : Space, (1+‖z‖^2)^(-5/2:ℝ) = 4*π/3 := by
  have h : ∫ r in Set.Ioi (0:ℝ), r^2 * (1+r^2)^(-5/2:ℝ) = 1/3 - (sin (arctan 0))^3/3 := by
    apply integral_Ioi_of_hasDerivAt_of_nonneg' (g := fun r => (sin (arctan r))^3/3)
    --> ⊢ ∀ x ∈ Set.Ici 0, HasDerivAt (fun r => sin (arctan r) ^ 3 / 3) (x ^ 2 * (1 + x ^ 2) ^ (-5 / 2)) x
    · intro r _
      --> r : ℝ;  a✝ : r ∈ Set.Ici 0
      --> ⊢ HasDerivAt (fun r => sin (arctan r) ^ 3 / 3) (r ^ 2 * (1 + r ^ 2) ^ (-5 / 2)) r
      refine (((hasDerivAt_arctan r).sin.fun_pow 3).div_const 3).congr_deriv ?_
      --> ⊢ ↑3 * sin (arctan r) ^ (3 - 1) * (cos (arctan r) * (1 / (1 + r ^ 2))) / 3 = r ^ 2 * (1 + r ^ 2) ^ (-5 / 2)
      have p : 0 < 1+r^2 := by positivity
      have : (1+r^2)^(-5/2:ℝ) = (√(1+r^2)^5)⁻¹ := by rw [sqrt_eq_rpow, ← rpow_natCast (_^_) 5, ← rpow_mul p.le, ← rpow_neg p.le]; /-> ⊢ (1 + r ^ 2) ^ (-5 / 2) = (1 + r ^ 2) ^ (-(1 / 2 * ↑5)) -/ norm_num
      rw [this, sin_arctan, cos_arctan]
      --> ⊢ ↑3 * (r / √(1 + r ^ 2)) ^ (3 - 1) * (1 / √(1 + r ^ 2) * (1 / (1 + r ^ 2))) / 3 = r ^ 2 * (√(1 + r ^ 2) ^ 5)⁻¹
      have q := sq_sqrt p.le; have := sqrt_pos.2 p
      --> q : √(1 + r ^ 2) ^ 2 = 1 + r ^ 2;  this : 0 < √(1 + r ^ 2)
      generalize √(1+r^2) = s at *; rw [← q]; norm_num; /-> s : ℝ;  this✝ : (1 + r ^ 2) ^ (-5 / 2) = (s ^ 5)⁻¹;  q : s ^ 2 = 1 + r ^ 2;  this : 0 < s  ⊢ 3 * (r / s) ^ 2 * (s⁻¹ * (s ^ 2)⁻¹) / 3 = r ^ 2 * (s ^ 5)⁻¹ -/ field_simp
    --> ⊢ ∀ x ∈ Set.Ioi 0, 0 ≤ x ^ 2 * (1 + x ^ 2) ^ (-5 / 2)
    · intro r _; /-> r : ℝ;  a✝ : r ∈ Set.Ioi 0  ⊢ 0 ≤ r ^ 2 * (1 + r ^ 2) ^ (-5 / 2) -/ positivity
    --> ⊢ Tendsto (fun r => sin (arctan r) ^ 3 / 3) atTop (𝓝 (1 / 3))
    · simpa using (((continuous_sin.tendsto _).comp (tendsto_arctan_atTop.mono_right nhdsWithin_le_nhds)).pow 3).div_const 3
  rw [integral_fun_norm_addHaar volume fun r => (1+r^2)^(-5/2:ℝ)]
  --> ⊢ Module.finrank ℝ Space • volume.real (Metric.ball 0 1) • ∫ (y : ℝ) in Set.Ioi 0, y ^ (Module.finrank ℝ Space - 1) • (1 + y ^ 2) ^ (-5 / 2) = 4 * π / 3
  simp [Measure.real, h, EuclideanSpace.volume_ball_fin_three]
  --> ⊢ 3 * ((ENNReal.ofReal (π * 4 / 3)).toReal * 3⁻¹) = 4 * π / 3
  rw [ENNReal.toReal_ofReal (by positivity)]; /-> ⊢ 3 * (π * 4 / 3 * 3⁻¹) = 4 * π / 3 -/ ring
lemma fund {u : Fn} (hu : Test u) (c : Space) : ∫ x, lap u x / ‖x-c‖ = -4*π*u c := by
  have E (e : ℝ) (he : 0 < e) : ∫ x, (e^2+‖x-c‖^2)^(-1/2:ℝ) * lap u x = -3 * ∫ z : Space, (1+‖z‖^2)^(-5/2:ℝ) * u (c+e•z) := by
    let K (p : ℝ) (x : Space) := (e^2+‖x-c‖^2)^p
    have n : ContDiff ℝ 1 fun x : Space => ‖x-c‖^2 := (contDiff_id.sub contDiff_const).norm_sq ℝ
    have nd := n.differentiable (by simp)
    --> nd : Differentiable ℝ fun x => ‖x - c‖ ^ 2
    have s (p) : ContDiff ℝ 1 (K p) := (contDiff_const.add n).rpow_const_of_ne fun x => by positivity
    have sd (p) := (s p).differentiable (by simp)
    --> sd : ∀ (p : ℝ), Differentiable ℝ (K p)
    have d (p k) : pd (unit k) (K p) = fun x => 2*p*(K (p-1) x * (x k - c k)) := by
      funext x
      --> x : Space  ⊢ pd (unit k) (K p) x = 2 * p * (K (p - 1) x * (x.ofLp k - c.ofLp k))
      rw [pd_comp (f := fun x : Space => ‖x-c‖^2) (((hasDerivAt_id' _).const_add (e^2)).rpow_const (p := p) (.inl (by positivity))) (nd x), pd_norm_sq]; /-> ⊢ 1 * p * (e ^ 2 + ‖x - c‖ ^ 2) ^ (p - 1) * (2 * (x.ofLp k - c.ofLp k)) = … -/ ring
    have b (k) : ∫ x, K (-1/2) x * pd (unit k) (pd (unit k) u) x = ∫ x, (3*K (-5/2) x*(x k-c k)^2 - K (-3/2) x) * u x := by
      rw [(hu.pd _).by_parts (s _), d, hu.by_parts (by have := s (-1/2-1); fp), neg_neg]; icong
      --> x : Space
      --> ⊢ pd (unit k) (fun x => 2 * (-1 / 2) * (K (-1 / 2 - 1) x * (x.ofLp k - c.ofLp k))) x * u x = …
      rw [pd_const_mul, pd_mul (sd _ x) (by fp), d, pd_sub (by fp) (by fp), pd_coord, pd_const]
      --> ⊢ 2 * (-1 / 2) * ((fun x => 2 * (-1 / 2 - 1) * (K (-1 / 2 - 1 - 1) x * (x.ofLp k - c.ofLp k))) x * (x.ofLp k - c.ofLp k) + K (-1 / 2 - 1) x * ((if k = k then 1 else 0) - 0)) * u x = …
      · norm_num; left; /-> ⊢ -K (-(3 / 2)) x + 3 * (K (-(5 / 2)) x * (x.ofLp k - c.ofLp k)) * (x.ofLp k - c.ofLp k) = 3 * K (-(5 / 2)) x * (x.ofLp k - c.ofLp k) ^ 2 - K (-(3 / 2)) x -/ ring
      all_goals have := sd (-1/2-1); fp
    have sC (p) := (s p).continuous
    --> sC : ∀ (p : ℝ), Continuous (K p)
    calc _ = ∫ x, ∑ k, K (-1/2) x * pd (unit k) (pd (unit k) u) x := by simp only [lap, mul_sum, K]
      _ = ∫ x, ∑ k, (3*K (-5/2) x*(x k-c k)^2 - K (-3/2) x) * u x := by
        rw [integral_finsetSum _ fun k _ => ((hu.pd _).pd _).integrable_mul (sC _), integral_finsetSum _ fun k _ => hu.integrable_mul (by have := sC (-5/2); have := sC (-3/2); fp)]; /-> ⊢ ∑ i, ∫ (a : Space), K (-1 / 2) a * pd (unit i) (pd (unit i) u) a = ∑ i, ∫ (a : Space), (3 * K (-5 / 2) a * (a.ofLp i - c.ofLp i) ^ 2 - K (-3 / 2) a) * u a -/ simp only [b]
      _ = ∫ x, -3*e^2*(K (-5/2) x * u x) := by
        icong
        --> x : Space
        --> ⊢ ∑ k, (3 * K (-5 / 2) x * (x.ofLp k - c.ofLp k) ^ 2 - K (-3 / 2) x) * u x = -3 * e ^ 2 * (K (-5 / 2) x * u x)
        have : K (-3/2) x = K (-5/2) x * (e^2+‖x-c‖^2) := by simp only [K]; rw [← rpow_add_one (by positivity)]; /-> ⊢ (e ^ 2 + ‖x - c‖ ^ 2) ^ (-3 / 2) = (e ^ 2 + ‖x - c‖ ^ 2) ^ (-5 / 2 + 1) -/ norm_num
        rw [this, nsq]; simp [Fin.sum_univ_three]; ring
      _ = e^3 * ∫ z : Space, -3*e^2*(K (-5/2) (c+e•z) * u (c+e•z)) := by
        rw [Measure.integral_comp_smul_of_nonneg volume (fun x => -3*e^2*(K (-5/2) (c+x) * u (c+x))) e (hR := he.le), integral_add_left_eq_self (fun x => -3*e^2*(K (-5/2) x * u x))]; /-> ⊢ … = e ^ 3 * (e ^ Module.finrank ℝ Space)⁻¹ • ∫ (x : Space), -3 * e ^ 2 * (K (-5 / 2) x * u x) ∂volume -/ simp [he.ne']
      _ = _ := by
        rw [← integral_const_mul, ← integral_const_mul]; icong
        --> x : Space
        --> ⊢ e ^ 3 * (-3 * e ^ 2 * (K (-5 / 2) (c + e • x) * u (c + e • x))) = -3 * ((1 + ‖x‖ ^ 2) ^ (-5 / 2) * u (c + e • x))
        have : K (-5/2) (c+e•x) = (e^5)⁻¹ * (1+‖x‖^2)^(-5/2:ℝ) := by
          simp only [K, add_sub_cancel_left, norm_smul, mul_pow, norm_eq_abs, sq_abs]
          --> ⊢ (e ^ 2 + e ^ 2 * ‖x‖ ^ 2) ^ (-5 / 2) = (e ^ 5)⁻¹ * (1 + ‖x‖ ^ 2) ^ (-5 / 2)
          rw [← mul_one_add, mul_rpow (by positivity) (by positivity), ← rpow_natCast e 2, ← rpow_mul he.le]; /-> ⊢ e ^ (↑2 * (-5 / 2)) * (1 + ‖x‖ ^ 2) ^ (-5 / 2) = (e ^ 5)⁻¹ * (1 + ‖x‖ ^ 2) ^ (-5 / 2) -/ norm_num
        rw [this]; /-> ⊢ e ^ 3 * (-3 * e ^ 2 * ((e ^ 5)⁻¹ * (1 + ‖x‖ ^ 2) ^ (-5 / 2) * u (c + e • x))) = … -/ field_simp
  have r (x : Space) : (‖x-c‖^2)^(-1/2:ℝ) = ‖x-c‖⁻¹ := by rw [← rpow_natCast, ← rpow_mul (norm_nonneg _)]; /-> ⊢ ‖x - c‖ ^ (↑2 * (-1 / 2)) = ‖x - c‖⁻¹ -/ norm_num [rpow_neg_one]
  have hl := hu.lap
  --> hl : Test (lap u)
  have A : ContinuousAt (fun e : ℝ => ∫ x, (e^2+‖x-c‖^2)^(-1/2:ℝ) * lap u x) 0 := by
    apply continuousAt_of_dominated (bound := fun x => |lap u x| / ‖x-c‖)
    --> ⊢ ∀ᶠ (x : ℝ) in 𝓝 0, AEStronglyMeasurable (fun a => (x ^ 2 + ‖a - c‖ ^ 2) ^ (-1 / 2) * lap u a) volume
    · exact .of_forall fun e => (Measurable.mul (by fp) hl.measurable).aestronglyMeasurable
    --> ⊢ ∀ᶠ (x : ℝ) in 𝓝 0, ∀ᵐ (a : Space), ‖(x ^ 2 + ‖a - c‖ ^ 2) ^ (-1 / 2) * lap u a‖ ≤ |lap u a| / ‖a - c‖
    · refine .of_forall fun e => ?_
      --> e : ℝ  ⊢ ∀ᵐ (a : Space), ‖(e ^ 2 + ‖a - c‖ ^ 2) ^ (-1 / 2) * lap u a‖ ≤ |lap u a| / ‖a - c‖
      filter_upwards [volume.ae_ne c] with x hx
      --> x : Space;  hx : x ≠ c  ⊢ ‖(e ^ 2 + ‖x - c‖ ^ 2) ^ (-1 / 2) * lap u x‖ ≤ |lap u x| / ‖x - c‖
      have := norm_sub_pos_iff.2 hx
      --> this : 0 < ‖x - c‖
      rw [norm_mul, norm_of_nonneg (by positivity), div_eq_inv_mul |_|, ← r]
      --> ⊢ (e ^ 2 + ‖x - c‖ ^ 2) ^ (-1 / 2) * ‖lap u x‖ ≤ (‖x - c‖ ^ 2) ^ (-1 / 2) * |lap u x|
      exact mul_le_mul_of_nonneg_right (rpow_le_rpow_of_nonpos (by positivity) (by nlinarith) (by norm_num)) (abs_nonneg _)
    --> ⊢ Integrable (fun x => |lap u x| / ‖x - c‖) volume
    · fp
    --> ⊢ ∀ᵐ (a : Space), ContinuousAt (fun x => (x ^ 2 + ‖a - c‖ ^ 2) ^ (-1 / 2) * lap u a) 0
    · filter_upwards [volume.ae_ne c] with x hx
      --> x : Space;  hx : x ≠ c  ⊢ ContinuousAt (fun x_1 => (x_1 ^ 2 + ‖x - c‖ ^ 2) ^ (-1 / 2) * lap u x) 0
      have := norm_sub_pos_iff.2 hx
      --> this : 0 < ‖x - c‖
      exact (ContinuousAt.rpow_const (by fp) (.inl (by positivity))).mul continuousAt_const
  obtain ⟨C, hC⟩ := hu.compact.exists_bound_of_continuous hu.continuous
  --> C : ℝ;  hC : ∀ (x : Space), ‖u x‖ ≤ C
  have uc := hu.continuous
  --> uc : Continuous u
  have B : Continuous fun e : ℝ => ∫ z : Space, (1+‖z‖^2)^(-5/2:ℝ) * u (c+e•z) := by
    refine continuous_of_dominated (fun e => kint.1.mul (Continuous.aestronglyMeasurable (by fp))) (fun e => .of_forall fun z => ?_) (kint.norm.mul_const C) (.of_forall fun z => by fp)
    --> e : ℝ;  z : Space  ⊢ ‖(1 + ‖z‖ ^ 2) ^ (-5 / 2) * u (c + e • z)‖ ≤ ‖(1 + ‖z‖ ^ 2) ^ (-5 / 2)‖ * C
    rw [norm_mul]; gcongr; /-> ⊢ ‖u (c + e • z)‖ ≤ C -/ apply hC
  have := tendsto_nhds_unique_of_eventuallyEq (l := 𝓝[>] (0:ℝ)) (A.tendsto.mono_left nhdsWithin_le_nhds) (((B.tendsto 0).const_mul (-3)).mono_left nhdsWithin_le_nhds) (eventually_nhdsWithin_of_forall E)
  --> this : ∫ (x : Space), (0 ^ 2 + ‖x - c‖ ^ 2) ^ (-1 / 2) * lap u x = -3 * ∫ (z : Space), (1 + ‖z‖ ^ 2) ^ (-5 / 2) * u (c + 0 • z)
  simp only [zero_pow two_ne_zero, zero_add, r, zero_smul, add_zero, integral_mul_const, kval, inv_mul_eq_div] at this
  --> this : ∫ (x : Space), lap u x / ‖x - c‖ = -3 * (4 * π / 3 * u c)
  linarith
def CC (f g : Fn) := IK (fun x => ‖x‖⁻¹) f g
variable {n m : ℕ} {x y : ℕ → ℝ} {f g : ℕ → Fn} {u v K : Fn} {θ : ℝ}
lemma dual (hv : Rapid v) (hu : Trial u) : 2 * ip v u ≤ TT u u + CC v v / (2*π) := by
  have T (u : Fn) (hu : Test u) : 2 * ip v u ≤ TT u u + CC v v / (2*π) := by
    have hl := hu.lap
    --> hl : Test (lap u)
    have := coulomb_tangent_le hv (g := fun x => -(1/2) * lap u x) (by fp)
    --> this : (2 * ∫ (x : Space) (y : Space), v x * (-(1 / 2) * lap u y) / ‖x - y‖) - ∫ (x : Space) (y : Space), -(1 / 2) * lap u x * (-(1 / 2) * lap u y) / ‖x - y‖ ≤ ∫ (x : Space) (y : Space), v x * v y / ‖x - y‖
    have e (a : ℝ) (x : Space) : ∫ y, a * (-(1/2) * lap u y) / ‖x-y‖ = 2*π*(a*u x) := by
      simp only [mul_div_assoc, integral_const_mul, norm_sub_rev x, fund hu]; /-> ⊢ a * (-(1 / 2) * (-4 * π * u x)) = 2 * π * (a * u x) -/ ring
    have g : ∫ x, -(1/2) * lap u x * u x = TT u u := by
      simp only [TT_self, lap, gradSq, mul_assoc, sum_mul, sq]; isplit
      --> ⊢ -(1 / 2) * ∑ i, ∫ (a : Space), pd (unit i) (pd (unit i) u) a * u a = (∑ i, ∫ (a : Space), pd (unit i) u a * pd (unit i) u a) / 2
      simp only [fun k => hu.by_parts ((hu.pd (unit k)).smooth.of_le (by simp)) (unit k), sum_neg_distrib]; /-> ⊢ … = (-∑ x, ∫ (x_1 : Space), pd (unit x) (pd (unit x) u) x_1 * u x_1) / 2 -/ ring
    simp only [e, integral_const_mul, g] at this
    --> this : 2 * (2 * π * ∫ (a : Space), v a * u a) - 2 * π * TT u u ≤ ∫ (x : Space) (y : Space), v x * v y / ‖x - y‖
    rw [← sub_le_iff_le_add', le_div_iff₀ (by positivity)]
    --> ⊢ (2 * ip v u - TT u u) * (2 * π) ≤ CC v v
    exact le_trans (by unfold ip; linarith) this
  obtain ⟨F, hF⟩ := hu.exists_approximates
  --> F : ℕ → Space → ℝ;  hF : Approximates F u
  exact le_of_tendsto_of_tendsto' ((hF.value.integral_mul hv.weight).const_mul 2) ((hF.tendsto_form₁ hF (by fp)).add_const _) fun n => T _ (hF.test n)
lemma IK_ll (hK : Weight K) (h : ∀ i, Rapid (f i)) (hg : ∀ i, Rapid (g i)) : IK K (lc n x f) (lc m y g) = bil n m (fun i j => IK K (f i) (g j)) x y := by
  refine (interaction_sum_sum hK _ _ x y (fun i _ => h i) fun i _ => hg i).trans ?_
  --> ⊢ ∑ i ∈ range n, x i * ∑ j ∈ range m, y j * ∫ (x : Space) (y : Space), f i x * g j y * K (x - y) = …
  simp only [bil, IK, mul_sum]; /-> ⊢ ∑ x_1 ∈ range n, ∑ i ∈ range m, x x_1 * (y i * ∫ (x : Space) (y : Space), f x_1 x * g i y * K (x - y)) = ∑ i ∈ range n, ∑ j ∈ range m, (x i * …) * y j -/ sring
lemma lc_one : lc 1 (fun _ => 1) (fun _ => u) = u := by funext x; /-> x : Space  ⊢ lc 1 (fun x => 1) (fun x => u) x = u x -/ simp [lc]
lemma IK_l (hK : Weight K) (h : ∀ i, Rapid (f i)) (hu : Rapid u) : IK K (lc n x f) u = ∑ i ∈ range n, x i * IK K (f i) u := by
  simpa [lc_one, bil] using IK_ll (n := n) (x := x) (m := 1) (y := fun _ => 1) hK h fun _ => hu
lemma IK_r (hK : Weight K) (h : ∀ i, Rapid (f i)) (hu : Rapid u) : IK K u (lc n x f) = ∑ i ∈ range n, x i * IK K u (f i) := by
  simpa [lc_one, bil, mul_comm] using IK_ll (m := n) (y := x) (n := 1) (x := fun _ => 1) hK (fun _ => hu) h
lemma wC : Weight fun x : Space => ‖x‖⁻¹ := by fp
lemma IK_comm (hK : Weight K) (he : ∀ x, K (-x) = K x) (hu : Rapid u) (hv : Rapid v) : IK K u v = IK K v u := by
  unfold IK; rw [integral_integral_swap]
  --> ⊢ ∫ (y : Space) (x : Space), u x * v y * K (x - y) = ∫ (x : Space) (y : Space), v x * u y * K (x - y)
  · icong; congr 1; funext y; rw [← he, neg_sub]; /-> x y : Space  ⊢ u y * v x * K (x - y) = v x * u y * K (x - y) -/ ring
  --> ⊢ Integrable (Function.uncurry fun x y => u x * v y * K (x - y)) (volume.prod volume)
  · exact ((hK.comp Onto.fst_sub_snd).rapid_mul (hu.tensor hv)).integrable
lemma CC_comm (hu : Rapid u) (hv : Rapid v) : CC u v = CC v u := IK_comm wC (by simp) hu hv
lemma pdual (hg : ∀ i, Trial (g i)) (hT : psd n fun i j => (if i = j then 1 else 0) - TT (g i) (g j)) (hu : Trial u)
    (ho : ∀ i, TT (g i) u = 0) (hf : ∀ i, Rapid (f i)) (hθ : 0 < θ) (m x) :
    2 * ip (lc m x f) u ≤ θ * TT u u + bil m m (fun i j => CC (f i) (f j) / (2*π) - ∑ k ∈ range n, ip (f i) (g k) * ip (f j) (g k)) x x / θ := by
  have hv : Rapid (lc m x f) := lc_rapid hf
  set b := fun k => ip (lc m x f) (g k) with hb
  have hl : Trial (lc n b g) := lc_trial hg
  have h := dual hv (u := fun p => θ * u p + lc n b g p) (by fp)
  --> h : (2 * ip (lc m x f) fun p => θ * u p + lc n b g p) ≤ (TT (fun p => θ * u p + lc n b g p) fun p => θ * u p + lc n b g p) + CC (lc m x f) (lc m x f) / (2 * π)
  have e : ip (lc m x f) (fun p => θ * u p + lc n b g p) = θ * ip (lc m x f) u + dt n b b := by
    rw [show dt n b b = _ from (ip_lcr (fun i => (hg i).rapid) hv).symm]; simp only [ip, mul_add, mul_left_comm _ θ]; /-> ⊢ ∫ (x_1 : Space), θ * (lc m x f x_1 * u x_1) + lc m x f x_1 * lc n b g x_1 = (θ * ∫ (x_1 : Space), lc m x f x_1 * u x_1) + ∫ (x_1 : Space), lc m x f x_1 * lc n b g x_1 -/ isplit
  rw [TT_sq hu hl, TT_ll hg, TT_lc hg hu, e, CC, IK_ll wC hf hf] at h
  --> h : 2 * (θ * ip (lc m x f) u + dt n b b) ≤ θ ^ 2 * TT u u + 2 * θ * ∑ i ∈ range n, b i * TT (g i) u + bil n n (fun i j => TT (g i) (g j)) b b + bil m m (fun i j => IK (fun x => ‖x‖⁻¹) (f i) (f j)) x x / (2 * π)
  have p := pb hT b
  --> p : 0 ≤ bil n n (fun i j => (if i = j then 1 else 0) - TT (g i) (g j)) b b
  have q : mv m (fun k i => ip (f i) (g k)) x = b := by funext k; /-> k : ℕ  ⊢ mv m (fun k i => ip (f i) (g k)) x k = b k -/ simp only [hb, ip_lc hf (hg k).rapid, mv, mul_comm]
  rw [bil_sub, bil_diag] at p
  --> p : 0 ≤ 1 * dt n b b - bil n n (fun i j => TT (g i) (g j)) b b
  rw [bil_sub, bil_div, bil_left, bil_dt (n := n), q, ← sub_le_iff_le_add', le_div_iff₀ hθ]
  --> ⊢ (2 * ip (lc m x f) u - θ * TT u u) * θ ≤ bil m m (fun i j => CC (f i) (f j)) x x / (2 * π) - dt n b b
  simp only [ho, mul_zero, sum_const_zero] at h; unfold CC; /-> h : … ≤ θ ^ 2 * TT u u + 0 + … + …  ⊢ … ≤ bil m m (fun i j => IK (fun x => ‖x‖⁻¹) (f i) (f j)) x x / (2 * π) - dt n b b -/ linarith
lemma poinc {a : ℝ} (ha : 0 < a) (c : Space) (hu : Trial u) : ∫ x, exp (-a*‖x-c‖^2) * u x^2 ≤ (∫ x, exp (-a*‖x-c‖^2) * gradSq u x) / (2*a) + √(a/π)^3 * (∫ x, exp (-a*‖x-c‖^2) * u x)^2 := by
  have h := gaussian_poincare ha c 1 hu
  --> h : (2 * a * ↑1 * ∫ (x : Space), rexp (-a * ‖x - c‖ ^ 2) * u x ^ 2) - ∑ m ∈ shellsBelow 1, 2 * a * (↑1 - ↑(m 0) - ↑(m 1) - ↑(m 2)) * (∫ (x : Space), oscillatorState (fun x => a) c m x * rexp (-(a / 2) * ‖x - c‖ ^ 2) * u x) ^ 2 ≤ ∫ (x : Space), rexp (-a * ‖x - c‖ ^ 2) * gradSq u x
  rw [show shellsBelow 1 = {0} by decide, sum_singleton] at h
  --> h : … - 2 * a * (↑1 - ↑(0 0) - ↑(0 1) - ↑(0 2)) * (∫ (x : Space), oscillatorState (fun x => a) c 0 x * rexp (-(a / 2) * ‖x - c‖ ^ 2) * u x) ^ 2 ≤ …
  have e (x : Space) : oscillatorState (fun _ => a) c 0 x * exp (-(a/2)*‖x-c‖^2) = √√(a/π)^3 * exp (-a*‖x-c‖^2) := by
    simp only [oscillatorState, oscillatorMode, Pi.zero_apply, Nat.factorial_zero, Nat.cast_one, div_one, Polynomial.hermite_zero, map_one, mul_one, prod_mul_distrib, prod_const, card_fin, ← exp_sum, mul_assoc, ← exp_add]
    --> ⊢ √√(a / π) ^ 3 * rexp (∑ x_1, -(a / 2) * (x.ofLp x_1 - c.ofLp x_1) ^ 2 + -(a / 2) * ‖x - c‖ ^ 2) = …
    congr 2; simp [nsq, Fin.sum_univ_three]; /-> ⊢ -(a / 2 * (x.ofLp 2 - c.ofLp 2) ^ 2) + (-(a / 2 * (x.ofLp 1 - c.ofLp 1) ^ 2) + -(a / 2 * (x.ofLp 0 - c.ofLp 0) ^ 2)) + -(a / 2 * ((x.ofLp 0 - c.ofLp 0) ^ 2 + (x.ofLp 1 - c.ofLp 1) ^ 2 + (x.ofLp 2 - c.ofLp 2) ^ 2)) = -(a * ((x.ofLp 0 - c.ofLp 0) ^ 2 + (x.ofLp 1 - c.ofLp 1) ^ 2 + (x.ofLp 2 - c.ofLp 2) ^ 2)) -/ ring
  --> e : ∀ (x : Space), oscillatorState (fun x => a) c 0 x * rexp (-(a / 2) * ‖x - c‖ ^ 2) = √√(a / π) ^ 3 * rexp (-a * ‖x - c‖ ^ 2)
  simp only [e] at h
  --> h : … - … * (∫ (x : Space), √√(a / π) ^ 3 * rexp (-a * ‖x - c‖ ^ 2) * u x) ^ 2 ≤ …
  simp only [mul_assoc, integral_const_mul, mul_pow, pow_right_comm _ 3 2, sq_sqrt (sqrt_nonneg _), Pi.zero_apply, Nat.cast_zero, Nat.cast_one] at h
  --> h : 2 * (a * (1 * …)) - 2 * (a * ((1 - 0 - 0 - 0) * (√(a / π) ^ 3 * (∫ (a_1 : Space), rexp (-a * ‖a_1 - c‖ ^ 2) * u a_1) ^ 2))) ≤ …
  rw [← sub_le_iff_le_add, le_div_iff₀ (by positivity)]; /-> ⊢ ((∫ (x : Space), rexp (-a * ‖x - c‖ ^ 2) * u x ^ 2) - …) * (2 * a) ≤ ∫ (x : Space), rexp (-a * ‖x - c‖ ^ 2) * gradSq u x -/ linarith
end BH
end
end

-- Module Ga
def Ga.Facts : Prop :=
  (∀ «l» : ℕ, «l» < (10 : ℕ) → (∀ «s» : ℕ, «s» < (8 : ℕ) → (∀ «i» : ℕ, «i» < (Numerics.«sz» «l») → (((Numerics.«pm» «l» «s» «i») < (Numerics.«sz» «l»)) ∧ (((Numerics.«symm_ok» «l» «s» «i») = «i») ∧ (((Numerics.«da» «l» (Numerics.«pm» «l» «s» «i»)) = (Numerics.«da» «l» «i»)) ∧ (((Numerics.«gc» «l» (Numerics.«pm» «l» «s» «i»)) = (Numerics.«gc» «l» «i»)) ∧ (∀ «k» : ℕ, «k» < (3 : ℕ) → ((Numerics.«dx» «l» (Numerics.«pm» «l» «s» «i») «k») = ((Numerics.«sgn» «s» «k») * (Numerics.«dx» «l» «i» «k»))))))))))) ∧
  (((Numerics.«sz» (1 : ℕ)) = (1 : ℕ)) ∧ ((Numerics.«gc» (1 : ℕ) (0 : ℕ)) = (1 : ℝ))) ∧
  True
section
noncomputable section
namespace BH
open QM Finset Real Numerics
def gX (l i : ℕ) : Space := .toLp 2 fun k => gx l i k
def gg (l i : ℕ) : Fn := fun x => gc l i * exp (-ga l i * ‖x - gX l i‖^2)
def GP (l : ℕ) : Fn := lc (sz l) (fun _ => 1) (gg l)
variable {l m L M i j I J s : ℕ} {u v K : Fn}
lemma ga_pos (h : l ≠ 1) (i) : 0 < ga l i := by simp only [ga, h, if_false]; /-> ⊢ 0 < max (da l i) 1e-7 / 50 -/ positivity
lemma ga_nn (l i) : 0 ≤ ga l i := by unfold ga; /-> ⊢ 0 ≤ if l = 1 then 0 else max (da l i) 1e-7 / 50 -/ split_ifs <;> positivity
lemma gaa (h : l ≠ 1) (i m j) : 0 < ga l i + ga m j := add_pos_of_pos_of_nonneg (ga_pos h i) (ga_nn m j)
lemma gg_tr (h : l ≠ 1) (i) : Trial (gg l i) := by have := ga_pos h i; unfold gg; /-> this : 0 < ga l i  ⊢ Trial fun x => gc l i * rexp (-ga l i * ‖x - gX l i‖ ^ 2) -/ fun_prop (disch := positivity)
lemma gg_ra (h : l ≠ 1) (i) : Rapid (gg l i) := (gg_tr h i).rapid
@[fun_prop] lemma gg_te (l i) : Tempered (gg l i) := by have := ga_nn l i; unfold gg; /-> this : 0 ≤ ga l i  ⊢ Tempered fun x => gc l i * rexp (-ga l i * ‖x - gX l i‖ ^ 2) -/ fun_prop (disch := positivity)
@[fun_prop] lemma gg_sl (l i) : Slow (gg l i) := (gg_te l i).slow
@[fun_prop] lemma GP_te (l) : Tempered (GP l) := by unfold GP lc; /-> ⊢ Tempered fun x => ∑ i ∈ range (sz l), (fun x => 1) i * gg l i x -/ fp
@[fun_prop] lemma GP_sl (l) : Slow (GP l) := (GP_te l).slow
@[fun_prop] lemma nsq_cd {n} : ContDiff ℝ n fun x : Space => ‖x‖^2 := contDiff_norm_sq ℝ
lemma nsq_d (c : Space) : Differentiable ℝ fun x : Space => ‖x-c‖^2 := (differentiable_id.sub_const c).norm_sq ℝ
@[fun_prop] lemma gg_d (l i) : Differentiable ℝ (gg l i) := (((nsq_d _).const_mul _).exp).const_mul _
@[fun_prop] lemma GP_d (l) : Differentiable ℝ (GP l) := lc_diff (gg_d l)
lemma gg1 (F : Ga.Facts) (x) : gg 1 0 x = 1 := by simp [gg, ga, F.2.1.2]
lemma GP1 (F : Ga.Facts) (x) : GP 1 x = 1 := by simp [GP, lc, F.2.1.1, gg1 F]
def pX (l i m j : ℕ) : Space := .toLp 2 fun k => pcx l i m j k
lemma ndd (p q : Space) : ‖p-q‖^2 = dd (p 0-q 0) (p 1-q 1) (p 2-q 2) := by rw [nsq]; simp [dd, sq]
lemma hg0 (p X) : hermiteGauss p 0 X = exp (-p*‖X‖^2) := by simp [hermiteGauss, qm_gauss_derivative]
lemma gmul (h : l ≠ 1) (x) : gg l i x * gg m j x = pco l i m j * hermiteGauss (ga l i + ga m j) 0 (pX l i m j - x) := by
  have := gaa h i m j
  --> this : 0 < ga l i + ga m j
  simp only [gg, pco, hg0]; rw [mul_mul_mul_comm, mul_assoc (gc l i * _), ← exp_add, ← exp_add]; congr 2
  --> ⊢ -ga l i * ‖x - gX l i‖ ^ 2 + -ga m j * ‖x - gX m j‖ ^ 2 = -(ga l i * ga m j / (ga l i + ga m j)) * dd (gx l i 0 - gx m j 0) (gx l i 1 - gx m j 1) (gx l i 2 - gx m j 2) + -(ga l i + ga m j) * ‖pX l i m j - x‖ ^ 2
  simp [ndd, dd, pX, gX, pcx]; field_simp; ring
lemma hG {p a : ℝ} (hp : 0 < p) (ha : 0 ≤ a) (P C : Space) : ∫ x, exp (-a*‖x-C‖^2) * hermiteGauss p 0 (P-x) = √(π/p)^3 * fgau a (1/p) (‖P-C‖^2) := by
  rw [hermiteGauss_gaussian hp ha, hg0, fgau, show π/(p+a) = π/p * (1/(1+a*(1/p))) by field_simp, sqrt_mul (by positivity), mul_pow, pow_succ √(1/_), sq_sqrt (by positivity), mul_assoc]
  --> ⊢ √(π / p) ^ 3 * (1 / (1 + a * (1 / p)) * √(1 / (1 + a * (1 / p))) * rexp (-(p * a / (p + a)) * ‖P - C‖ ^ 2)) = √(π / p) ^ 3 * (1 / (1 + a * (1 / p)) * √(1 / (1 + a * (1 / p))) * rexp (-a * (1 / (1 + a * (1 / p))) * ‖P - C‖ ^ 2))
  congr 3; /-> ⊢ -(p * a / (p + a)) * ‖P - C‖ ^ 2 = -a * (1 / (1 + a * (1 / p))) * ‖P - C‖ ^ 2 -/ field_simp
lemma h1 {p : ℝ} (hp : 0 < p) (P : Space) : ∫ x, hermiteGauss p 0 (P-x) = √(π/p)^3 := by simpa [fgau] using hG hp le_rfl P 0
lemma hC {p : ℝ} (hp : 0 < p) (P C : Space) : ∫ x, ‖x-C‖⁻¹ * hermiteGauss p 0 (P-x) = √(π/p)^3 * fcou (1/p) (‖P-C‖^2) := by
  have : fcou (1/p) (‖P-C‖^2) = softCoulomb √p ‖P-C‖ := by
    unfold fcou; split_ifs with h
    --> h : ‖P - C‖ ^ 2 < tiny
    --> ⊢ 2 * √(1 / (1 / p)) / √π * boys 0 (‖P - C‖ ^ 2 / (1 / p)) = softCoulomb √p ‖P - C‖
    · simp [softCoulomb_eq_boys, hp.le, mul_comm]
    --> h : ¬‖P - C‖ ^ 2 < tiny  ⊢ erf √(‖P - C‖ ^ 2 / (1 / p)) / √(‖P - C‖ ^ 2) = softCoulomb √p ‖P - C‖
    · have : 0 < ‖P-C‖ := (norm_nonneg _).lt_of_ne' fun e => h (by rw [e]; /-> e : ‖P - C‖ = 0  ⊢ 0 ^ 2 < tiny -/ norm_num [tiny])
      rw [softCoulomb_eq_erf _ (by positivity)]; /-> ⊢ erf √(‖P - C‖ ^ 2 / (1 / p)) / √(‖P - C‖ ^ 2) = erf (√p * ‖P - C‖) / ‖P - C‖ -/ simp [hp.le, mul_comm]
  simp only [inv_eq_one_div]
  --> ⊢ ∫ (x : Space), 1 / ‖x - C‖ * hermiteGauss p 0 (P - x) = √(π / p) ^ 3 * fcou (1 / p) (‖P - C‖ ^ 2)
  rw [hermiteGauss_coulomb hp, this, softCoulomb_eq_boys, show (0 : Fin 3 → ℕ) = ![0,0,0] by decide, hermiteCoulomb_zero, nsq, pow_succ √(π/p), sq_sqrt hp.le, sq_sqrt (by positivity), sqrt_div pi_pos.le]
  --> ⊢ 2 * π / p * ((-2 * p) ^ 0 * boys 0 (p * ((P - C).ofLp 0 ^ 2 + (P - C).ofLp 1 ^ 2 + (P - C).ofLp 2 ^ 2))) = π / p * (√π / √p) * (2 * √p / √π * boys 0 (p * ((P - C).ofLp 0 ^ 2 + (P - C).ofLp 1 ^ 2 + (P - C).ofLp 2 ^ 2)))
  field_simp
def rg (l : ℕ) (r : ℝ) := ∑ t ∈ range (sz l), gc l t * exp (-ga l t * r^2)
def KK (k : ℕ) : Fn := fun x => if k = 8 then ‖x‖⁻¹ else par 0 + rg 12 ‖x‖
@[fun_prop] lemma rg_sl (l) : Slow fun x : Space => rg l ‖x‖ := by
  refine Slow.sum _ fun t _ => ?_
  --> t : ℕ;  x✝ : t ∈ range (sz l)  ⊢ Slow fun x => gc l t * rexp (-ga l t * ‖x‖ ^ 2)
  have := ga_nn l t; /-> this : 0 ≤ ga l t -/ exact Tempered.slow (by fun_prop (disch := positivity))
lemma KK_w (k) : Weight (KK k) := by
  unfold KK; split_ifs; exact wC; /-> h✝ : ¬k = 8  ⊢ Weight fun x => par 0 + rg 12 ‖x‖ -/ exact ((Slow.const _).add (rg_sl 12)).weight
lemma hK {p : ℝ} (hp : 0 < p) (k) (P C : Space) : ∫ x, KK k (x-C) * hermiteGauss p 0 (P-x) = √(π/p)^3 * fker k (1/p) (‖P-C‖^2) := by
  unfold KK fker; split_ifs; /-> h✝ : k = 8  ⊢ ∫ (x : Space), ‖x - C‖⁻¹ * hermiteGauss p 0 (P - x) = √(π / p) ^ 3 * fcou (1 / p) (‖P - C‖ ^ 2) -/ exact hC hp P C
  --> h✝ : ¬k = 8
  --> ⊢ ∫ (x : Space), (par 0 + rg 12 ‖x - C‖) * hermiteGauss p 0 (P - x) = √(π / p) ^ 3 * (par 0 + ∑ t ∈ range (sz 12), gc 12 t * fgau (ga 12 t) (1 / p) (‖P - C‖ ^ 2))
  have t : Trial fun x => hermiteGauss p 0 (P-x) := by fun_prop (disch := positivity)
  have q (t) : Integrable fun x => gc 12 t * (exp (-ga 12 t*‖x-C‖^2) * hermiteGauss p 0 (P-x)) := by have := ga_nn 12 t; /-> this : 0 ≤ ga 12 t -/ fun_prop (disch := positivity)
  simp only [rg, add_mul, sum_mul, mul_assoc]
  --> ⊢ ∫ (x : Space), par 0 * hermiteGauss p 0 (P - x) + ∑ x_1 ∈ range (sz 12), gc 12 x_1 * (rexp (-ga 12 x_1 * ‖x - C‖ ^ 2) * hermiteGauss p 0 (P - x)) = …
  rw [integral_add (t.integrable.const_mul _) (integrable_finsetSum _ fun t _ => q t), integral_finsetSum _ fun t _ => q t]
  --> ⊢ (∫ (a : Space), par 0 * hermiteGauss p 0 (P - a)) + ∑ i ∈ range (sz 12), ∫ (a : Space), gc 12 i * (rexp (-ga 12 i * ‖a - C‖ ^ 2) * hermiteGauss p 0 (P - a)) = …
  simp only [integral_const_mul, h1 hp, hG hp (ga_nn _ _), mul_add, mul_sum]; /-> ⊢ par 0 * √(π / p) ^ 3 + ∑ x ∈ range (sz 12), gc 12 x * (√(π / p) ^ 3 * fgau (ga 12 x) (1 / p) (‖P - C‖ ^ 2)) = √(π / p) ^ 3 * par 0 + ∑ i ∈ range (sz 12), √(π / p) ^ 3 * (gc 12 i * fgau (ga 12 i) (1 / p) (‖P - C‖ ^ 2)) -/ congr 1 <;> sring
lemma pq_eq (h : l ≠ 1) : pq l i m j = ip (gg l i) (gg m j) := by simp only [ip, gmul h, integral_const_mul, h1 (gaa h i m j)]; /-> ⊢ pq l i m j = pco l i m j * √(π / (ga l i + ga m j)) ^ 3 -/ rfl
lemma IK_cc (a b : ℝ) : IK K (fun x => a * u x) (fun x => b * v x) = a*b*IK K u v := by
  simp only [IK, ← integral_const_mul]; icong; congr 1; funext y; /-> x y : Space  ⊢ a * u x * (b * v y) * K (x - y) = a * b * (u x * v y * K (x - y)) -/ ring
lemma i4_eq (h : l ≠ 1) (H : L ≠ 1) (k) : i4 k l i m j L I M J = IK (KK k) (fun x => gg l i x * gg m j x) fun x => gg L I x * gg M J x := by
  have hp := gaa h i m j; have hq := gaa H I M J
  --> hp : 0 < ga l i + ga m j;  hq : 0 < ga L I + ga M J
  simp only [gmul h, gmul H, IK_cc]; rw [IK, hermiteGauss_interaction hp hq (KK_w k), add_zero, hK (by positivity), ndd]
  simp only [i4, pq, psz]
  generalize ga l i + ga m j = p at *; generalize ga L I + ga M J = q at *
  --> p : ℝ;  hp : 0 < p;  q : ℝ;  hq : 0 < q  ⊢ (long)
  have : √(π/(p+q)) * √(π/(p*q/(p+q))) = √(π/p) * √(π/q) := by rw [← sqrt_mul (by positivity), ← sqrt_mul (by positivity)]; congr 1; /-> ⊢ π / (p + q) * (π / (p * q / (p + q))) = π / p * (π / q) -/ field_simp
  rw [show 1/(p*q/(p+q)) = 1/p+1/q by field_simp; ring, mul_assoc ((-1)^_), ← mul_assoc (√(π/(p+q))^3), ← mul_pow, this]; simp [pX]; /-> ⊢ pco l i m j * √(π / p) ^ 3 * (pco L I M J * √(π / q) ^ 3) * fker k (p⁻¹ + q⁻¹) (dd (pcx l i m j 0 - pcx L I M J 0) (pcx l i m j 1 - pcx L I M J 1) (pcx l i m j 2 - pcx L I M J 2)) = pco l i m j * pco L I M J * ((√(π / p) * √(π / q)) ^ 3 * fker k (p⁻¹ + q⁻¹) (dd (pcx l i m j 0 - pcx L I M J 0) (pcx l i m j 1 - pcx L I M J 1) (pcx l i m j 2 - pcx L I M J 2))) -/ ring
lemma i3_eq (h : l ≠ 1) : i3 l i m j L = ip (fun x => GP L x * gg l i x) (gg m j) := by
  have := gg_ra h i
  --> this : Rapid (gg l i)
  simp only [ip, GP, lc, one_mul, sum_mul, mul_assoc, i3, mul_sum]
  --> ⊢ ∑ i_1 ∈ range (sz L), pq l i m j * (gc L i_1 * fgau (ga L i_1) (psz l i m j) (dd (pcx l i m j 0 - gx L i_1 0) (pcx l i m j 1 - gx L i_1 1) (pcx l i m j 2 - gx L i_1 2))) = ∫ (x : Space), ∑ x_1 ∈ range (sz L), gg L x_1 x * (gg l i x * gg m j x)
  rw [integral_finsetSum _ fun _ _ => by fp]; refine sc fun t _ => ?_
  --> t : ℕ;  x✝ : t < sz L
  --> ⊢ pq l i m j * (gc L t * fgau (ga L t) (psz l i m j) (dd (pcx l i m j 0 - gx L t 0) (pcx l i m j 1 - gx L t 1) (pcx l i m j 2 - gx L t 2))) = ∫ (a : Space), gg L t a * (gg l i a * gg m j a)
  simp only [gmul h]; simp only [gg, mul_mul_mul_comm (gc L t)]
  --> ⊢ … = ∫ (a : Space), gc L t * pco l i m j * (rexp (-ga L t * ‖a - gX L t‖ ^ 2) * hermiteGauss (ga l i + ga m j) 0 (pX l i m j - a))
  rw [integral_const_mul, hG (gaa h i m j) (ga_nn _ _), ndd]; simp [pq, psz, pX, gX]; /-> ⊢ pco l i m j * √(π / (ga l i + ga m j)) ^ 3 * (gc L t * fgau (ga L t) (ga l i + ga m j)⁻¹ …) = gc L t * pco l i m j * (√(π / (ga l i + ga m j)) ^ 3 * fgau (ga L t) (ga l i + ga m j)⁻¹ (dd (pcx l i m j 0 - gx L t 0) (pcx l i m j 1 - gx L t 1) (pcx l i m j 2 - gx L t 2))) -/ ring
lemma inuc (h : l ≠ 1) (C : Space) : ∫ x, ‖x-C‖⁻¹ * (gg l i x * gg m j x) = pq l i m j * fcou (psz l i m j) (dd (pcx l i m j 0 - C 0) (pcx l i m j 1 - C 1) (pcx l i m j 2 - C 2)) := by
  simp only [gmul h, mul_left_comm _ (pco l i m j), integral_const_mul, hC (gaa h i m j), ndd, ← mul_assoc]
  --> ⊢ ∫ (x : Space), pco l i m j * ‖x - C‖⁻¹ * hermiteGauss (ga l i + ga m j) 0 (pX l i m j - x) = …
  simp only [mul_comm _ (pco l i m j), mul_assoc, integral_const_mul, hC (gaa h i m j), ndd, pq]; /-> ⊢ pco l i m j * (√(π / (ga l i + ga m j)) ^ 3 * fcou (1 / (ga l i + ga m j)) (dd ((pX l i m j).ofLp 0 - C.ofLp 0) ((pX l i m j).ofLp 1 - C.ofLp 1) ((pX l i m j).ofLp 2 - C.ofLp 2))) = pco l i m j * (√(π / (ga l i + ga m j)) ^ 3 * …) -/ rfl
lemma pd_gg (k x) : pd (unit k) (gg l i) x = -2 * ga l i * (x k - gx l i k) * gg l i x := by
  refine (pd_comp (f := fun x : Space => ‖x-gX l i‖^2) ((((hasDerivAt_id' _).const_mul (-ga l i)).exp).const_mul (gc l i)) (nsq_d _ x)).trans ?_
  --> ⊢ gc l i * (rexp (-ga l i * ‖x - gX l i‖ ^ 2) * (-ga l i * 1)) * pd (unit k) (fun x => ‖x - gX l i‖ ^ 2) x = …
  rw [pd_norm_sq]; simp only [gg, gX]; /-> ⊢ gc l i * (rexp (-ga l i * ‖x - WithLp.toLp 2 fun k => gx l i ↑k‖ ^ 2) * (-ga l i * 1)) * (2 * (x.ofLp k - gx l i ↑k)) = … * (gc l i * rexp (-ga l i * ‖x - WithLp.toLp 2 fun k => gx l i ↑k‖ ^ 2)) -/ ring
def WT (w u v : Fn) := ∫ x, w x * ∑ k, pd (unit k) u x * pd (unit k) v x / 2
lemma ikin_eq (h : l ≠ 1) : ikin l i j L = WT (GP L) (gg l i) (gg l j) := by
  have := gg_tr h i; have := gg_tr h j
  --> this✝ : Trial (gg l i);  this : Trial (gg l j)
  simp only [WT, GP, lc, one_mul, sum_mul, ikin]
  --> ⊢ ∑ t ∈ range (sz L), gc L t * (2 * ga l i * ga l j * gc l i * gc l j) * ∑ k ∈ range 3, ∏ m ∈ range 3, qm_triple (ga l i) (gx l i m) (if m = k then 1 else 0) (ga l j) (gx l j m) (if m = k then 1 else 0) (ga L t) (gx L t m) 0 = ∫ (x : Space), ∑ i_1 ∈ range (sz L), gg L i_1 x * ∑ k, pd (unit k) (gg l i) x * pd (unit k) (gg l j) x / 2
  rw [integral_finsetSum _ fun _ _ => by fp]; refine sc fun t _ => ?_
  --> t : ℕ;  x✝ : t < sz L
  --> ⊢ … = ∫ (a : Space), gg L t a * ∑ k, pd (unit k) (gg l i) a * pd (unit k) (gg l j) a / 2
  simp only [mul_sum]; rw [integral_finsetSum _ fun _ _ => by fp, sum_range]; refine sum_congr rfl fun k _ => ?_
  --> k : Fin 3;  x✝ : k ∈ univ
  --> ⊢ … * ∏ m ∈ range 3, qm_triple (ga l i) (gx l i m) (if m = ↑k then 1 else 0) (ga l j) (gx l j m) (if m = ↑k then 1 else 0) (ga L t) (gx L t m) 0 = ∫ (a : Space), gg L t a * (… / 2)
  have := gto_triple (A := gX l i) (B := gX l j) (C := gX L t) (l := fun m => if m.1 = k then 1 else 0) (m := fun m => if m.1 = k then 1 else 0) (n := fun _ => 0) (add_pos_of_pos_of_nonneg (gaa h i l j) (ga_nn L t))
  --> this : ∫ (x : Space), gto (ga L t) (gX L t) (fun x => 0) x * (gto (ga l i) (gX l i) (fun m => if ↑m = ↑k then 1 else 0) x * gto (ga l j) (gX l j) (fun m => if ↑m = ↑k then 1 else 0) x) = ∏ k_1, qm_triple (ga l i) ((gX l i).ofLp k_1) (if ↑k_1 = ↑k then 1 else 0) (ga l j) ((gX l j).ofLp k_1) (if ↑k_1 = ↑k then 1 else 0) (ga L t) ((gX L t).ofLp k_1) 0
  rw [prod_range]; erw [← this]; rw [← integral_const_mul]; icong
  --> x : Space
  --> ⊢ … * (gto (ga L t) (gX L t) (fun x => 0) x * (gto (ga l i) (gX l i) (fun m => if ↑m = ↑k then 1 else 0) x * gto (ga l j) (gX l j) (fun m => if ↑m = ↑k then 1 else 0) x)) = gg L t x * (pd (unit k) (gg l i) x * pd (unit k) (gg l j) x / 2)
  simp only [pd_gg]; simp [gto, Fin.val_inj, gg, gX]; ring
lemma ikin1 (F : Ga.Facts) (h : l ≠ 1) : ikin l i j 1 = TT (gg l i) (gg l j) := by simp [ikin_eq h, WT, GP1 F, TT, form₁]
def Rf (s : ℕ) (x : Space) : Space := .toLp 2 fun k => sgn s k * x k
lemma sgn_sq (s k) : sgn s k * sgn s k = 1 := by unfold sgn; split_ifs <;> simp
lemma chi_sq (t s) : chi t s * chi t s = 1 := by
  rw [chi, ← prod_mul_distrib]; /-> ⊢ (∏ x ∈ range 3, (if t / 2 ^ x % 2 = 0 then 1 else sgn s x) * if t / 2 ^ x % 2 = 0 then 1 else sgn s x) = 1 -/ exact prod_eq_one fun k _ => by split_ifs <;> simp [sgn_sq]
@[simp] lemma Rf_Rf (x) : Rf s (Rf s x) = x := by ext k; /-> k : Fin 3  ⊢ (Rf s (Rf s x)).ofLp k = x.ofLp k -/ simp [Rf, ← mul_assoc, sgn_sq]
@[simp] lemma Rf_norm (x) : ‖Rf s x‖ = ‖x‖ := by
  rw [← sq_eq_sq₀ (norm_nonneg _) (norm_nonneg _), nsq, nsq]; /-> ⊢ (Rf s x).ofLp 0 ^ 2 + (Rf s x).ofLp 1 ^ 2 + (Rf s x).ofLp 2 ^ 2 = x.ofLp 0 ^ 2 + x.ofLp 1 ^ 2 + x.ofLp 2 ^ 2 -/ simp only [Rf, mul_pow, sq (sgn _ _), sgn_sq, one_mul]
def RL (s : ℕ) : Space ≃ₗᵢ[ℝ] Space where
  toFun := Rf s
  invFun := Rf s
  map_add' x y := by ext k; /-> k : Fin 3  ⊢ (Rf s (x + y)).ofLp k = (Rf s x + Rf s y).ofLp k -/ simp [Rf, mul_add]
  map_smul' c x := by ext k; /-> k : Fin 3  ⊢ (Rf s (c • x)).ofLp k = ((RingHom.id ℝ) c • Rf s x).ofLp k -/ simp [Rf, mul_left_comm]
  left_inv := Rf_Rf
  right_inv := Rf_Rf
  norm_map' := Rf_norm
lemma Rf_dist (x y) : ‖Rf s x - Rf s y‖ = ‖x-y‖ := by rw [← dist_eq_norm, ← dist_eq_norm]; /-> ⊢ dist (Rf s x) (Rf s y) = dist x y -/ exact (RL s).dist_map x y
lemma int_Rf (s) (f : Fn) : ∫ x, f (Rf s x) = ∫ x, f x := (RL s).measurePreserving.integral_comp (RL s).toHomeomorph.measurableEmbedding f
lemma IK_Rf (s k) (u v : Fn) : IK (KK k) (fun x => u (Rf s x)) (fun x => v (Rf s x)) = IK (KK k) u v := by
  symm; unfold IK; rw [← int_Rf s]; icong; rw [← int_Rf s]; /-> x : Space  ⊢ ∫ (x_1 : Space), u (Rf s x) * v (Rf s x_1) * KK k (Rf s x - Rf s x_1) = ∫ (y : Space), u (Rf s x) * v (Rf s y) * KK k (x - y) -/ simp only [KK, Rf_dist]
lemma IKc (k) (hu : Rapid u) (hv : Rapid v) : IK (KK k) u v = IK (KK k) v u := IK_comm (KK_w k) (by simp [KK]) hu hv
lemma gg_pm (F : Ga.Facts) (hl : l < 10) (hs : s < 8) (hi : i < sz l) (x) : gg l (pm l s i) x = gg l i (Rf s x) := by
  obtain ⟨-, -, a, c, X⟩ := F.1 l hl s hs i hi
  --> a : da l (pm l s i) = da l i;  c : gc l (pm l s i) = gc l i
  --> X : ∀ k < 3, dx l (pm l s i) k = sgn s k * dx l i k
  have : gX l (pm l s i) = Rf s (gX l i) := by ext k; /-> k : Fin 3  ⊢ (gX l (pm l s i)).ofLp k = (Rf s (gX l i)).ofLp k -/ simp [gX, Rf, gx, X k k.2, mul_div_assoc]
  simp only [gg, ga, a, c, this]; /-> ⊢ gc l i * rexp ((-if l = 1 then 0 else max (da l i) 1e-7 / 50) * ‖x - Rf s (gX l i)‖ ^ 2) = gc l i * rexp ((-if l = 1 then 0 else max (da l i) 1e-7 / 50) * ‖Rf s x - gX l i‖ ^ 2) -/ rw [← Rf_dist (s := s), Rf_Rf]
lemma GP_Rf (F : Ga.Facts) (hl : l < 10) (hs : s < 8) (x) : GP l (Rf s x) = GP l x := by
  have h (i) (hi : i ∈ range (sz l)) := F.1 l hl s hs i (mem_range.1 hi)
  --> h : ∀ i ∈ range (sz l), pm l s i < sz l ∧ symm_ok l s i = i ∧ da l (pm l s i) = da l i ∧ gc l (pm l s i) = gc l i ∧ ∀ k < 3, dx l (pm l s i) k = sgn s k * dx l i k
  exact sum_nbij' (pm l s) (pm l s) (fun i hi => mem_range.2 (h i hi).1) (fun i hi => mem_range.2 (h i hi).1) (fun i hi => (h i hi).2.1) (fun i hi => (h i hi).2.1) fun i hi => by rw [gg_pm F hl hs (mem_range.1 hi)]
lemma lc_Rf (F : Ga.Facts) (hl : l < 10) (hs : s < 8) {c : ℕ → ℝ} {e : ℝ} (hc : ∀ i < sz l, c i = e * c (pm l s i)) (x) : lc (sz l) c (gg l) (Rf s x) = e * lc (sz l) c (gg l) x := by
  have h (i) (hi : i ∈ range (sz l)) := F.1 l hl s hs i (mem_range.1 hi)
  --> h : ∀ i ∈ range (sz l), pm l s i < sz l ∧ symm_ok l s i = i ∧ da l (pm l s i) = da l i ∧ gc l (pm l s i) = gc l i ∧ ∀ k < 3, dx l (pm l s i) k = sgn s k * dx l i k
  simp only [lc, mul_sum]
  --> ⊢ ∑ i ∈ range (sz l), c i * gg l i (Rf s x) = ∑ i ∈ range (sz l), e * (c i * gg l i x)
  exact sum_nbij' (pm l s) (pm l s) (fun i hi => mem_range.2 (h i hi).1) (fun i hi => mem_range.2 (h i hi).1) (fun i hi => (h i hi).2.1) (fun i hi => (h i hi).2.1) fun i hi => by rw [gg_pm F hl hs (mem_range.1 hi), hc i (mem_range.1 hi), mul_assoc]
end BH
end
end

-- Module Orb
def Orb.Facts : Prop :=
  (∀ «i» : ℕ, «i» < (256 : ℕ) → (∀ «j» : ℕ, «j» < (256 : ℕ) → ((((Numerics.«ti» (Numerics.«tri» «i» «j»)) = «i») ∧ ((Numerics.«tj» (Numerics.«tri» «i» «j»)) = «j»)) ∨ (((Numerics.«ti» (Numerics.«tri» «i» «j»)) = «j») ∧ ((Numerics.«tj» (Numerics.«tri» «i» «j»)) = «i»))))) ∧
  … (the rest restates the numerics in Lean)
section
noncomputable section
namespace BH
open QM Finset Real Numerics
def sa (l b : ℕ) : Fn := lc (sn l b) (sw l b) fun m => gg l (si l b m)
def so (l t : ℕ) (c : ℕ → ℝ) : Fn := lc (nob l t) c fun m => sa l (ob l t m)
def orb (l p : ℕ) : Fn := so l (oir l p) (oc l p)
def orb0 (l p : ℕ) : Fn := so l (oir l p) (oc0 l p)
structure OF (l : ℕ) : Prop where
  g : Ga.Facts
  o : Orb.Facts
  lo : 7 ≤ l
  hi : l < 9
variable {l p q r s i j t : ℕ} {c : ℕ → ℝ}
lemma so_tr (h : l ≠ 1) (t c) : Trial (so l t c) := lc_trial fun _ => lc_trial fun _ => gg_tr h _
lemma orb_tr (h : l ≠ 1) (p) : Trial (orb l p) := so_tr h _ _
def tr3 (l : ℕ) (K : Mx) (t : ℕ) : ℝ := ∑ m ∈ range (nob l (oir l (ti t))), oc l (ti t) m * ∑ n ∈ range (nob l (oir l (tj t))), oc l (tj t) n *
  (fun u => ∑ m ∈ range (sn l (ti u)), (∑ n ∈ range (sn l (tj u)), sw l (tj u) n * K (si l (ti u) m) (si l (tj u) n)) * sw l (ti u) m) (tri (ob l (oir l (ti t)) m) (ob l (oir l (tj t)) n))
def rJ (l r t : ℕ) := if pro l (ti t) (tj t) ≤ r then i4 l l (pri l r) l (prj l r) l (ti t) l (tj t) else 0
def rK (l r i j : ℕ) := if pro l i j ≤ r then rJ l r (tri i j) else rJ l (pro l i j) (tri (pm l (prs l i j) (pri l r)) (pm l (prs l i j) (prj l r)))
def rF (l r t : ℕ) := tr3 l (fun i j => pch l r (prs l i j) * tr3 l (rK l (pro l i j)) r) t
def tr4 (l w : ℕ) (K : Mx) (t : ℕ) : ℝ := if pir l t = w then ∑ m ∈ range (nob l (oir l (ti t))), oc l (ti t) m * (if xor8 (sir l (ob l (oir l (ti t)) m)) (oir l (tj t)) = w then ∑ n ∈ range (nob l (oir l (tj t))), oc l (tj t) n *
  (fun u => if xor8 (sir l (ti u)) (sir l (tj u)) = w then ∑ m ∈ range (sn l (ti u)), (∑ n ∈ range (sn l (tj u)), sw l (tj u) n * K (si l (ti u) m) (si l (tj u) n)) * sw l (ti u) m else 0) (tri (ob l (oir l (ti t)) m) (ob l (oir l (tj t)) n)) else 0) else 0
def rG (l r t : ℕ) := tr4 l (pir l r) (fun i j => pch l r (prs l i j) * tr3 l (rK l (pro l i j)) r) t
namespace OF
variable (F : OF l)
include F
lemma ne : l ≠ 1 := by have := F.lo; /-> this : 7 ≤ l -/ omega
lemma h10 : l < 10 := by have := F.hi; /-> this : l < 9 -/ omega
def d := (F.o.2.1 l F.hi).resolve_left (not_lt.2 F.lo)
lemma sa_eq (hb : p < sz l) : sa l p = lc (sz l) (sd l p) (gg l) := by
  funext x; simp only [sa, lc, sd, sum_mul]; rw [sum_comm]; refine sc fun m hm => ?_; /-> x : Space;  m : ℕ;  hm : m < sn l p  ⊢ sw l p m * gg l (si l p m) x = ∑ x_1 ∈ range (sz l), (if si l p m = x_1 then sw l p m else 0) * gg l x_1 x -/ simp [F.d.2.2.2.1 p hb m hm]
lemma so_eq (ht : t < 8) : so l t c = lc (sz l) (mv (nob l t) (fun i m => sd l (ob l t m) i) c) (gg l) := by
  rw [← lc_lc]; funext x; refine sc fun m hm => ?_; beta_reduce; /-> x : Space;  m : ℕ;  hm : m < nob l t  ⊢ c m * sa l (ob l t m) x = c m * lc (sz l) (sd l (ob l t m)) (gg l) x -/ rw [F.sa_eq (F.d.2.2.2.2.1 t ht m hm).1]
lemma ir (hp : p < MM) : oir l p < 8 := (F.d.2.2.1 p hp).1
lemma orb_eq (hp : p < MM) : orb l p = lc (sz l) (od l p) (gg l) := F.so_eq (F.ir hp)
lemma so_Rf (ht : t < 8) (hs : s < 8) (x) : so l t c (Rf s x) = chi t s * so l t c x := by
  rw [F.so_eq ht]; refine lc_Rf F.g F.h10 hs (fun i hi => ?_) x
  --> i : ℕ;  hi : i < sz l
  --> ⊢ mv (nob l t) (fun i m => sd l (ob l t m) i) c i = chi t s * mv (nob l t) (fun i m => sd l (ob l t m) i) c (pm l s i)
  simp only [mv, mul_sum]; refine sc fun m hm => ?_; rw [(F.d.2.2.2.2.1 t ht m hm).2 s hs i hi]; /-> m : ℕ;  hm : m < nob l t  ⊢ chi t s * sd l (ob l t m) (pm l s i) * c m = chi t s * (sd l (ob l t m) (pm l s i) * c m) -/ ring
lemma orb_Rf (hp : p < MM) (hs : s < 8) (x) : orb l p (Rf s x) = chi (oir l p) s * orb l p x := F.so_Rf (F.ir hp) hs x
lemma oG_eq (hp : p < MM) (hq : q < MM) : oG l p q = ip (orb0 l p) (orb0 l q) := by
  have a := F.ir hp; have b := F.ir hq
  --> a : oir l p < 8;  b : oir l q < 8
  unfold oG orb0; split_ifs with h
  --> h : 7 ≤ l ∧ oir l p = oir l q
  --> ⊢ ∑ i ∈ range (sz l), od0 l p i * oT l q i = ip (so l (oir l p) (oc0 l p)) (so l (oir l q) (oc0 l q))
  · rw [F.so_eq a, F.so_eq b, ip_ll (gg_ra F.ne) (gg_ra F.ne), bil_dt]; simp only [oT, oS, F.lo, if_true, pq_eq F.ne]; /-> ⊢ ∑ x ∈ range (sz l), od0 l p x * ∑ x_1 ∈ range (sz l), ip (gg l x) (gg l x_1) * od0 l q x_1 = dt (sz l) (mv (nob l (oir l p)) (fun i m => sd l (ob l (oir l p) m) i) (oc0 l p)) (mv (sz l) (fun i j => ip (gg l i) (gg l j)) (mv (nob l (oir l q)) (fun i m => sd l (ob l (oir l q) m) i) (oc0 l q))) -/ rfl
  --> h : ¬(7 ≤ l ∧ oir l p = oir l q)  ⊢ 0 = ip (so l (oir l p) (oc0 l p)) (so l (oir l q) (oc0 l q))
  · have n : oir l p ≠ oir l q := fun e => h ⟨F.lo, e⟩
    clear h; generalize oir l p = t at *; generalize oir l q = u at *
    --> t : ℕ;  a : t < 8;  u : ℕ;  b : u < 8;  n : t ≠ u  ⊢ 0 = ip (so l t (oc0 l p)) (so l u (oc0 l q))
    have k (s) (hs : s < 8) : ip (so l t (oc0 l p)) (so l u (oc0 l q)) = chi t s * chi u s * ip (so l t (oc0 l p)) (so l u (oc0 l q)) := by
      unfold ip; rw [← integral_const_mul, ← int_Rf s]; icong; rw [F.so_Rf a hs, F.so_Rf b hs]; /-> x : Space  ⊢ chi t s * so l t (oc0 l p) x * (chi u s * so l u (oc0 l q) x) = chi t s * chi u s * (so l t (oc0 l p) x * so l u (oc0 l q) x) -/ ring
    have k1 := k 1 (by simp); have k2 := k 2 (by simp); have k4 := k 4 (by simp)
    --> k1 : ip (so l t (oc0 l p)) (so l u (oc0 l q)) = chi t 1 * chi u 1 * ip (so l t (oc0 l p)) (so l u (oc0 l q))
    --> k2 : ip (so l t (oc0 l p)) (so l u (oc0 l q)) = chi t 2 * chi u 2 * ip (so l t (oc0 l p)) (so l u (oc0 l q))
    --> k4 : ip (so l t (oc0 l p)) (so l u (oc0 l q)) = chi t 4 * chi u 4 * ip (so l t (oc0 l p)) (so l u (oc0 l q))
    clear k; simp [chi, sgn, prod_range_succ] at k1 k2 k4
    --> k1 : … = if u % 2 = 0 then if t % 2 = 0 then … else -ip (so l t (oc0 l p)) (so l u (oc0 l q)) else -if t % 2 = 0 then ip (so l t (oc0 l p)) (so l u (oc0 l q)) else -ip (so l t (oc0 l p)) (so l u (oc0 l q))
    --> k2 : … = if u / 2 % 2 = 0 then if t / 2 % 2 = 0 then … else -ip (so l t (oc0 l p)) (so l u (oc0 l q)) else -if t / 2 % 2 = 0 then ip (so l t (oc0 l p)) (so l u (oc0 l q)) else -ip (so l t (oc0 l p)) (so l u (oc0 l q))
    --> k4 : … = if u / 4 % 2 = 0 then if t / 4 % 2 = 0 then … else -ip (so l t (oc0 l p)) (so l u (oc0 l q)) else -if t / 4 % 2 = 0 then ip (so l t (oc0 l p)) (so l u (oc0 l q)) else -ip (so l t (oc0 l p)) (so l u (oc0 l q))
    split_ifs at k1 k2 k4 <;> first | linarith | omega
lemma oX0 (p) : ∀ k, oir l k ≠ oir l p → oX l p k = 0 := by
  induction p using Nat.strong_induction_on with | _ p ih => ?_
  --> ih : ∀ m < p, ∀ (k : ℕ), oir l k ≠ oir l m → oX l m k = 0
  intro k h
  --> k : ℕ;  h : oir l k ≠ oir l p
  rw [oX, if_neg (not_lt.2 F.lo), if_neg (by rintro rfl; exact h rfl), sum_eq_zero]; /-> ⊢ (↑0 - 0) / √(oG l p p - ∑ q ∈ range p, (∑ m ∈ range MM, oX l q m * oG l m p) ^ 2) = 0 -/ simp
  --> ⊢ ∀ x ∈ range p, (∑ m ∈ range MM, oX l x m * oG l m p) * oX l x k = 0
  intro q hq; rw [mem_range] at hq
  --> q : ℕ;  hq : q < p  ⊢ (∑ m ∈ range MM, oX l q m * oG l m p) * oX l q k = 0
  by_cases e : oir l q = oir l p
  --> e : oir l q = oir l p
  · rw [ih q hq k (by omega), mul_zero]
  --> e : ¬oir l q = oir l p
  · rw [sum_eq_zero, zero_mul]; intro m _
    --> m : ℕ;  a✝ : m ∈ range MM  ⊢ oX l q m * oG l m p = 0
    by_cases f : oir l m = oir l p
    --> f : oir l m = oir l p
    · rw [ih q hq m (by omega), zero_mul]
    --> f : ¬oir l m = oir l p
    · simp [oG, f]
lemma orb_X (p) : orb l p = lc MM (oX l p) (orb0 l) := by
  refine (lc_lc (n := MM) (x := oX l p) (A := oc0 l)).symm.trans ?_
  --> ⊢ (lc MM (oX l p) fun i => lc (nob l (oir l p)) (oc0 l i) fun m => sa l (ob l (oir l p) m)) = lc MM (oX l p) (orb0 l)
  funext x; refine sc fun k _ => ?_
  --> x : Space;  k : ℕ;  x✝ : k < MM  ⊢ oX l p k * (fun i => …) k x = oX l p k * orb0 l k x
  by_cases h : oir l k = oir l p
  --> h : oir l k = oir l p
  · simp only [orb0, so, h]
  --> h : ¬oir l k = oir l p
  · simp [F.oX0 p k h]
lemma on : ∀ p < MM, ∀ q < MM, ip (orb l p) (orb l q) = if p = q then 1 else 0 := by
  have r (p) := (orb_tr F.ne p).rapid
  --> r : ∀ (p : ℕ), Rapid (orb l p)
  have r0 (p) : Rapid (orb0 l p) := (so_tr F.ne _ _).rapid
  suffices ∀ n ≤ MM, ∀ p < n, ∀ q < n, ip (orb l p) (orb l q) = if p = q then 1 else 0 from this _ le_rfl
  --> ⊢ ∀ n ≤ MM, ∀ p < n, ∀ q < n, ip (orb l p) (orb l q) = if p = q then 1 else 0
  intro n; induction n with
  --> ⊢ 0 ≤ MM → ∀ p < 0, ∀ q < 0, ip (orb l p) (orb l q) = if p = q then 1 else 0
  | zero => simp
  | succ n ih =>
    --> n : ℕ;  ih : n ≤ MM → ∀ p < n, ∀ q < n, ip (orb l p) (orb l q) = if p = q then 1 else 0
    --> ⊢ n + 1 ≤ MM → ∀ p < n + 1, ∀ q < n + 1, ip (orb l p) (orb l q) = if p = q then 1 else 0
    intro hn; have ih := ih (by omega)
    --> hn : n + 1 ≤ MM;  ih : ∀ p < n, ∀ q < n, ip (orb l p) (orb l q) = if p = q then 1 else 0
    have o (q) : ∑ m ∈ range MM, oX l q m * oG l m n = ip (orb l q) (orb0 l n) := by
      rw [F.orb_X, ip_lc r0 (r0 _)]; /-> ⊢ ∑ m ∈ range MM, oX l q m * oG l m n = ∑ i ∈ range MM, oX l q i * ip (orb0 l i) (orb0 l n) -/ exact sc fun m hm => by rw [F.oG_eq hm hn]
    have P := (F.d.2.2.1 n hn).2
    --> P : 0 < oG l n n - ∑ q ∈ range n, (∑ m ∈ range MM, oX l q m * oG l m n) ^ 2
    have e (u : Fn) (hu : Rapid u) : ip (orb l n) u = (ip (orb0 l n) u - ∑ q ∈ range n, ip (orb l q) (orb0 l n) * ip (orb l q) u) / √(oG l n n - ∑ q ∈ range n, ip (orb l q) (orb0 l n)^2) := by
      have z (q) : ip (orb l q) u = ∑ k ∈ range MM, oX l q k * ip (orb0 l k) u := by rw [F.orb_X, ip_lc r0 hu]
      simp only [z]; conv_lhs => enter [2,k]; rw [oX, if_neg (not_lt.2 F.lo)]
      --> ⊢ ∑ k ∈ range MM, (↑(if k = n then 1 else 0) - ∑ q ∈ range n, (∑ m ∈ range MM, oX l q m * oG l m n) * oX l q k) / √(oG l n n - ∑ q ∈ range n, (∑ m ∈ range MM, oX l q m * oG l m n) ^ 2) * ip (orb0 l k) u = (ip (orb0 l n) u - ∑ x ∈ range n, ip (orb l x) (orb0 l n) * ∑ k ∈ range MM, oX l x k * ip (orb0 l k) u) / …
      simp only [o, div_mul_eq_mul_div, ← sum_div, sub_mul, sum_sub_distrib]; congr 2
      --> ⊢ ∑ x ∈ range MM, ↑(if x = n then 1 else 0) * ip (orb0 l x) u = ip (orb0 l n) u
      · simp [show n < MM from hn]
      --> ⊢ ∑ x ∈ range MM, (∑ x_1 ∈ range n, ip (orb l x_1) (orb0 l n) * oX l x_1 x) * ip (orb0 l x) u = …
      · simp only [sum_mul, mul_sum]; rw [sum_comm]; /-> ⊢ ∑ y ∈ range n, ∑ x ∈ range MM, ip (orb l y) (orb0 l n) * oX l y x * ip (orb0 l x) u = ∑ x ∈ range n, ∑ i ∈ range MM, ip (orb l x) (orb0 l n) * (oX l x i * ip (orb0 l i) u) -/ sring
    simp only [o] at P
    --> P : 0 < oG l n n - ∑ x ∈ range n, ip (orb l x) (orb0 l n) ^ 2
    have a (q) (hq : q < n) : ip (orb l n) (orb l q) = 0 := by
      rw [e _ (r q), sc fun k hk => by rw [ih k hk q hq]]; /-> ⊢ (ip (orb0 l n) (orb l q) - ∑ i ∈ range n, ip (orb l i) (orb0 l n) * if i = q then 1 else 0) / √(oG l n n - ∑ q ∈ range n, ip (orb l q) (orb0 l n) ^ 2) = 0 -/ simp [hq, ip_comm (orb0 l n)]
    have b : ip (orb l n) (orb l n) = 1 := by
      rw [e _ (r n), sc (g := fun _ => 0) fun k hk => by rw [ip_comm _ (orb l n), a k hk, mul_zero], ip_comm, e _ (r0 n), ← F.oG_eq hn hn]
      --> ⊢ ((oG l n n - ∑ q ∈ range n, ip (orb l q) (orb0 l n) * ip (orb l q) (orb0 l n)) / √(oG l n n - ∑ q ∈ range n, ip (orb l q) (orb0 l n) ^ 2) - ∑ i ∈ range n, 0) / √(oG l n n - ∑ q ∈ range n, ip (orb l q) (orb0 l n) ^ 2) = 1
      simp only [sum_const_zero, sub_zero, div_div, ← sq, sq_sqrt P.le, div_self P.ne']
    intro p hp q hq; have := ip_comm (orb l p) (orb l q); clear e o P; /-> p : ℕ;  hp : p < n + 1;  q : ℕ;  hq : q < n + 1;  this : ip (orb l p) (orb l q) = ip (orb l q) (orb l p)  ⊢ ip (orb l p) (orb l q) = if p = q then 1 else 0 -/ grind
lemma trs {f : Mx} (hf : ∀ i j, f i j = f j i) (hi : i < 256) (hj : j < 256) : f (ti (tri i j)) (tj (tri i j)) = f i j := by
  rcases F.o.1 i hi j hj with h | h <;> rw [h.1, h.2]; /-> h : ti (tri i j) = j ∧ tj (tri i j) = i  ⊢ f j i = f i j -/ exact hf _ _
lemma trl {n} (hn : n ≤ 256) (hi : i < n) (hj : j < n) : ti (tri i j) < n ∧ tj (tri i j) < n := by
  have := F.o.1 i (by omega) j (by omega); /-> this : ti (tri i j) = i ∧ tj (tri i j) = j ∨ ti (tri i j) = j ∧ tj (tri i j) = i -/ omega
lemma tr3_eq {K : Mx} {u : Fn} (hu : Rapid u) (h : ∀ i < sz l, ∀ j < sz l, K i j = IK (KK l) u fun x => gg l i x * gg l j x) (hp : p < MM) (hq : q < MM) :
    tr3 l K (tri p q) = IK (KK l) u fun x => orb l p x * orb l q x := by
  have B {f g : ℕ → Fn} (hf : ∀ i, Rapid (f i)) (hg : ∀ i, Rapid (g i)) (n m x y) : IK (KK l) u (fun z => lc n x f z * lc m y g z) = ∑ i ∈ range n, x i * ∑ j ∈ range m, y j * IK (KK l) u fun z => f i z * g j z := by
    rw [lc_mul, IK_r (KK_w l) (fun i => (hf i).mul_slow (lc_rapid hg).slow) hu]; refine sc fun i _ => ?_
    --> i : ℕ;  x✝ : i < n  ⊢ (x i * IK (KK l) u fun x => f i x * lc m y g x) = …
    rw [mul_lc, IK_r (KK_w l) (fun j => by fp) hu]
  have g := gg_ra F.ne; have s (b) : Rapid (sa l b) := lc_rapid fun _ => g _
  --> g : ∀ (i : ℕ), Rapid (gg l i)
  have ⟨z1, z2, _, z3, z4, _⟩ := F.d
  --> z1 : sz l ≤ 256;  z2 : MM ≤ 256
  --> left✝ : ∀ p < MM, oir l p < 8 ∧ 0 < oG l p p - ∑ q ∈ range p, (∑ m ∈ range MM, oX l q m * oG l m p) ^ 2
  --> z3 : ∀ b < sz l, ∀ m < sn l b, si l b m < sz l
  --> z4 : ∀ t < 8, ∀ m < nob l t, ob l t m < sz l ∧ ∀ s < 8, ∀ i < sz l, sd l (ob l t m) i = chi t s * sd l (ob l t m) (pm l s i)
  --> right✝ : (∀ r < npr l, pri l r < sz l ∧ prj l r < sz l) ∧ (∀ i < sz l, ∀ j < sz l, prs l i j < 8 ∧ pro l i j < npr l ∧ pro l i j = pro l j i ∧ (pri l (pro l i j) = pm l (prs l i j) i ∧ prj l (pro l i j) = pm l (prs l i j) j ∨ pri l (pro l i j) = pm l (prs l i j) j ∧ prj l (pro l i j) = pm l (prs l i j) i)) ∧ ∀ r < npr l, ∀ s < 8, pro l (pm l s (pri l r)) (pm l s (prj l r)) = r
  rw [← F.trs (f := fun p q => IK (KK l) u fun x => orb l p x * orb l q x) (by simp [mul_comm]) (i := p) (j := q) (by omega) (by omega)]
  --> ⊢ tr3 l K (tri p q) = IK (KK l) u fun x => orb l (ti (tri p q)) x * orb l (tj (tri p q)) x
  obtain ⟨a, b⟩ := F.trl z2 hp hq
  --> a : ti (tri p q) < MM;  b : tj (tri p q) < MM
  unfold orb so tr3; rw [B (fun _ => s _) fun _ => s _]
  refine sc fun m hm => congrArg _ (sc fun n hn => congrArg _ ?_)
  --> m : ℕ;  hm : m < nob l (oir l (ti (tri p q)));  n : ℕ;  hn : n < nob l (oir l (tj (tri p q)))
  --> ⊢ (fun u => ∑ m ∈ range (sn l (ti u)), (∑ n ∈ range (sn l (tj u)), sw l (tj u) n * K (si l (ti u) m) (si l (tj u) n)) * sw l (ti u) m) (tri (ob l (oir l (ti (tri p q))) m) (ob l (oir l (tj (tri p q))) n)) = IK (KK l) u fun z => sa l (ob l (oir l (ti (tri p q))) m) z * sa l (ob l (oir l (tj (tri p q))) n) z
  have a := (z4 _ (F.ir a) m hm).1; have b := (z4 _ (F.ir b) n hn).1
  --> a : ob l (oir l (ti (tri p q))) m < sz l;  b : ob l (oir l (tj (tri p q))) n < sz l
  rw [← F.trs (f := fun p q => IK (KK l) u fun x => sa l p x * sa l q x) (by simp [mul_comm]) (a.trans_le z1) (b.trans_le z1)]
  --> ⊢ … = IK (KK l) u fun x => sa l (ti (tri (ob l (oir l (ti (tri p q))) m) (ob l (oir l (tj (tri p q))) n))) x * sa l (tj (tri (ob l (oir l (ti (tri p q))) m) (ob l (oir l (tj (tri p q))) n))) x
  obtain ⟨a, b⟩ := F.trl z1 a b
  --> a : ti (tri (ob l (oir l (ti (tri p q))) m) (ob l (oir l (tj (tri p q))) n)) < sz l
  --> b : tj (tri (ob l (oir l (ti (tri p q))) m) (ob l (oir l (tj (tri p q))) n)) < sz l
  unfold sa; rw [B (fun _ => g _) fun _ => g _]
  refine sc fun m hm => ?_; rw [mul_comm]; /-> hm✝ : m✝ < nob l (oir l (ti (tri p q)));  a✝ : ob l (oir l (ti (tri p q))) m✝ < sz l;  a : ti (tri (ob l (oir l (ti (tri p q))) m✝) (ob l (oir l (tj (tri p q))) n)) < sz l;  b : tj (tri (ob l (oir l (ti (tri p q))) m✝) (ob l (oir l (tj (tri p q))) n)) < sz l;  hm : m < sn l (ti (tri (ob l (oir l (ti (tri p q))) m✝) (ob l (oir l (tj (tri p q))) n)))  ⊢ (long) -/ exact congrArg _ (sc fun n hn => congrArg _ (h _ (z3 _ a m hm) _ (z3 _ b n hn)))
lemma rF_eq (hp : p < MM) (hq : q < MM) (hr : r < MM) (hs : s < MM) : rF l (tri p q) (tri r s) = IK (KK l) (fun x => orb l p x * orb l q x) fun x => orb l r x * orb l s x := by
  have g := gg_ra F.ne; have o := orb_tr F.ne
  --> g : ∀ (i : ℕ), Rapid (gg l i);  o : ∀ (p : ℕ), Trial (orb l p)
  have ⟨z1, z2, _, _, _, z3, z4, z5⟩ := F.d
  --> z1 : sz l ≤ 256;  z2 : MM ≤ 256
  --> left✝² : ∀ p < MM, oir l p < 8 ∧ 0 < oG l p p - ∑ q ∈ range p, (∑ m ∈ range MM, oX l q m * oG l m p) ^ 2
  --> left✝¹ : ∀ b < sz l, ∀ m < sn l b, si l b m < sz l
  --> left✝ : ∀ t < 8, ∀ m < nob l t, ob l t m < sz l ∧ ∀ s < 8, ∀ i < sz l, sd l (ob l t m) i = chi t s * sd l (ob l t m) (pm l s i)
  --> z3 : ∀ r < npr l, pri l r < sz l ∧ prj l r < sz l
  --> z4 : ∀ i < sz l, ∀ j < sz l, prs l i j < 8 ∧ pro l i j < npr l ∧ pro l i j = pro l j i ∧ (pri l (pro l i j) = pm l (prs l i j) i ∧ prj l (pro l i j) = pm l (prs l i j) j ∨ pri l (pro l i j) = pm l (prs l i j) j ∧ prj l (pro l i j) = pm l (prs l i j) i)
  --> z5 : ∀ r < npr l, ∀ s < 8, pro l (pm l s (pri l r)) (pm l s (prj l r)) = r
  have J (r i j) (hi : i < sz l) (hj : j < sz l) (h : pro l i j ≤ r) : rJ l r (tri i j) = IK (KK l) (fun x => gg l (pri l r) x * gg l (prj l r) x) fun x => gg l i x * gg l j x := by
    unfold rJ; rcases F.o.1 i (by omega) j (by omega) with e | e <;> rw [e.1, e.2]
    --> e : ti (tri i j) = i ∧ tj (tri i j) = j
    --> ⊢ (if pro l i j ≤ r then i4 l l (pri l r) l (prj l r) l i l j else 0) = …
    · rw [if_pos h, i4_eq F.ne F.ne]
    --> e : ti (tri i j) = j ∧ tj (tri i j) = i
    --> ⊢ (if pro l j i ≤ r then i4 l l (pri l r) l (prj l r) l j l i else 0) = …
    · rw [← (z4 i hi j hj).2.2.1, if_pos h, i4_eq F.ne F.ne]; /-> ⊢ (IK (KK l) … fun x => gg l j x * gg l i x) = IK (KK l) (fun x => gg l (pri l r) x * gg l (prj l r) x) fun x => gg l i x * gg l j x -/ simp only [mul_comm]
  have R (i j) (hi : i < sz l) (hj : j < sz l) (x) : gg l (pri l (pro l i j)) x * gg l (prj l (pro l i j)) x = gg l i (Rf (prs l i j) x) * gg l j (Rf (prs l i j) x) := by
    obtain ⟨a, _, _, e | e⟩ := z4 i hi j hj <;> rw [e.1, e.2, gg_pm F.g F.h10 a hi, gg_pm F.g F.h10 a hj]; /-> a : prs l i j < 8;  left✝¹ : pro l i j < npr l;  left✝ : pro l i j = pro l j i;  e : pri l (pro l i j) = pm l (prs l i j) j ∧ prj l (pro l i j) = pm l (prs l i j) i  ⊢ gg l j (Rf (prs l i j) x) * gg l i (Rf (prs l i j) x) = gg l i (Rf (prs l i j) x) * gg l j (Rf (prs l i j) x) -/ ring
  have K (r) (hr : r < npr l) (i) (hi : i < sz l) (j) (hj : j < sz l) : rK l r i j = IK (KK l) (fun x => gg l (pri l r) x * gg l (prj l r) x) fun x => gg l i x * gg l j x := by
    unfold rK; split_ifs with h; /-> h : pro l i j ≤ r  ⊢ rJ l r (tri i j) = IK (KK l) (fun x => gg l (pri l r) x * gg l (prj l r) x) fun x => gg l i x * gg l j x -/ exact J r i j hi hj h
    --> h : ¬pro l i j ≤ r
    --> ⊢ rJ l (pro l i j) (tri (pm l (prs l i j) (pri l r)) (pm l (prs l i j) (prj l r))) = …
    have a := (z4 i hi j hj).1; have b := z3 r hr
    --> a : prs l i j < 8;  b : pri l r < sz l ∧ prj l r < sz l
    rw [J _ _ _ (F.g.1 l F.h10 _ a _ b.1).1 (F.g.1 l F.h10 _ a _ b.2).1 (by rw [z5 r hr _ a]; omega), IKc l (by fp) (by fp), ← IK_Rf (prs l i j)]
    --> ⊢ (IK (KK l) (fun x => gg l (pm l (prs l i j) (pri l r)) (Rf (prs l i j) x) * gg l (pm l (prs l i j) (prj l r)) (Rf (prs l i j) x)) fun x => gg l (pri l (pro l i j)) (Rf (prs l i j) x) * gg l (prj l (pro l i j)) (Rf (prs l i j) x)) = …
    simp only [R i j hi hj, gg_pm F.g F.h10 a b.1, gg_pm F.g F.h10 a b.2, Rf_Rf]
  have o := fun p => (o p).rapid
  --> o : ∀ (p : ℕ), Rapid (orb l p)
  refine F.tr3_eq ((o p).mul_slow (o q).slow) (fun i hi j hj => ?_) hr hs
  --> i : ℕ;  hi : i < sz l;  j : ℕ;  hj : j < sz l
  --> ⊢ pch l (tri p q) (prs l i j) * tr3 l (rK l (pro l i j)) (tri p q) = IK (KK l) (fun x => orb l p x * orb l q x) fun x => gg l i x * gg l j x
  have a := z4 i hi j hj
  --> a : prs l i j < 8 ∧ pro l i j < npr l ∧ pro l i j = pro l j i ∧ (pri l (pro l i j) = pm l (prs l i j) i ∧ prj l (pro l i j) = pm l (prs l i j) j ∨ pri l (pro l i j) = pm l (prs l i j) j ∧ prj l (pro l i j) = pm l (prs l i j) i)
  rw [F.tr3_eq (by fp) (K _ a.2.1) hp hq, IKc l (by fp) ((o p).mul_slow (o q).slow), pch, F.trs (f := fun p q => chi (oir l p) (prs l i j) * chi (oir l q) (prs l i j)) (fun _ _ => mul_comm _ _) (by omega) (by omega), ← mul_one (chi _ _ * _), ← IK_cc]
  --> ⊢ (IK (KK l) (fun x => chi (oir l p) (prs l i j) * chi (oir l q) (prs l i j) * (orb l p x * orb l q x)) fun x => 1 * (gg l (pri l (pro l i j)) x * gg l (prj l (pro l i j)) x)) = …
  symm; rw [← IK_Rf (prs l i j)]; simp only [R i j hi hj, F.orb_Rf hp a.1, F.orb_Rf hq a.1]; /-> ⊢ (IK (KK l) (fun x => chi (oir l p) (prs l i j) * orb l p x * (chi (oir l q) (prs l i j) * orb l q x)) fun x => gg l i (Rf (prs l i j) x) * gg l j (Rf (prs l i j) x)) = IK (KK l) … fun x => 1 * (gg l i (Rf (prs l i j) x) * gg l j (Rf (prs l i j) x)) -/ congr 1 <;> funext x <;> ring
lemma rG_eq (hp : p < MM) (hq : q < MM) (hr : r < MM) (hs : s < MM) : rG l (tri p q) (tri r s) = IK (KK l) (fun x => orb l p x * orb l q x) fun x => orb l r x * orb l s x := by
  obtain ⟨X, S⟩ := F.o.2.2.1; have ⟨z1, z2, _, _, z4, _⟩ := F.d
  --> X : ∀ a < 8, ∀ b < 8, xor8 a b < 8 ∧ xor8 a b = xor8 b a ∧ ∀ s < 8, chi (xor8 a b) s = chi a s * chi b s
  --> S : ∀ l < 9, ∀ t < 8, ∀ m < nob l t, sir l (ob l t m) = t;  z1 : sz l ≤ 256;  z2 : MM ≤ 256
  --> left✝¹ : ∀ p < MM, oir l p < 8 ∧ 0 < oG l p p - ∑ q ∈ range p, (∑ m ∈ range MM, oX l q m * oG l m p) ^ 2
  --> left✝ : ∀ b < sz l, ∀ m < sn l b, si l b m < sz l
  --> z4 : ∀ t < 8, ∀ m < nob l t, ob l t m < sz l ∧ ∀ s < 8, ∀ i < sz l, sd l (ob l t m) i = chi t s * sd l (ob l t m) (pm l s i)
  --> right✝ : (∀ r < npr l, pri l r < sz l ∧ prj l r < sz l) ∧ (∀ i < sz l, ∀ j < sz l, prs l i j < 8 ∧ pro l i j < npr l ∧ pro l i j = pro l j i ∧ (pri l (pro l i j) = pm l (prs l i j) i ∧ prj l (pro l i j) = pm l (prs l i j) j ∨ pri l (pro l i j) = pm l (prs l i j) j ∧ prj l (pro l i j) = pm l (prs l i j) i)) ∧ ∀ r < npr l, ∀ s < 8, pro l (pm l s (pri l r)) (pm l s (prj l r)) = r
  unfold rG tr4; by_cases h : pir l (tri r s) = pir l (tri p q)
  --> h : pir l (tri r s) = pir l (tri p q)  ⊢ (long)
  · rw [if_pos h, ← F.rF_eq hp hq hr hs, ← h, rF, tr3]
    obtain ⟨a, b⟩ := F.trl z2 hr hs; have a := F.ir a; have b := F.ir b
    --> a✝ : ti (tri r s) < MM;  b✝ : tj (tri r s) < MM;  a : oir l (ti (tri r s)) < 8
    --> b : oir l (tj (tri r s)) < 8  ⊢ (long)
    refine sc fun m hm => congrArg _ ?_
    --> m : ℕ;  hm : m < nob l (oir l (ti (tri r s)))  ⊢ (long)
    rw [S l F.hi _ a m hm]; refine (if_pos rfl).trans (sc fun n hn => congrArg _ (if_pos ?_))
    --> n : ℕ;  hn : n < nob l (oir l (tj (tri r s)))
    --> ⊢ xor8 (sir l (ti (tri (ob l (oir l (ti (tri r s))) m) (ob l (oir l (tj (tri r s))) n)))) (sir l (tj (tri (ob l (oir l (ti (tri r s))) m) (ob l (oir l (tj (tri r s))) n)))) = pir l (tri r s)
    rcases F.o.1 _ ((z4 _ a m hm).1.trans_le z1) _ ((z4 _ b n hn).1.trans_le z1) with e | e <;> rw [e.1, e.2, S l F.hi _ a m hm, S l F.hi _ b n hn]
    --> e : ti (tri (ob l (oir l (ti (tri r s))) m) (ob l (oir l (tj (tri r s))) n)) = ob l (oir l (ti (tri r s))) m ∧ tj (tri (ob l (oir l (ti (tri r s))) m) (ob l (oir l (tj (tri r s))) n)) = ob l (oir l (tj (tri r s))) n
    --> ⊢ xor8 (oir l (ti (tri r s))) (oir l (tj (tri r s))) = pir l (tri r s)
    · rfl
    --> e : ti (tri (ob l (oir l (ti (tri r s))) m) (ob l (oir l (tj (tri r s))) n)) = ob l (oir l (tj (tri r s))) n ∧ tj (tri (ob l (oir l (ti (tri r s))) m) (ob l (oir l (tj (tri r s))) n)) = ob l (oir l (ti (tri r s))) m
    --> ⊢ xor8 (oir l (tj (tri r s))) (oir l (ti (tri r s))) = pir l (tri r s)
    · exact (X _ b _ a).2.1
  --> h : ¬pir l (tri r s) = pir l (tri p q)  ⊢ (long)
  have R {p q} (hp : p < MM) (hq : q < MM) : pir l (tri p q) < 8 ∧ ∀ s < 8, ∀ x, orb l p (Rf s x) * orb l q (Rf s x) = chi (pir l (tri p q)) s * (orb l p x * orb l q x) := by
    have x := X _ (F.ir hp) _ (F.ir hq)
    --> x : xor8 (oir l p) (oir l q) < 8 ∧ xor8 (oir l p) (oir l q) = xor8 (oir l q) (oir l p) ∧ ∀ s < 8, chi (xor8 (oir l p) (oir l q)) s = chi (oir l p) s * chi (oir l q) s
    have : pir l (tri p q) = xor8 (oir l p) (oir l q) := by
      unfold pir; rcases F.o.1 p (by omega) q (by omega) with e | e <;> rw [e.1, e.2]; /-> e : ti (tri p q) = q ∧ tj (tri p q) = p  ⊢ xor8 (oir l q) (oir l p) = xor8 (oir l p) (oir l q) -/ exact x.2.1.symm
    rw [this]; /-> ⊢ xor8 (oir l p) (oir l q) < 8 ∧ ∀ s < 8, ∀ (x : Space), orb l p (Rf s x) * orb l q (Rf s x) = chi (xor8 (oir l p) (oir l q)) s * (orb l p x * orb l q x) -/ exact ⟨x.1, fun s hs y => by rw [F.orb_Rf hp hs, F.orb_Rf hq hs, x.2.2 s hs]; /-> hs✝ : s✝ < MM;  h : ¬pir l (tri r s✝) = pir l (tri p✝ q✝);  hs : s < 8;  y : Space  ⊢ chi (oir l p) s * orb l p y * (chi (oir l q) s * orb l q y) = chi (oir l p) s * chi (oir l q) s * (orb l p y * orb l q y) -/ ring⟩
  obtain ⟨a, A⟩ := R hp hq; obtain ⟨b, B⟩ := R hr hs
  --> a : pir l (tri p q) < 8
  --> A : ∀ s < 8, ∀ (x : Space), orb l p (Rf s x) * orb l q (Rf s x) = chi (pir l (tri p q)) s * (orb l p x * orb l q x)
  --> b : pir l (tri r s) < 8
  --> B : ∀ s_1 < 8, ∀ (x : Space), orb l r (Rf s_1 x) * orb l s (Rf s_1 x) = chi (pir l (tri r s)) s_1 * (orb l r x * orb l s x)
  --> ⊢ (long)
  rw [if_neg h]; generalize pir l (tri p q) = t at a A h; generalize pir l (tri r s) = u at b B h
  --> t : ℕ;  a : t < 8
  --> A : ∀ s < 8, ∀ (x : Space), orb l p (Rf s x) * orb l q (Rf s x) = chi t s * (orb l p x * orb l q x)
  --> u : ℕ;  b : u < 8
  --> B : ∀ s_1 < 8, ∀ (x : Space), orb l r (Rf s_1 x) * orb l s (Rf s_1 x) = chi u s_1 * (orb l r x * orb l s x)
  --> h : ¬u = t  ⊢ 0 = IK (KK l) (fun x => orb l p x * orb l q x) fun x => orb l r x * orb l s x
  have k (w) (hw : w < 8) : chi t w * chi u w * IK (KK l) (fun x => orb l p x * orb l q x) (fun x => orb l r x * orb l s x) = IK (KK l) (fun x => orb l p x * orb l q x) fun x => orb l r x * orb l s x := by
    rw [← IK_cc]; symm; rw [← IK_Rf w]; /-> ⊢ (IK (KK l) (fun x => orb l p (Rf w x) * orb l q (Rf w x)) fun x => orb l r (Rf w x) * orb l s (Rf w x)) = IK (KK l) (fun x => chi t w * (orb l p x * orb l q x)) fun x => chi u w * (orb l r x * orb l s x) -/ simp only [A w hw, B w hw]
  have k1 := k 1 (by simp); have k2 := k 2 (by simp); have k4 := k 4 (by simp)
  --> k1 : (chi t 1 * chi u 1 * IK (KK l) (fun x => orb l p x * orb l q x) fun x => orb l r x * orb l s x) = IK (KK l) (fun x => orb l p x * orb l q x) fun x => orb l r x * orb l s x
  --> k2 : (chi t 2 * chi u 2 * IK (KK l) (fun x => orb l p x * orb l q x) fun x => orb l r x * orb l s x) = IK (KK l) (fun x => orb l p x * orb l q x) fun x => orb l r x * orb l s x
  --> k4 : (chi t 4 * chi u 4 * IK (KK l) (fun x => orb l p x * orb l q x) fun x => orb l r x * orb l s x) = IK (KK l) (fun x => orb l p x * orb l q x) fun x => orb l r x * orb l s x
  clear k R A B; simp [chi, sgn, prod_range_succ] at k1 k2 k4
  --> k1 : (if u % 2 = 0 then if t % 2 = 0 then … else -… else -if t % 2 = 0 then IK (KK l) (fun x => orb l p x * orb l q x) fun x => orb l r x * orb l s x else -IK (KK l) (fun x => orb l p x * orb l q x) fun x => orb l r x * orb l s x) = IK (KK l) (fun x => orb l p x * orb l q x) fun x => orb l r x * orb l s x
  --> k2 : (if u / 2 % 2 = 0 then if t / 2 % 2 = 0 then … else -… else -if t / 2 % 2 = 0 then IK (KK l) (fun x => orb l p x * orb l q x) fun x => orb l r x * orb l s x else -IK (KK l) (fun x => orb l p x * orb l q x) fun x => orb l r x * orb l s x) = IK (KK l) (fun x => orb l p x * orb l q x) fun x => orb l r x * orb l s x
  --> k4 : (if u / 4 % 2 = 0 then if t / 4 % 2 = 0 then … else -… else -if t / 4 % 2 = 0 then IK (KK l) (fun x => orb l p x * orb l q x) fun x => orb l r x * orb l s x else -IK (KK l) (fun x => orb l p x * orb l q x) fun x => orb l r x * orb l s x) = IK (KK l) (fun x => orb l p x * orb l q x) fun x => orb l r x * orb l s x
  split_ifs at k1 k2 k4 <;> first | linarith | omega
end OF
end BH
end
end

-- Module Pot
def Pot.Facts : Prop :=
  (((0 : ℕ) < (Numerics.«nmesh» (3 : ℕ))) ∧ (((Numerics.«mesh» (3 : ℕ) (0 : ℕ)) = (0 : ℝ)) ∧ (((Numerics.«mesh» (3 : ℕ) (Numerics.«nmesh» (3 : ℕ))) = (0 : ℝ)) ∧ (∀ «n» : ℕ, «n» < (3 : ℕ) → (((0 : ℝ) < (Numerics.«npar» «n» (1 : ℕ))) ∧ (∀ «i» : ℕ, «i» < (Numerics.«nmesh» (3 : … (the rest restates the numerics in Lean)
section
noncomputable section
set_option maxHeartbeats 300000
namespace BH
open QM Finset Real Numerics
def nX (n : ℕ) : Space := .toLp 2 fun k => nucD n k / 1000
def Vn : Fn := fun x => -∑ n ∈ range 3, nucZ n / ‖x - nX n‖
def Ut : Fn := fun x => Vn x + par 1 * rg 11 ‖x‖ - wzero / 2
lemma nX0 : nX 0 = 0 := by ext k; /-> k : Fin 3  ⊢ (nX 0).ofLp k = WithLp.ofLp 0 k -/ simp [nX, nucD]
lemma Vn_eq (x) : -(nuclei.map fun n => n.1 / ‖x - n.2‖).sum = Vn x := by
  have : nuclei = [(4, nX 0), (1, nX 1), (1, nX 2)] := by
    simp [nuclei]; /-> ⊢ !₂[0, 0, 0] = nX 0 ∧ !₂[0, 2.507, 0] = nX 1 ∧ !₂[0, -2.507, 0] = nX 2 -/ refine ⟨?_, ?_, ?_⟩ <;> ext k <;> fin_cases k <;> simp [nX, nucD] <;> norm_num
  simp [this, Vn, sum_range_succ, nucZ]; /-> ⊢ -‖x - nX 2‖⁻¹ + -‖x - nX 1‖⁻¹ + -(4 / ‖x - nX 0‖) = -‖x - nX 2‖⁻¹ + (-‖x - nX 1‖⁻¹ + -(4 / ‖x - nX 0‖)) -/ ring
@[fun_prop] lemma Vn_w : Weight Vn := by unfold Vn; /-> ⊢ Weight fun x => -∑ n ∈ range 3, nucZ n / ‖x - nX n‖ -/ fp
@[fun_prop] lemma Ut_w : Weight Ut := (Vn_w.add ((rg_sl 11).weight.const_mul _)).sub (by fp)
def EE (x : ℝ) := exp (-x/50)
lemma EE_pos (x) : 0 < EE x := exp_pos _
lemma EE_le {x} (h : 0 ≤ x) : EE x ≤ 1 := exp_le_one_iff.2 (by linarith)
lemma GPs (F : Pot.Facts) (x : Space) : GP 2 x = 1-(1-EE (‖x‖^2)^2)^3 ∧ GP 3 x = EE (‖x‖^2) ∧ GP 4 x = 1-(1-EE (‖x‖^2))^3 := by
  obtain ⟨h, k⟩ := F.2.2.1
  --> h : ∀ l < 3, ∀ i < 3, ∀ k < 3, dx (l + 2) i k = 0
  --> k : sz 2 = 3 ∧ sz 3 = 1 ∧ sz 4 = 3 ∧ da 2 0 = 2 ∧ da 2 1 = 4 ∧ da 2 2 = 6 ∧ da 3 0 = 1 ∧ da 4 0 = 1 ∧ da 4 1 = 2 ∧ da 4 2 = 3 ∧ gc 2 0 = 3 ∧ gc 2 1 = -3 ∧ gc 2 2 = 1 ∧ gc 3 0 = 1 ∧ gc 4 0 = 3 ∧ gc 4 1 = -3 ∧ gc 4 2 = 1
  have X (l i) (hl : l < 3) (hi : i < 3) : gX (l+2) i = 0 := by ext k; /-> k : Fin 3  ⊢ (gX (l + 2) i).ofLp k = WithLp.ofLp 0 k -/ simp [gX, gx, h l hl i hi k k.2]
  have g (l i n : ℕ) (hl : l < 3) (hi : i < 3) (hn : 1 ≤ n) (h : da (l+2) i = n) : gg (l+2) i x = gc (l+2) i * EE (‖x‖^2)^n := by
    have : (1:ℝ) ≤ n := mod_cast hn
    rw [gg, X l i hl hi, ga, if_neg (by omega), h, max_eq_left (by linarith), EE, ← exp_nat_mul, sub_zero]; congr 2; /-> ⊢ -(↑n / 50) * ‖x‖ ^ 2 = ↑n * (-‖x‖ ^ 2 / 50) -/ ring
  simp only [GP, lc, k, sum_range_succ, sum_range_zero]
  --> ⊢ 0 + 1 * gg 2 0 x + 1 * gg 2 1 x + 1 * gg 2 2 x = 1 - (1 - EE (‖x‖ ^ 2) ^ 2) ^ 3 ∧ 0 + 1 * gg 3 0 x = EE (‖x‖ ^ 2) ∧ 0 + 1 * gg 4 0 x + 1 * gg 4 1 x + 1 * gg 4 2 x = 1 - (1 - EE (‖x‖ ^ 2)) ^ 3
  rw [g 0 0 2, g 0 1 4, g 0 2 6, g 1 0 1, g 2 0 1, g 2 1 2, g 2 2 3]
  --> ⊢ 0 + 1 * (gc (0 + 2) 0 * EE (‖x‖ ^ 2) ^ 2) + 1 * (gc (0 + 2) 1 * EE (‖x‖ ^ 2) ^ 4) + 1 * (gc (0 + 2) 2 * EE (‖x‖ ^ 2) ^ 6) = 1 - (1 - EE (‖x‖ ^ 2) ^ 2) ^ 3 ∧ 0 + 1 * (gc (1 + 2) 0 * EE (‖x‖ ^ 2) ^ 1) = EE (‖x‖ ^ 2) ∧ 0 + 1 * (gc (2 + 2) 0 * EE (‖x‖ ^ 2) ^ 1) + 1 * (gc (2 + 2) 1 * EE (‖x‖ ^ 2) ^ 2) + 1 * (gc (2 + 2) 2 * EE (‖x‖ ^ 2) ^ 3) = 1 - (1 - EE (‖x‖ ^ 2)) ^ 3
  · simp only [k]; /-> ⊢ 0 + 1 * (3 * EE (‖x‖ ^ 2) ^ 2) + 1 * (-3 * EE (‖x‖ ^ 2) ^ 4) + 1 * (1 * EE (‖x‖ ^ 2) ^ 6) = 1 - (1 - EE (‖x‖ ^ 2) ^ 2) ^ 3 ∧ 0 + 1 * (1 * EE (‖x‖ ^ 2) ^ 1) = EE (‖x‖ ^ 2) ∧ 0 + 1 * (3 * EE (‖x‖ ^ 2) ^ 1) + 1 * (-3 * EE (‖x‖ ^ 2) ^ 2) + 1 * (1 * EE (‖x‖ ^ 2) ^ 3) = 1 - (1 - EE (‖x‖ ^ 2)) ^ 3 -/ refine ⟨?_, ?_, ?_⟩ <;> ring
  --> ⊢ 2 < 3
  all_goals simp [k]
lemma Ut_ge (F : Pot.Facts) {u : Fn} (hu : Trial u) : (1-epsH) * TT u u + ∫ x, (GP 0 x - GP 9 x - cst) * u x^2 ≤ TT u u + ∫ x, Ut x * u x^2 := by
  obtain ⟨m0, m1, m2, m3⟩ := F.1
  --> m0 : 0 < nmesh 3;  m1 : mesh 3 0 = 0;  m2 : mesh 3 (nmesh 3) = 0
  --> m3 : ∀ n < 3, 0 < npar n 1 ∧ ∀ i < nmesh 3, -npar n 0 ≤ cellP n (mesh 3 i) (mesh 3 (i + 1)) 0 + ∑ k ∈ range 4, min 0 (cellP n (mesh 3 i) (mesh 3 (i + 1)) (k + 1))
  have r (n) (hn : n < 3) (r : ℝ) (hr : 0 < r) := ((((minorant_poles (npar n 1) (-nucZ n) (.inl (m3 n hn).1)).add (.sum fun j _ => minorant_gaussian (if cn 0 j = n then -gc 0 j else 0) (ga_nn 0 j))).add (.sum fun j _ => minorant_gaussian (if cn 9 j = n then gc 9 j else 0) (ga_nn 9 j))).add (.sum fun j _ => minorant_gaussian (if n = 0 then par 1 * gc 11 j else 0) (ga_nn 11 j))).le (g := mesh 3) (m3 n hn).2 m0 m1.ge hr (by linarith) (.inl m2)
  --> r : ∀ n < 3, ∀ (r : ℝ), 0 < r → -npar n 0 ≤ npar n 1 / r ^ 2 + -nucZ n / r + ∑ j ∈ range (sz 0), (if cn 0 j = n then -gc 0 j else 0) * rexp (-ga 0 j * r ^ 2) + ∑ j ∈ range (sz 9), (if cn 9 j = n then gc 9 j else 0) * rexp (-ga 9 j * r ^ 2) + ∑ j ∈ range (sz 11), (if n = 0 then par 1 * gc 11 j else 0) * rexp (-ga 11 j * r ^ 2)
  have g (l) (hl : l = 0 ∨ l = 9) (x) : GP l x = ∑ n ∈ range 3, ∑ j ∈ range (sz l), (if cn l j = n then gc l j else 0) * exp (-ga l j * ‖x-nX n‖^2) := by
    rw [sum_comm]; refine sc fun j hj => ?_
    --> j : ℕ;  hj : j < sz l
    --> ⊢ (fun x => 1) j * gg l j x = ∑ x_1 ∈ range 3, (if cn l j = x_1 then gc l j else 0) * rexp (-ga l j * ‖x - nX x_1‖ ^ 2)
    obtain ⟨a, b⟩ := (F.2.1 l (by omega)).resolve_left (by omega) j hj
    --> a : cn l j < 3;  b : ∀ k < 3, dx l j k = nucD (cn l j) k
    have : gX l j = nX (cn l j) := by ext k; /-> k : Fin 3  ⊢ (gX l j).ofLp k = (nX (cn l j)).ofLp k -/ simp [gX, gx, nX, b k k.2]
    simp [a, gg, this]
  have H (n) : ∫ x, 1/‖x-nX n‖^2 * u x^2 ≤ 8 * TT u u := by
    obtain ⟨f, hf⟩ := hu.exists_approximates
    --> f : ℕ → Space → ℝ;  hf : Approximates f u
    refine le_of_tendsto_of_tendsto' (hf.value.sq.integral_mul (by fp)) ((hf.tendsto_form₁ hf (by fp)).const_mul 8) fun k => ?_
    --> k : ℕ  ⊢ ∫ (x : Space), 1 / ‖x - nX n‖ ^ 2 * f k x ^ 2 ≤ 8 * form₁ (fun x => 0) (f k) (f k)
    change _ ≤ 8 * TT _ _; rw [TT_self]; /-> ⊢ ∫ (x : Space), 1 / ‖x - nX n‖ ^ 2 * f k x ^ 2 ≤ 8 * ((∫ (p : Space), gradSq (f k) p) / 2) -/ linarith [hardy (hf.test k) (nX n)]
  have I : ∫ x, (GP 0 x - GP 9 x - cst) * u x^2 ≤ ∫ x, (Ut x * u x^2 + ∑ n ∈ range 3, npar n 1 * (1/‖x-nX n‖^2 * u x^2)) := by
    refine integral_mono_ae (by fp) (by fp) ?_
    --> ⊢ (fun x => (GP 0 x - GP 9 x - cst) * u x ^ 2) ≤ᵐ[volume] fun x => …
    filter_upwards [ae_all_iff.2 fun n => volume.ae_ne (nX n)] with x hx
    --> x : Space;  hx : ∀ (i : ℕ), x ≠ nX i
    --> ⊢ (GP 0 x - GP 9 x - cst) * u x ^ 2 ≤ Ut x * u x ^ 2 + ∑ n ∈ range 3, npar n 1 * (1 / ‖x - nX n‖ ^ 2 * u x ^ 2)
    have := sle fun n hn => r n hn _ (norm_sub_pos_iff.2 (hx n))
    --> this : ∑ i ∈ range 3, -npar i 0 ≤ ∑ i ∈ range 3, (npar i 1 / ‖x - nX i‖ ^ 2 + -nucZ i / ‖x - nX i‖ + ∑ j ∈ range (sz 0), (if cn 0 j = i then -gc 0 j else 0) * rexp (-ga 0 j * ‖x - nX i‖ ^ 2) + ∑ j ∈ range (sz 9), (if cn 9 j = i then gc 9 j else 0) * rexp (-ga 9 j * ‖x - nX i‖ ^ 2) + ∑ j ∈ range (sz 11), (if i = 0 then par 1 * gc 11 j else 0) * rexp (-ga 11 j * ‖x - nX i‖ ^ 2))
    have e (p : Prop) [Decidable p] (a : ℝ) : (if p then -a else 0) = -(if p then a else 0) := by split_ifs <;> simp
    simp only [sum_add_distrib, e, neg_mul (ite _ _ _), sum_neg_distrib, ← g 0 (by simp), ← g 9 (by simp), neg_div] at this
    --> this : -∑ x ∈ range 3, npar x 0 ≤ ∑ x_1 ∈ range 3, npar x_1 1 / ‖x - nX x_1‖ ^ 2 + -∑ x_1 ∈ range 3, nucZ x_1 / ‖x - nX x_1‖ + -GP 0 x + GP 9 x + ∑ x_1 ∈ range 3, ∑ j ∈ range (sz 11), (if x_1 = 0 then par 1 * gc 11 j else 0) * rexp (-ga 11 j * ‖x - nX x_1‖ ^ 2)
    simp only [← mul_assoc, ← sum_mul, ← add_mul, mul_one_div]; gcongr ?_ * _
    --> ⊢ GP 0 x - GP 9 x - cst ≤ Ut x + ∑ i ∈ range 3, npar i 1 / ‖x - nX i‖ ^ 2
    simp only [Ut, Vn, cst, rg, mul_sum]; simp [nX0, mul_assoc] at this ⊢; /-> this : -∑ x ∈ range 3, npar x 0 ≤ … + ∑ x_1 ∈ range (sz 11), par 1 * (gc 11 x_1 * rexp (-(ga 11 x_1 * ‖x‖ ^ 2)))  ⊢ GP 0 x ≤ -∑ n ∈ range 3, nucZ n / ‖x - nX n‖ + ∑ x_1 ∈ range (sz 11), par 1 * (gc 11 x_1 * rexp (-(ga 11 x_1 * ‖x‖ ^ 2))) - wzero / 2 + … + (∑ n ∈ range 3, npar n 0 + wzero / 2) + GP 9 x -/ linarith
  rw [integral_add (by fp) (by fp), integral_finsetSum _ fun _ _ => by fp] at I
  --> I : … ≤ (∫ (a : Space), Ut a * u a ^ 2) + ∑ i ∈ range 3, ∫ (a : Space), npar i 1 * (1 / ‖a - nX i‖ ^ 2 * u a ^ 2)
  simp only [integral_const_mul] at I
  --> I : … ≤ (∫ (a : Space), Ut a * u a ^ 2) + ∑ x ∈ range 3, npar x 1 * ∫ (a : Space), 1 / ‖a - nX x‖ ^ 2 * u a ^ 2
  have := sle fun n hn => mul_le_mul_of_nonneg_left (H n) (m3 n hn).1.le
  --> this : ∑ i ∈ range 3, npar i 1 * ∫ (x : Space), 1 / ‖x - nX i‖ ^ 2 * u x ^ 2 ≤ ∑ i ∈ range 3, npar i 1 * (8 * TT u u)
  rw [← sum_mul] at this; unfold epsH; /-> this : … ≤ (∑ i ∈ range 3, npar i 1) * (8 * TT u u)  ⊢ (1 - 8 * ∑ n ∈ range 3, npar n 1) * TT u u + … ≤ … -/ linarith
lemma cLo_nn (a X p q) : 0 ≤ cLo a X p q := by
  unfold cLo; split_ifs with h
  --> h : |-a * (p - X) ^ 2 - -a * (q - X) ^ 2| ≤ 2
  --> ⊢ 0 ≤ rexp ((-a * (p - X) ^ 2 + -a * (q - X) ^ 2) / 2) * (1 + (-a * (p - X) ^ 2 - -a * (q - X) ^ 2) / 2)
  · exact mul_nonneg (exp_pos _).le (by linarith [abs_le.1 h])
  --> h : ¬|-a * (p - X) ^ 2 - -a * (q - X) ^ 2| ≤ 2  ⊢ 0 ≤ 0
  · rfl
lemma nLo_nn (a X k j) : 0 ≤ nLo a X k j := by unfold nLo; /-> ⊢ 0 ≤ if j < nmesh k then min (cLo a X (mesh k j) (mesh k (j - 1))) (cLo a X (mesh k j) (mesh k (j + 1))) else 0 -/ split_ifs <;> simp [cLo_nn]
lemma cell {a X p q s t : ℝ} (ha : 0 ≤ a) (hs : 0 ≤ s) (ht : 0 ≤ t) (h : s+t = 1) (hpq : p ≤ q) :
    s * cLo a X p q + t * cLo a X q p ≤ exp (-a*(s*p+t*q-X)^2) ∧ exp (-a*(s*p+t*q-X)^2) ≤ s * cHi a X p q + t * cHi a X q p := by
  have e : -a*(s*p+t*q-X)^2 = s*(-a*(p-X)^2)+t*(-a*(q-X)^2)+a*(p-q)^2*(s*t) := by rw [show s = 1-t by linarith]; /-> ⊢ -a * ((1 - t) * p + t * q - X) ^ 2 = (1 - t) * (-a * (p - X) ^ 2) + t * (-a * (q - X) ^ 2) + a * (p - q) ^ 2 * ((1 - t) * t) -/ ring
  have v : 0 ≤ a*(p-q)^2 := by positivity
  constructor
  --> ⊢ s * cLo a X p q + t * cLo a X q p ≤ rexp (-a * (s * p + t * q - X) ^ 2)
  · unfold cLo; rw [e]; generalize -a*(p-X)^2 = y; generalize -a*(q-X)^2 = z
    --> y z : ℝ
    --> ⊢ ((s * if |y - z| ≤ 2 then rexp ((y + z) / 2) * (1 + (y - z) / 2) else 0) + t * if |z - y| ≤ 2 then rexp ((z + y) / 2) * (1 + (z - y) / 2) else 0) ≤ rexp (s * y + t * z + a * (p - q) ^ 2 * (s * t))
    rw [abs_sub_comm z, add_comm z]; split_ifs
    --> h✝ : |y - z| ≤ 2
    --> ⊢ s * (rexp ((y + z) / 2) * (1 + (y - z) / 2)) + t * (rexp ((y + z) / 2) * (1 + (z - y) / 2)) ≤ …
    · calc _ = exp ((y+z)/2) * ((s-t)*(y-z)/2+1) := by rw [← h]; ring_nf; rw [show s = 1-t by linarith]; ring
        _ ≤ exp ((y+z)/2) * exp ((s-t)*(y-z)/2) := by gcongr; /-> ⊢ (s - t) * (y - z) / 2 + 1 ≤ rexp ((s - t) * (y - z) / 2) -/ exact add_one_le_exp _
        _ ≤ _ := by rw [← exp_add, exp_le_exp]; /-> ⊢ (y + z) / 2 + (s - t) * (y - z) / 2 ≤ s * y + t * z + a * (p - q) ^ 2 * (s * t) -/ linear_combination mul_nonneg v (mul_nonneg hs ht) - (y+z)/2*h
    --> h✝ : ¬|y - z| ≤ 2  ⊢ s * 0 + t * 0 ≤ rexp (s * y + t * z + a * (p - q) ^ 2 * (s * t))
    · simp [exp_nonneg]
  --> ⊢ rexp (-a * (s * p + t * q - X) ^ 2) ≤ s * cHi a X p q + t * cHi a X q p
  · unfold cHi; rw [show (q-p)^2 = (p-q)^2 by ring]; split_ifs
    --> h✝ : a * (p - q) ^ 2 ≤ 1.0001
    --> ⊢ rexp (-a * (s * p + t * q - X) ^ 2) ≤ s * rexp (-a * (p - X) ^ 2 + a * (p - q) ^ 2 / 4) + t * rexp (-a * (q - X) ^ 2 + a * (p - q) ^ 2 / 4)
    · refine le_trans ?_ (convexOn_exp.2 trivial trivial hs ht h)
      --> ⊢ rexp (-a * (s * p + t * q - X) ^ 2) ≤ rexp (s • … + t • …)
      rw [exp_le_exp, e]; simp only [smul_eq_mul]
      --> ⊢ s * (-a * (p - X) ^ 2) + t * (-a * (q - X) ^ 2) + a * (p - q) ^ 2 * (s * t) ≤ s * … + t * …
      linear_combination mul_nonneg v (sq_nonneg (s-t))/4 + a*(p-q)^2*(s+t)/4*h
    --> h✝ : ¬a * (p - q) ^ 2 ≤ 1.0001
    --> ⊢ rexp (-a * (s * p + t * q - X) ^ 2) ≤ s * rexp (-a * max 0 (max (min p q - X) (X - max p q)) ^ 2) + t * rexp (-a * max 0 (max (min q p - X) (X - max q p)) ^ 2)
    · rw [min_comm q, max_comm q, ← add_mul, h, one_mul, min_eq_left hpq, max_eq_right hpq, neg_mul, neg_mul, ← sq_abs (_-X)]
      --> ⊢ rexp (-(a * |s * p + t * q - X| ^ 2)) ≤ rexp (-(a * max 0 (max (p - X) (X - q)) ^ 2))
      gcongr; obtain rfl : s = 1-t := by linarith
      --> ⊢ max 0 (max (p - X) (X - q)) ≤ |(1 - t) * p + t * q - X|
      refine max_le (abs_nonneg _) (max_le (le_abs.2 (.inl ?_)) (le_abs.2 (.inr ?_))) <;> nlinarith
def ev2 (a X x : ℝ) := exp (-a*(x-X)^2) + exp (-a*(x- -X)^2)
lemma axis (F : Pot.Facts) (k) (hk : k < 3) (x : ℝ) : ∃ i < nmesh k+1, ∃ j < nmesh k+1, ∃ s t : ℝ, 0 ≤ s ∧ 0 ≤ t ∧ s+t = 1 ∧ ∀ a X, 0 ≤ a →
    s * (nLo a X k i + nLo a (-X) k i) + t * (nLo a X k j + nLo a (-X) k j) ≤ ev2 a X x ∧ ev2 a X x ≤ s * (nHi a X k i + nHi a (-X) k i) + t * (nHi a X k j + nHi a (-X) k j) := by
  wlog hx : 0 ≤ x with H
  --> H : Pot.Facts → ∀ k < 3, ∀ (x : ℝ), 0 ≤ x → ∃ i < nmesh k + 1, ∃ j < nmesh k + 1, ∃ s t, 0 ≤ s ∧ 0 ≤ t ∧ s + t = 1 ∧ ∀ (a X : ℝ), 0 ≤ a → s * (nLo a X k i + nLo a (-X) k i) + t * (nLo a X k j + nLo a (-X) k j) ≤ ev2 a X x ∧ ev2 a X x ≤ s * (nHi a X k i + nHi a (-X) k i) + t * (nHi a X k j + nHi a (-X) k j)
  --> hx : ¬0 ≤ x
  · have e (a X) : ev2 a X (-x) = ev2 a X x := by unfold ev2; /-> ⊢ rexp (-a * (-x - X) ^ 2) + rexp (-a * (-x - -X) ^ 2) = rexp (-a * (x - X) ^ 2) + rexp (-a * (x - -X) ^ 2) -/ ring_nf
    simpa only [e] using H F k hk (-x) (by linarith)
  --> hx : 0 ≤ x
  obtain ⟨m0, m1⟩ := F.2.2.2.2.2.2.1 k hk
  --> m0 : 0 < nmesh k;  m1 : mesh k 0 = 0
  rcases le_total x (mesh k (nmesh k)) with h | h
  --> h : x ≤ mesh k (nmesh k)
  · obtain ⟨i, hi, m⟩ := exists_mesh_cell (mesh k) m0 (x := x) ⟨by linarith, h⟩
    --> i : ℕ;  hi : i < nmesh k;  m : x ∈ Set.Icc (mesh k i) (mesh k (i + 1))
    obtain ⟨s, t, hs, ht, e, rfl⟩ := Icc_subset_segment m
    --> s t : ℝ;  hs : 0 ≤ s;  ht : 0 ≤ t;  e : s + t = 1;  hx : 0 ≤ s • mesh k i + t • mesh k (i + 1)
    --> h : s • mesh k i + t • mesh k (i + 1) ≤ mesh k (nmesh k)
    --> m : s • mesh k i + t • mesh k (i + 1) ∈ Set.Icc (mesh k i) (mesh k (i + 1))
    --> ⊢ ∃ i_1 < nmesh k + 1, ∃ j < nmesh k + 1, ∃ s_1 t_1, 0 ≤ s_1 ∧ 0 ≤ t_1 ∧ s_1 + t_1 = 1 ∧ ∀ (a X : ℝ), 0 ≤ a → s_1 * (nLo a X k i_1 + nLo a (-X) k i_1) + t_1 * (nLo a X k j + nLo a (-X) k j) ≤ ev2 a X (s • mesh k i + t • mesh k (i + 1)) ∧ ev2 a X (s • mesh k i + t • mesh k (i + 1)) ≤ s_1 * (nHi a X k i_1 + nHi a (-X) k i_1) + t_1 * (nHi a X k j + nHi a (-X) k j)
    refine ⟨i, by omega, i+1, by omega, s, t, hs, ht, e, fun a X ha => ?_⟩
    --> a X : ℝ;  ha : 0 ≤ a
    --> ⊢ s * (nLo a X k i + nLo a (-X) k i) + t * (nLo a X k (i + 1) + nLo a (-X) k (i + 1)) ≤ … ∧ … ≤ s * (nHi a X k i + nHi a (-X) k i) + t * (nHi a X k (i + 1) + nHi a (-X) k (i + 1))
    have c := cell (X := X) ha hs ht e (m.1.trans m.2); have d := cell (X := -X) ha hs ht e (m.1.trans m.2)
    --> c : s * cLo a X (mesh k i) (mesh k (i + 1)) + t * cLo a X (mesh k (i + 1)) (mesh k i) ≤ rexp (-a * (s * mesh k i + t * mesh k (i + 1) - X) ^ 2) ∧ rexp (-a * (s * mesh k i + t * mesh k (i + 1) - X) ^ 2) ≤ s * cHi a X (mesh k i) (mesh k (i + 1)) + t * cHi a X (mesh k (i + 1)) (mesh k i)
    --> d : s * cLo a (-X) (mesh k i) (mesh k (i + 1)) + t * cLo a (-X) (mesh k (i + 1)) (mesh k i) ≤ rexp (-a * (s * mesh k i + t * mesh k (i + 1) - -X) ^ 2) ∧ rexp (-a * (s * mesh k i + t * mesh k (i + 1) - -X) ^ 2) ≤ s * cHi a (-X) (mesh k i) (mesh k (i + 1)) + t * cHi a (-X) (mesh k (i + 1)) (mesh k i)
    constructor
    --> ⊢ s * (nLo a X k i + nLo a (-X) k i) + t * (nLo a X k (i + 1) + nLo a (-X) k (i + 1)) ≤ ev2 a X (s • mesh k i + t • mesh k (i + 1))
    · refine le_trans ?_ (add_le_add c.1 d.1); rw [add_add_add_comm, ← mul_add, ← mul_add]
      --> ⊢ … ≤ s * (cLo a X (mesh k i) (mesh k (i + 1)) + cLo a (-X) (mesh k i) (mesh k (i + 1))) + t * (cLo a X (mesh k (i + 1)) (mesh k i) + cLo a (-X) (mesh k (i + 1)) (mesh k i))
      gcongr <;> unfold nLo <;> split_ifs <;> simp [cLo_nn]
    --> ⊢ ev2 a X (s • mesh k i + t • mesh k (i + 1)) ≤ s * (nHi a X k i + nHi a (-X) k i) + t * (nHi a X k (i + 1) + nHi a (-X) k (i + 1))
    · refine (add_le_add c.2 d.2).trans ?_; rw [add_add_add_comm, ← mul_add, ← mul_add]
      --> ⊢ s * (cHi a X (mesh k i) (mesh k (i + 1)) + cHi a (-X) (mesh k i) (mesh k (i + 1))) + t * (cHi a X (mesh k (i + 1)) (mesh k i) + cHi a (-X) (mesh k (i + 1)) (mesh k i)) ≤ …
      gcongr <;> simp [nHi, hi]
  --> h : mesh k (nmesh k) ≤ x
  · refine ⟨nmesh k, by omega, 0, by omega, 1, 0, by simp, by simp, by simp, fun a X ha => ⟨by simp [nLo, ev2]; positivity, ?_⟩⟩
    --> a X : ℝ;  ha : 0 ≤ a
    --> ⊢ ev2 a X x ≤ 1 * (nHi a X k (nmesh k) + nHi a (-X) k (nmesh k)) + 0 * (nHi a X k 0 + nHi a (-X) k 0)
    have this (X) : exp (-a*(x-X)^2) ≤ nHi a X k (nmesh k) := by
      refine le_max_of_le_right ?_; rw [if_neg (lt_irrefl _), neg_mul, neg_mul, ← sq_abs (x-X)]
      --> ⊢ rexp (-(a * |x - X| ^ 2)) ≤ rexp (-(a * max 0 (mesh k (nmesh k) - X) ^ 2))
      gcongr; /-> ⊢ max 0 (mesh k (nmesh k) - X) ≤ |x - X| -/ exact max_le (abs_nonneg _) (le_abs.2 (.inl (by linarith)))
    unfold ev2; /-> ⊢ rexp (-a * (x - X) ^ 2) + rexp (-a * (x - -X) ^ 2) ≤ … -/ linarith [this X, this (-X)]
def Ob (l i : ℕ) (x : Space) := ev2 (ga l i) (gx l i 0) (x 0) * ev2 (ga l i) (gx l i 1) (x 1) * ev2 (ga l i) (gx l i 2) (x 2)
lemma ev2_nn (a X x) : 0 ≤ ev2 a X x := by unfold ev2; /-> ⊢ 0 ≤ rexp (-a * (x - X) ^ 2) + rexp (-a * (x - -X) ^ 2) -/ positivity
def TV (w : ℕ) (x : Space) := ∑ i ∈ range (tcnt w), tco w i * Ob (tlist w) (tidx w i) x
lemma grid (F : Pot.Facts) (x : Space) : TV 0 x + TV 4 x ≤ par 2 - par 3 ∧ TV 1 x + TV 2 x + TV 3 x ≤ par 4 - cst := by
  obtain ⟨a, ha, a', ha', r, r', hr, hr', er, A⟩ := axis F 0 (by simp) (x 0)
  --> a : ℕ;  ha : a < nmesh 0 + 1;  a' : ℕ;  ha' : a' < nmesh 0 + 1;  r r' : ℝ;  hr : 0 ≤ r;  hr' : 0 ≤ r'
  --> er : r + r' = 1
  --> A : ∀ (a_1 X : ℝ), 0 ≤ a_1 → r * (nLo a_1 X 0 a + nLo a_1 (-X) 0 a) + r' * (nLo a_1 X 0 a' + nLo a_1 (-X) 0 a') ≤ ev2 a_1 X (x.ofLp 0) ∧ ev2 a_1 X (x.ofLp 0) ≤ r * (nHi a_1 X 0 a + nHi a_1 (-X) 0 a) + r' * (nHi a_1 X 0 a' + nHi a_1 (-X) 0 a')
  obtain ⟨b, hb, b', hb', s, s', hs, hs', es, B⟩ := axis F 1 (by simp) (x 1)
  --> b : ℕ;  hb : b < nmesh 1 + 1;  b' : ℕ;  hb' : b' < nmesh 1 + 1;  s s' : ℝ;  hs : 0 ≤ s;  hs' : 0 ≤ s'
  --> es : s + s' = 1
  --> B : ∀ (a X : ℝ), 0 ≤ a → s * (nLo a X 1 b + nLo a (-X) 1 b) + s' * (nLo a X 1 b' + nLo a (-X) 1 b') ≤ ev2 a X (x.ofLp 1) ∧ ev2 a X (x.ofLp 1) ≤ s * (nHi a X 1 b + nHi a (-X) 1 b) + s' * (nHi a X 1 b' + nHi a (-X) 1 b')
  obtain ⟨c, hc, c', hc', t, t', ht, ht', et, C⟩ := axis F 2 (by simp) (x 2)
  --> c : ℕ;  hc : c < nmesh 2 + 1;  c' : ℕ;  hc' : c' < nmesh 2 + 1;  t t' : ℝ;  ht : 0 ≤ t;  ht' : 0 ≤ t'
  --> et : t + t' = 1
  --> C : ∀ (a X : ℝ), 0 ≤ a → t * (nLo a X 2 c + nLo a (-X) 2 c) + t' * (nLo a X 2 c' + nLo a (-X) 2 c') ≤ ev2 a X (x.ofLp 2) ∧ ev2 a X (x.ofLp 2) ≤ t * (nHi a X 2 c + nHi a (-X) 2 c) + t' * (nHi a X 2 c' + nHi a (-X) 2 c')
  let av (f : ℕ → ℕ → ℕ → ℝ) := r*(s*(t*f a b c+t'*f a b c')+s'*(t*f a b' c+t'*f a b' c'))+r'*(s*(t*f a' b c+t'*f a' b c')+s'*(t*f a' b' c+t'*f a' b' c'))
  have K (w) : TV w x ≤ av (tval w) := by
    simp only [av, tval, mul_sum, ← sum_add_distrib]; refine sle fun i hi => ?_
    --> i : ℕ;  hi : i < tcnt w  ⊢ (long)
    have A := A _ (gx (tlist w) (tidx w i) 0) (ga_nn (tlist w) (tidx w i))
    have B := B _ (gx (tlist w) (tidx w i) 1) (ga_nn (tlist w) (tidx w i))
    have C := C _ (gx (tlist w) (tidx w i) 2) (ga_nn (tlist w) (tidx w i))
    have m {a b c d e f : ℝ} (h1 : a ≤ d) (h2 : b ≤ e) (h3 : c ≤ f) (_ : 0 ≤ a) (_ : 0 ≤ b) (_ : 0 ≤ c) : a*b*c ≤ d*e*f := by
      have : 0 ≤ d := by linarith
      have : 0 ≤ e := by linarith
      gcongr
    by_cases h : 0 ≤ tco w i <;> simp only [tnode, hi, h, if_true, if_false, one_ne_zero, two_ne_zero]
    --> h : 0 ≤ tco w i  ⊢ (long)
    · exact (mul_le_mul_of_nonneg_left (m A.2 B.2 C.2 (ev2_nn ..) (ev2_nn ..) (ev2_nn ..)) h).trans_eq (by ring)
    --> h : ¬0 ≤ tco w i  ⊢ (long)
    · refine (mul_le_mul_of_nonpos_left (m A.1 B.1 C.1 ?_ ?_ ?_) (not_le.1 h).le).trans_eq (by ring)
      --> ⊢ 0 ≤ r * (nLo (ga (tlist w) (tidx w i)) (gx (tlist w) (tidx w i) 0) 0 a + nLo (ga (tlist w) (tidx w i)) (-gx (tlist w) (tidx w i) 0) 0 a) + r' * (nLo (ga (tlist w) (tidx w i)) (gx (tlist w) (tidx w i) 0) 0 a' + nLo (ga (tlist w) (tidx w i)) (-gx (tlist w) (tidx w i) 0) 0 a')
      all_goals refine add_nonneg ?_ ?_ <;> exact mul_nonneg ‹_› (add_nonneg (nLo_nn ..) (nLo_nn ..))
  have M (f : ℕ → ℕ → ℕ → ℝ) (z) (h : ∀ a < nmesh 0+1, ∀ b < nmesh 1+1, ∀ c < nmesh 2+1, f a b c ≤ z) : av f ≤ z :=
    calc _ ≤ av fun _ _ _ => z := by simp only [av]; /-> ⊢ r * (s * (t * f a b c + t' * f a b c') + s' * (t * f a b' c + t' * f a b' c')) + r' * (s * (t * f a' b c + t' * f a' b c') + s' * (t * f a' b' c + t' * f a' b' c')) ≤ r * (s * (t * z + t' * z) + s' * (t * z + t' * z)) + r' * (s * (t * z + t' * z) + s' * (t * z + t' * z)) -/ gcongr <;> apply h <;> assumption
      _ = z := by simp only [av, ← add_mul, er, es, et, one_mul]
  have G := F.2.2.2.2.2.2.2.1
  --> G : ∀ a < nmesh 0 + 1, ∀ b < nmesh 1 + 1, ∀ c < nmesh 2 + 1, tval 0 a b c + tval 4 a b c ≤ par 2 - par 3 ∧ tval 1 a b c + tval 2 a b c + tval 3 a b c ≤ par 4 - cst
  have g1 := M _ _ fun a ha b hb c hc => (G a ha b hb c hc).1
  --> g1 : (av fun a b c => tval 0 a b c + tval 4 a b c) ≤ par 2 - par 3
  have g2 := M _ _ fun a ha b hb c hc => (G a ha b hb c hc).2
  --> g2 : (av fun a b c => tval 1 a b c + tval 2 a b c + tval 3 a b c) ≤ par 4 - cst
  simp only [av] at K g1 g2
  --> K : ∀ (w : ℕ), TV w x ≤ r * (s * (t * tval w a b c + t' * tval w a b c') + s' * (t * tval w a b' c + t' * tval w a b' c')) + r' * (s * (t * tval w a' b c + t' * tval w a' b c') + s' * (t * tval w a' b' c + t' * tval w a' b' c'))
  --> g1 : r * (s * (t * (tval 0 a b c + tval 4 a b c) + t' * (tval 0 a b c' + tval 4 a b c')) + s' * (t * (tval 0 a b' c + tval 4 a b' c) + t' * (tval 0 a b' c' + tval 4 a b' c'))) + r' * (s * (t * (tval 0 a' b c + tval 4 a' b c) + t' * (tval 0 a' b c' + tval 4 a' b c')) + s' * (t * (tval 0 a' b' c + tval 4 a' b' c) + t' * (tval 0 a' b' c' + tval 4 a' b' c'))) ≤ par 2 - par 3
  exact ⟨by linear_combination g1 + K 0 + K 4, by linear_combination g2 + K 1 + K 2 + K 3⟩
lemma Ob_eq (l i x) : ∑ s ∈ range 8, exp (-ga l i * ‖x - Rf s (gX l i)‖^2) = Ob l i x := by
  simp only [nsq, mul_add, exp_add, Ob, ev2]; simp [sum_range_succ, Rf, sgn, gX]; ring
lemma cover (G : Ga.Facts) (F : Pot.Facts) (x) : ∑ i ∈ range (sz 10), gg 10 i x / ga 10 i + par 3 * (1 - GP 2 x) ≤ par 2 ∧ 5 * GP 9 x - GP 0 x + cst - par 4 + par 5 * GP 3 x ≤ GP 10 x := by
  have S (l) (hl : l < 10) : GP l x = ∑ i ∈ range (sz l), gc l i / 8 * Ob l i x := by
    have := sc fun s hs => GP_Rf G hl (s := s) hs x
    --> this : ∑ i ∈ range 8, GP l (Rf i x) = ∑ i ∈ range 8, GP l x
    rw [sum_const, card_range, nsmul_eq_mul] at this
    --> this : ∑ i ∈ range 8, GP l (Rf i x) = ↑8 * GP l x
    rw [show GP l x = (∑ s ∈ range 8, GP l (Rf s x))/8 by rw [this]; /-> ⊢ GP l x = ↑8 * GP l x / 8 -/ simp]
    --> ⊢ (∑ s ∈ range 8, GP l (Rf s x)) / 8 = ∑ i ∈ range (sz l), gc l i / 8 * Ob l i x
    simp only [GP, lc, ← Ob_eq, mul_sum, sum_div]; rw [sum_comm]; refine sc fun i _ => sc fun s _ => ?_
    --> i : ℕ;  x✝¹ : i < sz l;  s : ℕ;  x✝ : s < 8
    --> ⊢ 1 * gg l i (Rf s x) / 8 = gc l i / 8 * rexp (-ga l i * ‖x - Rf s (gX l i)‖ ^ 2)
    rw [gg, ← Rf_dist (s := s), Rf_Rf]; /-> ⊢ 1 * (gc l i * …) / 8 = gc l i / 8 * rexp (-ga l i * ‖x - Rf s (gX l i)‖ ^ 2) -/ ring
  obtain ⟨⟨n1, n2, h⟩, h0, h9, -⟩ := F.2.2.2
  --> n1 : sz 10 = ncov * 8;  n2 : sz 0 = sz 15 + sz 16
  --> h : ∀ i < sz 10, 0 ≤ gc 10 i ∧ gc 10 i = gc 10 (i / 8 * 8) ∧ da 10 i = da 10 (i / 8 * 8) ∧ ∀ k < 3, dx 10 i k = sgn (i % 8) k * dx 10 (i / 8 * 8) k
  --> h0 : ∀ i < sz 16, -gc 0 (sz 15 + i) ≤ 8 * gc 10 ((sz 14 + i) * 8) ∧ da 0 (sz 15 + i) = da 10 ((sz 14 + i) * 8) ∧ ∀ k < 3, dx 0 (sz 15 + i) k = dx 10 ((sz 14 + i) * 8) k
  --> h9 : ∀ i < sz 9, 0 ≤ gc 9 i ∧ 5 * gc 9 i ≤ 8 * gc 10 ((sz 14 + sz 16 + i) * 8) ∧ da 9 i = da 10 ((sz 14 + sz 16 + i) * 8) ∧ ∀ k < 3, dx 9 i k = dx 10 ((sz 14 + sz 16 + i) * 8) k
  have T (f : ℝ → ℝ) : ∑ i ∈ range (sz 10), gg 10 i x / f (ga 10 i) = ∑ i ∈ range ncov, gc 10 (i*8) / f (ga 10 (i*8)) * Ob 10 (i*8) x := by
    simp only [← Ob_eq, mul_sum]; rw [← sum_range_div_mod, ← n1]; refine sc fun i hi => ?_
    --> i : ℕ;  hi : i < sz 10
    --> ⊢ gg 10 i x / f (ga 10 i) = gc 10 (i / 8 * 8) / f (ga 10 (i / 8 * 8)) * rexp (-ga 10 (i / 8 * 8) * ‖x - Rf (i % 8) (gX 10 (i / 8 * 8))‖ ^ 2)
    obtain ⟨-, c, a, X⟩ := h i hi
    --> c : gc 10 i = gc 10 (i / 8 * 8);  a : da 10 i = da 10 (i / 8 * 8)
    --> X : ∀ k < 3, dx 10 i k = sgn (i % 8) k * dx 10 (i / 8 * 8) k
    have : gX 10 i = Rf (i%8) (gX 10 (i/8*8)) := by ext k; /-> k : Fin 3  ⊢ (gX 10 i).ofLp k = (Rf (i % 8) (gX 10 (i / 8 * 8))).ofLp k -/ simp [gX, Rf, gx, X k k.2, mul_div_assoc]
    simp only [gg, ga, this]; rw [← a, ← c]; /-> ⊢ gc 10 i * rexp ((-if 10 = 1 then 0 else max (da 10 i) 1e-7 / 50) * …) / f (if 10 = 1 then 0 else max (da 10 i) 1e-7 / 50) = gc 10 i / f (if 10 = 1 then 0 else max (da 10 i) 1e-7 / 50) * rexp ((-if 10 = 1 then 0 else max (da 10 i) 1e-7 / 50) * ‖x - Rf (i % 8) (gX 10 (i / 8 * 8))‖ ^ 2) -/ ring
  have E {l i j c d} (hl : l ≠ 1) (hc : c ≤ d) (h : da l i = da 10 j ∧ ∀ k < 3, dx l i k = dx 10 j k) : c * Ob l i x ≤ d * Ob 10 j x := by
    have : Ob l i x = Ob 10 j x := by simp [Ob, ga, gx, hl, h.1, h.2]
    rw [this]; /-> ⊢ c * Ob 10 j x ≤ d * Ob 10 j x -/ exact mul_le_mul_of_nonneg_right hc (by unfold Ob ev2; /-> ⊢ 0 ≤ (rexp (-ga 10 j * (x.ofLp 0 - gx 10 j 0) ^ 2) + rexp (-ga 10 j * (x.ofLp 0 - -gx 10 j 0) ^ 2)) * (rexp (-ga 10 j * (x.ofLp 1 - gx 10 j 1) ^ 2) + rexp (-ga 10 j * (x.ofLp 1 - -gx 10 j 1) ^ 2)) * (rexp (-ga 10 j * (x.ofLp 2 - gx 10 j 2) ^ 2) + rexp (-ga 10 j * (x.ofLp 2 - -gx 10 j 2) ^ 2)) -/ positivity)
  obtain ⟨g1, g2⟩ := grid F x
  --> g1 : TV 0 x + TV 4 x ≤ par 2 - par 3;  g2 : TV 1 x + TV 2 x + TV 3 x ≤ par 4 - cst
  simp [TV, tcnt, tco, tlist, tidx, neg_div, mul_div_assoc, mul_assoc, ← mul_sum] at g1 g2
  --> g1 : ∑ x_1 ∈ range ncov, gc 10 (x_1 * 8) / ga 10 (x_1 * 8) * Ob 10 (x_1 * 8) x ≤ par 2 - par 3 + par 3 * ∑ i ∈ range (sz 2), gc 2 i / 8 * Ob 2 i x
  --> g2 : -∑ x_1 ∈ range (sz 14), gc 10 (x_1 * 8) * Ob 10 (x_1 * 8) x + -∑ x_1 ∈ range (sz 15), gc 0 x_1 / 8 * Ob 0 x_1 x + par 5 * ∑ i ∈ range (sz 3), gc 3 i / 8 * Ob 3 i x ≤ par 4 - cst
  constructor
  --> ⊢ ∑ i ∈ range (sz 10), gg 10 i x / ga 10 i + par 3 * (1 - GP 2 x) ≤ par 2
  · rw [T fun a => a, S 2 (by simp)]; /-> ⊢ ∑ i ∈ range ncov, gc 10 (i * 8) / ga 10 (i * 8) * Ob 10 (i * 8) x + par 3 * (1 - ∑ i ∈ range (sz 2), gc 2 i / 8 * Ob 2 i x) ≤ par 2 -/ linarith
  --> ⊢ 5 * GP 9 x - GP 0 x + cst - par 4 + par 5 * GP 3 x ≤ GP 10 x
  · have t := T fun _ => 1
    --> t : ∑ i ∈ range (sz 10), gg 10 i x / 1 = ∑ i ∈ range ncov, gc 10 (i * 8) / 1 * Ob 10 (i * 8) x
    have a := sle fun i hi => E (c := -(gc 0 (sz 15+i)/8)) (d := gc 10 ((sz 14+i)*8)) (by simp) (by linarith [(h0 i hi).1]) (h0 i hi).2
    --> a : ∑ i ∈ range (sz 16), -(gc 0 (sz 15 + i) / 8) * Ob 0 (sz 15 + i) x ≤ ∑ i ∈ range (sz 16), gc 10 ((sz 14 + i) * 8) * Ob 10 ((sz 14 + i) * 8) x
    have b := sle fun i hi => E (c := 5*(gc 9 i/8)) (d := gc 10 ((sz 14+sz 16+i)*8)) (by simp) (by linarith [(h9 i hi).2.1]) (h9 i hi).2.2
    --> b : ∑ i ∈ range (sz 9), 5 * (gc 9 i / 8) * Ob 9 i x ≤ ∑ i ∈ range (sz 9), gc 10 ((sz 14 + sz 16 + i) * 8) * Ob 10 ((sz 14 + sz 16 + i) * 8) x
    rw [S 0 (by simp), S 9 (by simp), S 3 (by simp), n2]
    --> ⊢ 5 * ∑ i ∈ range (sz 9), gc 9 i / 8 * Ob 9 i x - ∑ i ∈ range (sz 15 + sz 16), gc 0 i / 8 * Ob 0 i x + cst - par 4 + par 5 * ∑ i ∈ range (sz 3), gc 3 i / 8 * Ob 3 i x ≤ GP 10 x
    simp only [div_one, ncov, sum_range_add, GP, lc, one_mul, neg_mul, sum_neg_distrib, mul_assoc, ← mul_sum] at t a b ⊢
    --> t : ∑ x_1 ∈ range (sz 10), gg 10 x_1 x = ∑ i ∈ range (sz 14), gc 10 (i * 8) * Ob 10 (i * 8) x + ∑ x_1 ∈ range (sz 16), gc 10 ((sz 14 + x_1) * 8) * Ob 10 ((sz 14 + x_1) * 8) x + ∑ x_1 ∈ range (sz 9), gc 10 ((sz 14 + sz 16 + x_1) * 8) * Ob 10 ((sz 14 + sz 16 + x_1) * 8) x
    --> a : -∑ x_1 ∈ range (sz 16), gc 0 (sz 15 + x_1) / 8 * Ob 0 (sz 15 + x_1) x ≤ …
    --> b : 5 * ∑ i ∈ range (sz 9), gc 9 i / 8 * Ob 9 i x ≤ …
    --> ⊢ … - (∑ i ∈ range (sz 15), gc 0 i / 8 * Ob 0 i x + ∑ x_1 ∈ range (sz 16), gc 0 (sz 15 + x_1) / 8 * Ob 0 (sz 15 + x_1) x) + cst - par 4 + … ≤ ∑ x_1 ∈ range (sz 10), gg 10 x_1 x
    linarith
lemma GP9 (F : Pot.Facts) (x) : 0 ≤ GP 9 x := sum_nonneg fun i hi => by
  --> ⊢ 0 ≤ ?m.12 i
  have := (F.2.2.2.2.2.1 i (mem_range.1 hi)).1; change 0 ≤ 1 * gg 9 i x; unfold gg; /-> i : ℕ;  hi : i ∈ range (sz 9);  this : 0 ≤ gc 9 i  ⊢ 0 ≤ 1 * (gc 9 i * rexp (-ga 9 i * ‖x - gX 9 i‖ ^ 2)) -/ positivity
end BH
end
end

-- Module Cid
def Cid.Facts : Prop :=
  (((3 : ℕ) ≤ Numerics.«MM») ∧ (((((((8.5 : ℝ) / (2.507 : ℝ)) * Numerics.«rd0») + (∑ «p» ∈ Finset.range ((2 : ℕ) * Numerics.«MM»), (∑ «q» ∈ Finset.range ((2 : ℕ) * Numerics.«MM»), ((if ((«p» % (2 : ℕ)) = («q» % (2 : ℕ))) then (Numerics.«horb» («p» / (2 : ℕ)) («q» / (2 : ℕ))) else (0 : ℝ)) * (Numerics.«rd1» «p» «q»))))) + ((Numerics.«cirep» (0 : ℕ)) / (2 : ℝ)))) < ((Numerics.«par» (9 : ℕ)) * (Numerics.«rd0»)))) ∧
  True
section
noncomputable section
set_option maxHeartbeats 800000
namespace BH
open QM Finset Real Numerics QM.CI
local notation "Vc" => QM.CI.Vec
local notation "do'" => QM.CI.dot (6+VV)
def Kl (u : Vc) := ∀ a, ann (6+a) u = 0
lemma Kl.an {u} (h : Kl u) (i) : Kl (ann i u) := fun a => by rw [ann_ann, h a]; /-> ⊢ -(ann i) 0 = 0 -/ simp
def cv (w : ℕ → Vc) : Vc := ∑ a ∈ range VV, cre (6+a) (w a)
def V0 : Vc := basis (range 6)
def YY (a b : ℕ) : Vc := ∑ k ∈ range 15, tamp a b k • ann (kj k) (ann (ki k) V0)
def V2 (Y : ℕ → ℕ → Vc) : Vc := (1/2:ℝ) • cv fun a => cv (Y a)
def VT : Vc := V0 + V2 YY
lemma K0 : Kl V0 := fun a => by simp [V0, ann_basis]
lemma KY (a b) : Kl (YY a b) := fun c => by simp [YY, ((K0.an _).an _) c]
lemma YA (a b) : YY a b = -YY b a := by simp only [YY, tamp, ← sum_neg_distrib, ← neg_smul, neg_sub]
variable {i j k l a b c : ℕ} {w : ℕ → Vc} {Y : ℕ → ℕ → Vc} {u : Vc}
lemma cv_neg : cv (fun a => -w a) = -cv w := by simp [cv]
lemma cv_o (h : i < 6) : ann i (cv w) = -cv fun a => ann i (w a) := by
  simp only [cv, map_sum, ← sum_neg_distrib]; /-> ⊢ ∑ x ∈ range VV, (ann i) ((cre (6 + x)) (w x)) = ∑ x ∈ range VV, -(cre (6 + x)) ((ann i) (w x)) -/ exact sc fun a _ => by rw [ann_cre, if_neg (by omega), zero_sub]
lemma cv_v (h : a < VV) : ann (6+a) (cv w) = w a - cv fun b => ann (6+a) (w b) := by simp [cv, ann_cre, h]
lemma cv_k (h : a < VV) (k : ∀ b, Kl (w b)) : ann (6+a) (cv w) = w a := by rw [cv_v h]; /-> ⊢ (w a - cv fun b => (ann (6 + a)) (w b)) = w a -/ simp [k _ a, cv]
lemma V2_o (h : i < 6) : ann i (V2 Y) = V2 fun a b => ann i (Y a b) := by simp only [V2, map_smul, cv_o h, cv_neg, neg_neg]
def Gd (Y : ℕ → ℕ → Vc) := (∀ a b, Kl (Y a b)) ∧ ∀ a b, Y a b = -Y b a
lemma Gd.an (h : Gd Y) (i) : Gd fun a b => ann i (Y a b) := ⟨fun a b => (h.1 a b).an i, fun a b => by beta_reduce; /-> ⊢ (ann i) (Y a b) = -(ann i) (Y b a) -/ rw [h.2, map_neg]⟩
lemma GY : Gd YY := ⟨KY, YA⟩
lemma V2_v (h : a < VV) (g : Gd Y) : ann (6+a) (V2 Y) = cv (Y a) := by
  rw [V2, map_smul, cv_v h]; simp only [cv_k h (g.1 _)]; rw [funext fun b => g.2 b a, cv_neg]; /-> ⊢ (1 / 2) • (cv (Y a) - -cv (Y a)) = cv (Y a) -/ module
lemma d_cv : do' (cv w) u = ∑ a ∈ range VV, do' (w a) (ann (6+a) u) := by
  simp only [cv, map_sum, LinearMap.sum_apply]; /-> ⊢ ∑ d ∈ range VV, (do' ((cre (6 + d)) (w d))) u = ∑ a ∈ range VV, (do' (w a)) ((ann (6 + a)) u) -/ exact sc fun a h => dot_cre (by omega) _ _
lemma e10 (h : Kl u) : do' (cv w) u = 0 := by simp [d_cv, h _]
lemma e01 (h : Kl u) : do' u (cv w) = 0 := by rw [dot_comm, e10 h]
lemma e20 (h : Kl u) : do' (V2 Y) u = 0 := by simp [V2, e10 h]
lemma e02 (h : Kl u) : do' u (V2 Y) = 0 := by rw [dot_comm, e20 h]
lemma e11 {v} (h : ∀ b, Kl (w b)) : do' (cv v) (cv w) = ∑ a ∈ range VV, do' (v a) (w a) := d_cv.trans (sc fun a ha => by rw [cv_k ha h])
lemma e21 (h : ∀ b, Kl (w b)) : do' (V2 Y) (cv w) = 0 := by simp [V2, e11 h, e10 (h _)]
lemma e12 (h : ∀ b, Kl (w b)) : do' (cv w) (V2 Y) = 0 := by rw [dot_comm, e21 h]
lemma e22 {Z} (h : Gd Y) : do' (V2 Z) (V2 Y) = (∑ a ∈ range VV, ∑ b ∈ range VV, do' (Z a b) (Y a b))/2 := by
  rw [V2, map_smul, LinearMap.smul_apply, d_cv, sc fun a ha => by rw [V2_v ha h, e11 (h.1 a)], smul_eq_mul]; /-> ⊢ 1 / 2 * ∑ i ∈ range VV, ∑ a ∈ range VV, (do' (Z i a)) (Y i a) = … -/ ring
lemma ca (i j) (u : Vc) : cre i (ann j u) = w1 i j • u - ann j (cre i u) := by rw [ann_cre, w1]; by_cases h : i = j <;> simp [h, eq_comm]
lemma c0 (h : i < 6) : cre i V0 = 0 := by simp [V0, cre_basis, h]
lemma dan (h : i < 6) (v) : do' (ann i u) v = do' u (cre i v) := by rw [dot_comm, ← dot_cre (by omega), dot_comm]
lemma W0 : do' V0 V0 = 1 := by rw [V0, dot_basis (by simp)]; /-> ⊢ basis (range 6) (range 6) = 1 -/ simp [basis]
lemma W1 (h : i < 6) (a) : do' (ann i V0) (ann a V0) = w1 i a := by simp [dan h, ca, c0 h, W0]
lemma W2 (h : i < 6) (hj : j < 6) (a b) : do' (ann i (ann j V0)) (ann a (ann b V0)) = w2 i j a b := by rw [dan h]; /-> ⊢ (do' ((ann j) V0)) ((cre i) ((ann a) ((ann b) V0))) = w2 i j a b -/ simp [ca, c0 h, W1 hj, w2]
lemma W3 (h : i < 6) (hj : j < 6) (hk : k < 6) (a b c) : do' (ann i (ann j (ann k V0))) (ann a (ann b (ann c V0))) = w3 i j k a b c := by rw [dan h]; simp [ca, c0 h, W2 hj hk, w3]; /-> ⊢ w1 i a * w2 j k b c - (w1 i b * w2 j k a c - w1 i c * w2 j k a b) = w1 i a * w2 j k b c - w1 i b * w2 j k a c + w1 i c * w2 j k a b -/ ring
lemma W4 (h : i < 6) (hj : j < 6) (hk : k < 6) (hl : l < 6) (a b c d) : do' (ann i (ann j (ann k (ann l V0)))) (ann a (ann b (ann c (ann d V0)))) = w4 i j k l a b c d := by rw [dan h]; simp [ca, c0 h, W3 hj hk hl, w4]; /-> ⊢ w1 i a * w3 j k l b c d - (w1 i b * w3 j k l a c d - (w1 i c * w3 j k l a b d - w1 i d * w3 j k l a b c)) = w1 i a * w3 j k l b c d - w1 i b * w3 j k l a c d + w1 i c * w3 j k l a b d - w1 i d * w3 j k l a b c -/ ring
lemma ki6 (k) : ki k < 6 := Nat.mod_lt _ (by simp)
lemma kj6 (k) : kj k < 6 := Nat.mod_lt _ (by simp)
lemma T1 (A B : Module.End ℝ Vc) (a c) : ∑ b ∈ range VV, do' (A (YY a b)) (B (YY c b)) = ∑ k ∈ range 15, ∑ l ∈ range 15, tt1 a c k l * do' (A (ann (kj k) (ann (ki k) V0))) (B (ann (kj l) (ann (ki l) V0))) := by
  simp only [tt1, sum_mul]; rw [sum_comm_cycle]; refine sc fun b _ => ?_
  --> b : ℕ;  x✝ : b < VV
  --> ⊢ (do' (A (YY a b))) (B (YY c b)) = ∑ x ∈ range 15, ∑ y ∈ range 15, tamp a b x * tamp c b y * (do' (A ((ann (kj x)) ((ann (ki x)) V0)))) (B ((ann (kj y)) ((ann (ki y)) V0)))
  simp only [YY, map_sum, map_smul, LinearMap.sum_apply, LinearMap.smul_apply, smul_eq_mul, mul_sum]; rw [sum_comm]; /-> ⊢ ∑ y ∈ range 15, ∑ x ∈ range 15, tamp c b x * (tamp a b y * (do' (A ((ann (kj y)) ((ann (ki y)) V0)))) (B ((ann (kj x)) ((ann (ki x)) V0)))) = … -/ sring
lemma T2 (A B : Module.End ℝ Vc) : ∑ a ∈ range VV, ∑ b ∈ range VV, do' (A (YY a b)) (B (YY a b)) = ∑ k ∈ range 15, ∑ l ∈ range 15, tt2 k l * do' (A (ann (kj k) (ann (ki k) V0))) (B (ann (kj l) (ann (ki l) V0))) := by
  simp only [T1, tt2, sum_mul]; /-> ⊢ ∑ x ∈ range VV, ∑ k ∈ range 15, ∑ l ∈ range 15, tt1 x x k l * … = ∑ x ∈ range 15, ∑ l ∈ range 15, ∑ i ∈ range VV, tt1 i i x l * (do' (A ((ann (kj x)) ((ann (ki x)) V0)))) (B ((ann (kj l)) ((ann (ki l)) V0))) -/ exact sum_comm_cycle.symm
lemma R0 : do' VT VT = rd0 := by
  have := T2 1 1; simp only [Module.End.one_apply, W2 (kj6 _) (ki6 _)] at this
  --> this : ∑ x ∈ range VV, ∑ x_1 ∈ range VV, (do' (YY x x_1)) (YY x x_1) = ∑ x ∈ range 15, ∑ x_1 ∈ range 15, tt2 x x_1 * w2 (kj x) (ki x) (kj x_1) (ki x_1)
  simp only [VT, map_add, LinearMap.add_apply, e20 K0, e02 K0, e22 GY, W0, this, rd0, add_zero, zero_add]
lemma Ao (h : i < 6) : ann i VT = ann i V0 + V2 fun a b => ann i (YY a b) := by rw [VT, map_add, V2_o h]
lemma Av (h : a < VV) : ann (6+a) VT = cv (YY a) := by rw [VT, map_add, K0 a, V2_v h GY, zero_add]
lemma ov (h : i < 6+VV) : (i < 6 ∧ ¬6 ≤ i) ∨ ∃ a, a < VV ∧ i = 6+a := by
  by_cases k : i < 6; omega; /-> k : ¬i < 6 -/ exact .inr ⟨i-6, by omega⟩
lemma R1 (hi : i < 6+VV) (hj : j < 6+VV) : do' (ann i VT) (ann j VT) = rd1 i j := by
  have t := T1 1 1; simp only [Module.End.one_apply, W2 (kj6 _) (ki6 _)] at t
  --> t : ∀ (a c : ℕ), ∑ x ∈ range VV, (do' (YY a x)) (YY c x) = ∑ x ∈ range 15, ∑ x_1 ∈ range 15, tt1 a c x x_1 * w2 (kj x) (ki x) (kj x_1) (ki x_1)
  rcases ov hi with ⟨p, -⟩ | ⟨i, p, rfl⟩ <;> rcases ov hj with ⟨q, -⟩ | ⟨j, q, rfl⟩ <;>
  simp [rd1, p, q, Ao, Av, e20 (K0.an _), e02 (K0.an _), e10 (K0.an _), e01 (K0.an _), e21 (KY _), e12 (KY _), e11 (KY _), e22 (GY.an _), t, T2, W1, W3, ki6, kj6, tw3]
lemma R2 (hi : i < 6+VV) (hj : j < 6+VV) (hk : k < 6+VV) (hl : l < 6+VV) : do' (ann j (ann i VT)) (ann l (ann k VT)) = rd2 i j k l := by
  have oo (i j) (h : i < 6) (k : j < 6) : ann j (ann i VT) = ann j (ann i V0) + V2 fun a b => ann j (ann i (YY a b)) := by rw [Ao h, map_add, V2_o k]
  have vo (i j) (h : i < VV) (k : j < 6) : ann j (ann (6+i) VT) = -cv fun b => ann j (YY i b) := by rw [Av h, cv_o k]
  have ov' (i j) (h : i < 6) (k : j < VV) : ann (6+j) (ann i VT) = cv fun b => ann i (YY j b) := by rw [ann_ann, vo _ _ k h, neg_neg]
  have vv (i j) (h : i < VV) (k : j < VV) : ann (6+j) (ann (6+i) VT) = YY i j := by rw [Av h, cv_k k (KY i)]
  have t (i j k l) := T2 (ann j * ann i) (ann l * ann k); simp only [Module.End.mul_apply] at t
  --> t : ∀ (i j k l : ℕ), ∑ x ∈ range VV, ∑ x_1 ∈ range VV, (do' ((ann j) ((ann i) (YY x x_1)))) ((ann l) ((ann k) (YY x x_1))) = ∑ x ∈ range 15, ∑ x_1 ∈ range 15, tt2 x x_1 * (do' ((ann j) ((ann i) ((ann (kj x)) ((ann (ki x)) V0))))) ((ann l) ((ann k) ((ann (kj x_1)) ((ann (ki x_1)) V0))))
  have x (i j a b) (h : i < 6) (k : j < 6) : do' (ann j (ann i V0)) (YY a b) = rvo i j a b := by simp [YY, W2 k h, rvo]
  have y (i j a b) (h : i < 6) (k : j < 6) := (dot_comm _ _).trans (x i j a b h k)
  --> y : ∀ (i j a b : ℕ), i < 6 → j < 6 → (do' (YY a b)) ((ann j) ((ann i) V0)) = rvo i j a b
  have z (a b c d) : do' (YY a b) (YY c d) = ∑ k ∈ range 15, tamp a b k * tdu c d k := by rw [YY]; /-> ⊢ (do' (∑ k ∈ range 15, tamp a b k • (ann (kj k)) ((ann (ki k)) V0))) (YY c d) = … -/ simp [x, ki6, kj6, tdu]
  have k0 (i j) := (K0.an i).an j; have k1 (i a b) := (KY a b).an i
  --> k0 : ∀ (i j : ℕ), Kl ((ann j) ((ann i) V0));  k1 : ∀ (i a b : ℕ), Kl ((ann i) (YY a b))
  rcases ov hi with ⟨p, p'⟩ | ⟨i, p, rfl⟩ <;> rcases ov hj with ⟨q, q'⟩ | ⟨j, q, rfl⟩ <;> rcases ov hk with ⟨r, r'⟩ | ⟨k, r, rfl⟩ <;> rcases ov hl with ⟨s, s'⟩ | ⟨l, s, rfl⟩ <;>
  simp [rd2, e20 (k0 _ _), e02 (k0 _ _), e10 (k0 _ _), e01 (k0 _ _), e20 (KY _ _), e02 (KY _ _), e10 (KY _ _), e01 (KY _ _), e21 (k1 _ _), e12 (k1 _ _), e11 (k1 _ _), e22 ((GY.an _).an _), T1, W2, W3, W4, ki6, kj6, tw3, rov, *]
lemma VT_mem : VT ∈ sector (6+VV) (· % 2) 3 3 := by
  have h0 : V0 ∈ sector (6+VV) (· % 2) 3 3 := basis_mem ⟨by simp, by decide⟩
  have k (k a b) (ha : a < VV) (hb : b < VV) : tamp0 k a b • cre (6+a) (cre (6+b) (ann (kj k) (ann (ki k) V0))) ∈ sector (6+VV) (· % 2) 3 3 := by
    unfold tamp0; split_ifs with h; swap; /-> h : ¬((6 + a) % 2 = ki k % 2 ∧ (6 + b) % 2 = kj k % 2)  ⊢ 0 • (cre (6 + a)) ((cre (6 + b)) ((ann (kj k)) ((ann (ki k)) V0))) ∈ sector (6 + VV) (fun x => x % 2) 3 3 -/ simp
    --> h : (6 + a) % 2 = ki k % 2 ∧ (6 + b) % 2 = kj k % 2
    --> ⊢ tdat (ki k / 2) (kj k / 2) (a / 2) (b / 2) • … ∈ …
    have := excite_mem (p := 6+a) (q := ki k) (excite_mem (p := 6+b) (q := kj k) h0 (by omega) h.2) (by omega) h.1
    --> this : (cre (6 + a)) ((ann (ki k)) ((cre (6 + b)) ((ann (kj k)) V0))) ∈ sector (6 + VV) (fun x => x % 2) 3 3
    rw [ann_cre, if_neg (by have := ki6 k; omega), ann_ann, map_neg, zero_sub, neg_neg] at this
    --> this : (cre (6 + a)) ((cre (6 + b)) ((ann (kj k)) ((ann (ki k)) V0))) ∈ sector (6 + VV) (fun x => x % 2) 3 3
    exact Submodule.smul_mem _ _ this
  refine add_mem h0 (Submodule.smul_mem _ _ ?_); simp only [cv, YY, map_sum, map_smul, tamp]
  --> ⊢ ∑ x ∈ range VV, ∑ x_1 ∈ range VV, ∑ x_2 ∈ range 15, (tamp0 x_2 x x_1 - tamp0 x_2 x_1 x) • (cre (6 + x)) ((cre (6 + x_1)) ((ann (kj x_2)) ((ann (ki x_2)) V0))) ∈ …
  refine sum_mem fun a ha => sum_mem fun b hb => sum_mem fun c _ => ?_; rw [mem_range] at ha hb
  --> a : ℕ;  ha : a < VV;  b : ℕ;  hb : b < VV;  c : ℕ;  x✝ : c ∈ range 15
  --> ⊢ (tamp0 c a b - tamp0 c b a) • (cre (6 + a)) ((cre (6 + b)) ((ann (kj c)) ((ann (ki c)) V0))) ∈ …
  rw [sub_smul]; refine sub_mem (k c a b ha hb) ?_; rw [cre_cre, smul_neg]; /-> ⊢ -(tamp0 c b a • (cre (6 + b)) ((cre (6 + a)) ((ann (kj c)) ((ann (ki c)) V0)))) ∈ … -/ exact neg_mem (k c b a hb ha)
lemma upper0 (G : Ga.Facts) (O : Orb.Facts) (C : Cid.Facts) (hn : nuclearRepulsion nuclei = 8.5/2.507) : (molecule 6 3 nuclei).groundEnergy < par 9 := by
  have F : OF 8 := ⟨G, O, by simp, by simp⟩
  have M : 6+VV = 2*MM := by have := C.1.1; unfold VV; /-> this : 3 ≤ MM  ⊢ 6 + (2 * MM - 6) = 2 * MM -/ omega
  have S := QM.CI.SpinOrbitals.interleave (M := MM) (φ := fun _ => orb 8) fun _ _ => ⟨fun i _ => orb_tr F.ne i, F.on⟩
  --> S : CI.SpinOrbitals (2 * MM) (fun x => x % 2) fun p => orb 8 (p / 2)
  have m := VT_mem; have r0 := R0; have r1 := @R1; have r2 := @R2; rw [M] at m r0 r1 r2
  --> m : VT ∈ sector (2 * MM) (fun x => x % 2) 3 3;  r0 : ((dot (2 * MM)) VT) VT = rd0
  --> r1 : ∀ {i j : ℕ}, i < 2 * MM → j < 2 * MM → ((dot (2 * MM)) ((ann i) VT)) ((ann j) VT) = rd1 i j
  --> r2 : ∀ {i j k l : ℕ}, i < 2 * MM → j < 2 * MM → k < 2 * MM → l < 2 * MM → ((dot (2 * MM)) ((ann j) ((ann i) VT))) ((ann l) ((ann k) VT)) = rd2 i j k l
  refine (regular_molecule 6 3 nuclei).groundEnergy_lt ((smoothable_pauli 3).admits (trial_wave (up := 3) (v := VT) S) pauli_wave) ?_
  --> ⊢ (molecule 6 3 nuclei).energy (wave 6 3 (2 * MM) (fun x => x % 2) (fun p => orb 8 (p / 2)) VT) < par 9 * ∫ (x : Config 6), wave 6 3 (2 * MM) (fun x => x % 2) (fun p => orb 8 (p / 2)) VT x ^ 2
  simp only [sq]; rw [← form_self, element_wave (elements_molecule 6 3 nuclei) S rfl m m, overlap_wave S rfl m m, element, r0, hn]
  refine lt_of_eq_of_lt ?_ C.1.2
  refine congrArg₂ (·+·) (congrArg₂ (·+·) rfl (sc fun p hp => sc fun q hq => ?_)) (congrArg (·/2) (sc fun p hp => sc fun q hq => sc fun r hr => sc fun s hs => ?_))
  --> p : ℕ;  hp : p < 2 * MM;  q : ℕ;  hq : q < 2 * MM
  --> ⊢ (if p % 2 = q % 2 then form₁ (fun y => -(List.map (fun n => n.1 / ‖y - n.2‖) nuclei).sum) (orb 8 (p / 2)) (orb 8 (q / 2)) else 0) * ((dot (2 * MM)) ((ann p) VT)) ((ann q) VT) = (if p % 2 = q % 2 then horb (p / 2) (q / 2) else 0) * rd1 p q
  · have g := gg_tr F.ne
    --> g : ∀ (i : ℕ), Trial (gg 8 i)
    rw [r1 hp hq]; refine congrArg₂ (·*·) (if_congr .rfl ?_ rfl) rfl
    --> ⊢ … = horb (p / 2) (q / 2)
    simp only [Vn_eq]; rw [F.orb_eq (p := p/2) (by omega), F.orb_eq (p := q/2) (by omega)]
    --> ⊢ form₁ (fun y => Vn y) (lc (sz 8) (od 8 (p / 2)) (gg 8)) (lc (sz 8) (od 8 (q / 2)) (gg 8)) = horb (p / 2) (q / 2)
    refine (form₁_sum_sum Vn_w _ _ _ _ (fun i _ => g i) fun i _ => g i).trans ((bil_congr (B := hprim) fun i _ j _ => ?_).trans bil_dt)
    --> i : ℕ;  x✝¹ : i < sz 8;  j : ℕ;  x✝ : j < sz 8  ⊢ form₁ Vn (gg 8 i) (gg 8 j) = hprim i j
    rw [show hprim i j = ikin 8 i j 1 - ∑ n ∈ range 3, nucZ n * ∫ x, ‖x-nX n‖⁻¹ * (gg 8 i x * gg 8 j x) by simp only [inuc F.ne]; rfl, ikin1 G F.ne]
    --> ⊢ form₁ Vn (gg 8 i) (gg 8 j) = TT (gg 8 i) (gg 8 j) - ∑ n ∈ range 3, nucZ n * ∫ (x : Space), ‖x - nX n‖⁻¹ * (gg 8 i x * gg 8 j x)
    simp only [TT, form₁, zero_mul, add_zero, Vn, neg_mul, sum_mul, div_eq_mul_inv (nucZ _), mul_assoc]; isplit; /-> ⊢ ∑ x, (∫ (a : Space), pd (unit x) (gg 8 i) a * pd (unit x) (gg 8 j) a) / 2 + -∑ x ∈ range 3, nucZ x * ∫ (a : Space), ‖a - nX x‖⁻¹ * (gg 8 i a * gg 8 j a) = ∑ x, (∫ (a : Space), pd (unit x) (gg 8 i) a * pd (unit x) (gg 8 j) a) / 2 - … -/ ring
  --> p : ℕ;  hp : p < 2 * MM;  q : ℕ;  hq : q < 2 * MM;  r : ℕ;  hr : r < 2 * MM;  s : ℕ;  hs : s < 2 * MM
  --> ⊢ (long)
  · change _ = if p%2 = q%2 ∧ r%2 = s%2 then rG 8 (tri (p/2) (q/2)) (tri (r/2) (s/2)) * (if pir 8 (tri (r/2) (s/2)) = pir 8 (tri (p/2) (q/2)) then rd2 p r q s else 0) else 0
    --> ⊢ (if p % 2 = q % 2 ∧ r % 2 = s % 2 then ∫ (y : Space) (z : Space), (orb 8 (p / 2) * orb 8 (q / 2)) y * (orb 8 (r / 2) * orb 8 (s / 2)) z / ‖y - z‖ else 0) * ((dot (2 * MM)) ((ann r) ((ann p) VT))) ((ann s) ((ann q) VT)) = if p % 2 = q % 2 ∧ r % 2 = s % 2 then rG 8 (tri (p / 2) (q / 2)) (tri (r / 2) (s / 2)) * if pir 8 (tri (r / 2) (s / 2)) = pir 8 (tri (p / 2) (q / 2)) then rd2 p r q s else 0 else 0
    have z (a b) (x : ℝ) : rG 8 a b * (if pir 8 b = pir 8 a then x else 0) = rG 8 a b * x := by
      split_ifs with h; rfl; rw [rG, tr4, if_neg h]; /-> h : ¬pir 8 b = pir 8 a  ⊢ 0 * 0 = 0 * x -/ simp
    rw [z, r2 hp hr hq hs, ite_mul, zero_mul, F.rG_eq (by omega) (by omega) (by omega) (by omega)]; /-> ⊢ (if p % 2 = q % 2 ∧ r % 2 = s % 2 then (∫ (y : Space) (z : Space), …) * rd2 p r q s else 0) = if p % 2 = q % 2 ∧ r % 2 = s % 2 then (IK (KK 8) (fun x => orb 8 (p / 2) x * orb 8 (q / 2) x) fun x => orb 8 (r / 2) x * orb 8 (s / 2) x) * rd2 p r q s else 0 -/ rfl
end BH
end
end

-- Module One
def One.Facts : Prop :=
  ((Numerics.psd Numerics.«NN» fun «i» «j» : ℕ => ((Numerics.«mT» «i» «j») - (if («i» = «j») then Numerics.«tiny» else (0 : ℝ)))) ∧ (Numerics.psd Numerics.«NN» fun «i» «j» : ℕ => ((Nat.cast (if («i» = «j») then (1 : ℕ) else (0 : ℕ)) : ℝ) - (∑ «k» ∈ Finset.range … (the rest restates the numerics in Lean)
section
noncomputable section
set_option maxHeartbeats 400000
namespace BH
open QM Finset Real Numerics
structure F1 : Prop where
  g : Ga.Facts
  o : Orb.Facts
  p : Pot.Facts
  n : One.Facts
@[fun_prop] lemma g5 (i) : Trial (gg 5 i) := gg_tr (by simp) i
@[fun_prop] lemma r5 (i) : Rapid (gg 5 i) := gg_ra (by simp) i
lemma F1.o7 (F : F1) : OF 7 := ⟨F.g, F.o, by simp, by simp⟩
def ph (c : ℕ → ℝ) : Fn := lc NN c (gg 5)
@[fun_prop] lemma ph_t (c) : Trial (ph c) := lc_trial g5
@[fun_prop] lemma ph_d (c) : Differentiable ℝ (ph c) := lc_diff (gg_d 5)
def Perp (ξ : Fn) := ∀ c, TT (ph c) ξ = 0
def sym (H : Mx) : Mx := fun i j => if j ≤ i then H i j else H j i
def fl : ℕ → Fn := cat NG (gg 6) (orb 7)
@[fun_prop] lemma fl_r (m) : Rapid (fl m) := by unfold fl cat; split_ifs; exact gg_ra (by simp) _; /-> h✝ : ¬m < NG  ⊢ Rapid (orb 7 (m - NG)) -/ exact (orb_tr (by simp) _).rapid
def vf (f i : ℕ) : Fn := fun x => GP f x * gg 5 i x
@[fun_prop] lemma vf_r (f i) : Rapid (vf f i) := (r5 i).slow_mul (GP_sl f)
def RR (p : ℕ) : ℕ → Fn := cat NN (fun i => lc 5 (pcf p) fun f => vf f i) fl
lemma RR_r (p i) : Rapid (RR p i) := by unfold RR cat; split_ifs; exact lc_rapid fun _ => vf_r _ _; /-> h✝ : ¬i < NN  ⊢ Rapid (fl (i - NN)) -/ exact fl_r _
def Po (p : ℕ) : Fn := lc 5 (pcf p) GP
@[fun_prop] lemma Po_s (p) : Slow (Po p) := by unfold Po lc; /-> ⊢ Slow fun x => ∑ i ∈ range 5, pcf p i * GP i x -/ fp
def ksh (p : ℕ) (x : ℝ) := spar p 1 * (1-EE x^2)^3 + spar p 2 * (1-EE x) + spar p 3 * (1-EE x)^3
def dA (u : Fn) : Fn := fun x => (x 0 * pd (unit 1) u x - x 1 * pd (unit 0) u x) / 2
@[fun_prop] lemma dA_r {u : Fn} (h : Trial u) : Rapid (dA u) := by unfold dA; fp
def wf (i : ℕ) : Fn := fun x => GP 4 x * dA (gg 5 i) x
lemma wf_r (i) : Rapid (wf i) := (dA_r (g5 i)).slow_mul (GP_sl 4)
lemma dA_ph (c) : (fun x => GP 4 x * dA (ph c) x) = lc NN c wf := by
  funext x; simp only [dA, ph, pd_lc (gg_d 5), wf, lc, mul_sum, ← sum_sub_distrib, sum_div]; /-> x : Space  ⊢ ∑ i ∈ range NN, GP 4 x * ((x.ofLp 0 * (c i * pd (unit 1) (gg 5 i) x) - x.ofLp 1 * (c i * pd (unit 0) (gg 5 i) x)) / 2) = ∑ i ∈ range NN, c i * (GP 4 x * ((x.ofLp 0 * pd (unit 1) (gg 5 i) x - x.ofLp 1 * pd (unit 0) (gg 5 i) x) / 2)) -/ sring
lemma KK8 : IK (KK 8) = CC := rfl
namespace F1
variable (F : F1) {u ξ : Fn} {θ : ℝ} {i j m : ℕ}
include F
lemma mT_eq : mT = fun i j => TT (gg 5 i) (gg 5 j) := by funext i j; /-> i j : ℕ  ⊢ mT i j = TT (gg 5 i) (gg 5 j) -/ exact ikin1 F.g (by simp)
lemma split (hu : Trial u) : ∃ c, Perp fun x => u x - ph c x := by
  obtain ⟨c, h⟩ := solve (by norm_num [tiny]) F.n.1.1 fun i => TT (gg 5 i) u
  --> c : ℕ → ℝ;  h : ∀ i < NN, mv NN mT c i = TT (gg 5 i) u
  refine ⟨c, fun d => ?_⟩
  --> d : ℕ → ℝ  ⊢ (TT (ph d) fun x => u x - ph c x) = 0
  rw [ph, TT_lc g5 (by fp)]; refine sum_eq_zero fun i hi => mul_eq_zero_of_right _ ?_
  --> i : ℕ;  hi : i ∈ range NN  ⊢ (TT (gg 5 i) fun x => u x - ph c x) = 0
  have := TT_add (c := -1) (ph_t c) hu (g5 i)
  --> this : TT (fun p => -1 * ph c p + u p) (gg 5 i) = -1 * TT (ph c) (gg 5 i) + TT u (gg 5 i)
  simp only [neg_one_mul, neg_add_eq_sub] at this
  --> this : TT (fun p => u p - ph c p) (gg 5 i) = TT u (gg 5 i) - TT (ph c) (gg 5 i)
  rw [TT_comm, this, TT_comm u, ← h i (mem_range.1 hi), ph, TT_lc g5 (g5 i), F.mT_eq, sub_eq_zero]
  --> ⊢ mv NN (fun i j => TT (gg 5 i) (gg 5 j)) c i = ∑ i_1 ∈ range NN, c i_1 * TT (gg 5 i_1) (gg 5 i)
  exact sc fun j _ => by rw [TT_comm, mul_comm]
lemma pdu (hξ : Trial ξ) (ho : Perp ξ) {f : ℕ → Fn} (hf : ∀ i, Rapid (f i)) (hθ : 0 < θ) {H : Mx} (C B : Mx)
    (hH : ∀ i < m, ∀ j < m, H i j = if j ≤ i then C i j / (2*π) - ∑ k ∈ range NN, (∑ n ∈ range NN, uc k n * B i n) * ∑ n ∈ range NN, uc k n * B j n else 0)
    (hC : ∀ i < m, ∀ j ≤ i, C i j = CC (f i) (f j)) (hB : ∀ i < m, ∀ j, B i j = ip (f i) (gg 5 j)) (x) (t : ℝ) :
    2 * t * ip (lc m x f) ξ ≤ θ * TT ξ ξ + t^2 * bil m m (sym H) x x / θ := by
  have h := pdual (n := NN) (g := fun k => ph (uc k)) (fun _ => ph_t _) (psd_congr F.n.1.2 fun i _ j _ => by rw [ph, ph, TT_ll g5, ← F.mT_eq, bil_dt]; push_cast; rfl) hξ (fun _ => ho _) hf hθ m fun i => t * x i
  --> h : 2 * ip (lc m (fun i => t * x i) f) ξ ≤ θ * TT ξ ξ + (bil m m (fun i j => CC (f i) (f j) / (2 * π) - ∑ k ∈ range NN, ip (f i) (ph (uc k)) * ip (f j) (ph (uc k))) (fun i => t * x i) fun i => t * x i) / θ
  rw [ip_lc hf hξ.rapid] at h ⊢
  --> h : 2 * ∑ i ∈ range m, t * x i * ip (f i) ξ ≤ …
  --> ⊢ 2 * t * ∑ i ∈ range m, x i * ip (f i) ξ ≤ θ * TT ξ ξ + t ^ 2 * bil m m (sym H) x x / θ
  rw [bil_congr (B := sym H)] at h
  --> h : … ≤ θ * TT ξ ξ + (bil m m (sym H) (fun i => t * x i) fun i => t * x i) / θ
  · convert h using 1
    --> ⊢ 2 * t * ∑ i ∈ range m, x i * ip (f i) ξ = 2 * ∑ i ∈ range m, t * x i * ip (f i) ξ
    · simp only [mul_sum]; /-> ⊢ ∑ i ∈ range m, 2 * t * (x i * ip (f i) ξ) = ∑ i ∈ range m, 2 * (t * x i * ip (f i) ξ) -/ sring
    --> ⊢ … = θ * TT ξ ξ + (bil m m (sym H) (fun i => t * x i) fun i => t * x i) / θ
    · congr 2; simp only [bil, mul_sum]; /-> ⊢ ∑ x_1 ∈ range m, ∑ i ∈ range m, t ^ 2 * (x x_1 * sym H x_1 i * x i) = ∑ x_1 ∈ range m, ∑ x_2 ∈ range m, t * x x_1 * sym H x_1 x_2 * (t * x x_2) -/ sring
  --> ⊢ ∀ i < m, ∀ j < m, CC (f i) (f j) / (2 * π) - ∑ k ∈ range NN, ip (f i) (ph (uc k)) * ip (f j) (ph (uc k)) = sym H i j
  intro i hi j hj
  --> i : ℕ;  hi : i < m;  j : ℕ;  hj : j < m
  simp only [ph, ip_lcr r5 (hf _), ← hB i hi, ← hB j hj, sym]; split_ifs with h
  --> h : j ≤ i
  --> ⊢ CC (f i) (f j) / (2 * π) - ∑ x ∈ range NN, (∑ x_1 ∈ range NN, uc x x_1 * B i x_1) * ∑ x_1 ∈ range NN, uc x x_1 * B j x_1 = H i j
  · rw [hH i hi j hj, if_pos h, hC i hi j h]
  --> h : ¬j ≤ i
  --> ⊢ CC (f i) (f j) / (2 * π) - ∑ x ∈ range NN, (∑ x_1 ∈ range NN, uc x x_1 * B i x_1) * ∑ x_1 ∈ range NN, uc x x_1 * B j x_1 = H j i
  · rw [hH j hj i hi, if_pos (by omega), hC j hj i (by omega), CC_comm (hf i) (hf j)]; congr 1; /-> ⊢ … = ∑ k ∈ range NN, (∑ n ∈ range NN, uc k n * B j n) * ∑ n ∈ range NN, uc k n * B i n -/ sring
lemma c11_eq {l L} (h : l ≠ 1) (H : L ≠ 1) : c11 l i L j = CC (gg l i) (gg L j) :=
  (i4_eq (m := 1) (j := 0) (M := 1) (J := 0) h H 8).trans (by simp only [gg1 F.g, mul_one, KK8])
lemma covC_eq (i) (hi : i < sz 10) (j) (hj : j < sz 10) : covC i j = if j ≤ i then c11 10 i 10 j / (2*π) - ∑ k ∈ range NN, (∑ n ∈ range NN, uc k n * pq 10 i 5 n) * ∑ n ∈ range NN, uc k n * pq 10 j 5 n else 0 := by
  have U := F.n.2.2.1.1
  --> U : ∀ k < NN, uir k < 8 ∧ ∀ s < 8, ∀ i < NN, uc k i = chi (uir k) s * uc k (pm 5 s i)
  have e (i) (hi : i < sz 10) (k) (hk : k < NN) : ∑ n ∈ range NN, uc k n * pq 10 i 5 n = chi (uir k) (i%8) * covU (i/8) k := by
    obtain ⟨-, c, a, X⟩ := F.p.2.2.2.1.2.2 i hi
    --> c : gc 10 i = gc 10 (i / 8 * 8);  a : da 10 i = da 10 (i / 8 * 8)
    --> X : ∀ k < 3, dx 10 i k = sgn (i % 8) k * dx 10 (i / 8 * 8) k
    have gx' : gX 10 i = Rf (i%8) (gX 10 (i/8*8)) := by ext k; /-> hk : k✝ < NN;  k : Fin 3  ⊢ (gX 10 i).ofLp k = (Rf (i % 8) (gX 10 (i / 8 * 8))).ofLp k -/ simp [gX, Rf, gx, X k k.2, mul_div_assoc]
    have s : i%8 < 8 := by omega
    simp only [covU, covS, pq_eq (l := 10) (by simp), ← ip_lcr r5 (gg_ra (l := 10) (by simp) _)]
    --> ⊢ ip (gg 10 i) (lc NN (uc k) (gg 5)) = chi (uir k) (i % 8) * ip (gg 10 (i / 8 * 8)) (lc NN (uc k) (gg 5))
    rw [ip, ip, ← integral_const_mul, ← int_Rf (i%8)]; icong
    --> x : Space
    --> ⊢ gg 10 i (Rf (i % 8) x) * lc NN (uc k) (gg 5) (Rf (i % 8) x) = chi (uir k) (i % 8) * (gg 10 (i / 8 * 8) x * lc NN (uc k) (gg 5) x)
    rw [NN, lc_Rf F.g (by simp) s ((U k hk).2 _ s)]; simp only [gg, ga, gx', Rf_dist]; rw [← a, ← c]; /-> ⊢ gc 10 i * rexp ((-if 10 = 1 then 0 else max (da 10 i) 1e-7 / 50) * ‖x - gX 10 (i / 8 * 8)‖ ^ 2) * (chi (uir k) (i % 8) * lc (sz 5) (uc k) (gg 5) x) = chi (uir k) (i % 8) * (gc 10 i * rexp ((-if 10 = 1 then 0 else max (da 10 i) 1e-7 / 50) * ‖x - gX 10 (i / 8 * 8)‖ ^ 2) * lc (sz 5) (uc k) (gg 5) x) -/ ring
  refine if_congr .rfl (congrArg₂ (·-·) rfl ?_) rfl
  --> ⊢ ∑ t ∈ range 8, chi t (i % 8) * chi t (j % 8) * covP (i / 8) (j / 8) t = …
  simp only [covP, mul_sum (range NN) _ (chi _ _ * _)]; rw [sum_comm]; refine sc fun k hk => ?_
  --> k : ℕ;  hk : k < NN
  --> ⊢ (∑ x ∈ range 8, chi x (i % 8) * chi x (j % 8) * if uir k = x then covU (i / 8) k * covU (j / 8) k else 0) = …
  rw [e i hi k hk, e j hj k hk]; simp [(U k hk).1]; /-> ⊢ chi (uir k) (i % 8) * chi (uir k) (j % 8) * (covU (i / 8) k * covU (j / 8) k) = chi (uir k) (i % 8) * covU (i / 8) k * (chi (uir k) (j % 8) * covU (j / 8) k) -/ ring
lemma xi (hξ : Trial ξ) (ho : Perp ξ) : ∫ x, (5 * GP 9 x - GP 0 x + cst - par 4 + par 5 * GP 3 x) * ξ x^2 ≤ (par 2 + par 6) * TT ξ ξ - par 3 / 2 * ∫ x, (1-GP 2 x) * gradSq ξ x := by
  obtain ⟨-, p6, pc, P⟩ := F.n.2.2.1
  --> p6 : 0 < par 6;  pc : ∀ i < sz 10, 0 < gc 10 i
  --> P : psd (sz 10) fun i j => (if i = j then gc 10 i / √(ga 10 i / π) ^ 3 else 0) - (if j ≤ i then covC i j else covC j i) / par 6
  have a := ga_pos (l := 10) (by simp); have g := gg_ra (l := 10) (by simp)
  --> a : ∀ (i : ℕ), 0 < ga 10 i;  g : ∀ (i : ℕ), Rapid (gg 10 i)
  let z (i) := √(ga 10 i/π)^3 / gc 10 i * ip (gg 10 i) ξ
  have h := F.pdu (m := sz 10) (H := covC) hξ ho g p6 (fun i j => c11 10 i 10 j) (fun i j => pq 10 i 5 j) F.covC_eq (fun _ _ _ _ => F.c11_eq (by simp) (by simp)) (fun _ _ _ => pq_eq (by simp)) z 1
  --> h : 2 * 1 * ip (lc (sz 10) z (gg 10)) ξ ≤ par 6 * TT ξ ξ + 1 ^ 2 * bil (sz 10) (sz 10) (sym covC) z z / par 6
  have P := pb P z
  --> P : 0 ≤ bil (sz 10) (sz 10) (fun i j => …) z z
  have e : bil (sz 10) (sz 10) (fun i j => if i = j then gc 10 i / √(ga 10 i/π)^3 else 0) z z = ∑ i ∈ range (sz 10), z i * ip (gg 10 i) ξ := sc fun i hi => by
    --> i : ℕ;  hi : i < sz 10
    --> ⊢ ∑ j ∈ range (sz 10), z i * (fun i j => if i = j then gc 10 i / √(ga 10 i / π) ^ 3 else 0) i j * z j = z i * ip (gg 10 i) ξ
    have := pc i hi; have := a i; simp [hi, z, -sqrt_div, -sqrt_div']; /-> this✝ : 0 < gc 10 i;  this : 0 < ga 10 i  ⊢ √(ga 10 i / π) ^ 3 / gc 10 i * ip (gg 10 i) ξ * (gc 10 i / √(ga 10 i / π) ^ 3) * (√(ga 10 i / π) ^ 3 / gc 10 i * ip (gg 10 i) ξ) = √(ga 10 i / π) ^ 3 / gc 10 i * ip (gg 10 i) ξ * ip (gg 10 i) ξ -/ field_simp
  rw [bil_sub, bil_div, e] at P; rw [ip_lc g hξ.rapid] at h
  --> h : 2 * 1 * ∑ i ∈ range (sz 10), z i * ip (gg 10 i) ξ ≤ …
  --> P : 0 ≤ ∑ i ∈ range (sz 10), z i * ip (gg 10 i) ξ - bil (sz 10) (sz 10) (fun i j => if j ≤ i then covC i j else covC j i) z z / par 6
  have k : ∫ x, GP 10 x * ξ x^2 ≤ (∫ x, (∑ i ∈ range (sz 10), gg 10 i x / ga 10 i) * gradSq ξ x) / 2 + ∑ i ∈ range (sz 10), z i * ip (gg 10 i) ξ := by
    simp only [GP, lc, one_mul, sum_mul, div_mul_eq_mul_div]; isplit
    --> ⊢ ∑ i ∈ range (sz 10), ∫ (a : Space), gg 10 i a * ξ a ^ 2 ≤ (∑ x ∈ range (sz 10), (∫ (a : Space), gg 10 x a * gradSq ξ a) / ga 10 x) / 2 + …
    rw [sum_div, ← sum_add_distrib]; refine sle fun i hi => ?_
    --> i : ℕ;  hi : i < sz 10
    --> ⊢ ∫ (a : Space), gg 10 i a * ξ a ^ 2 ≤ (∫ (a : Space), gg 10 i a * gradSq ξ a) / ga 10 i / 2 + z i * ip (gg 10 i) ξ
    have c := pc i hi; have := a i
    --> c : 0 < gc 10 i;  this : 0 < ga 10 i
    simp only [z, ip, gg, mul_assoc, integral_const_mul]
    --> ⊢ gc 10 i * ∫ (a : Space), rexp (-ga 10 i * ‖a - gX 10 i‖ ^ 2) * ξ a ^ 2 ≤ (gc 10 i * ∫ (a : Space), rexp (-ga 10 i * ‖a - gX 10 i‖ ^ 2) * gradSq ξ a) / ga 10 i / 2 + √(ga 10 i / π) ^ 3 / gc 10 i * (gc 10 i * ((∫ (a : Space), rexp (-ga 10 i * ‖a - gX 10 i‖ ^ 2) * ξ a) * (gc 10 i * ∫ (a : Space), rexp (-ga 10 i * ‖a - gX 10 i‖ ^ 2) * ξ a)))
    refine (mul_le_mul_of_nonneg_left (poinc this (gX 10 i) hξ) c.le).trans_eq ?_
    --> ⊢ gc 10 i * ((∫ (x : Space), rexp (-ga 10 i * ‖x - gX 10 i‖ ^ 2) * gradSq ξ x) / (2 * ga 10 i) + √(ga 10 i / π) ^ 3 * (∫ (x : Space), rexp (-ga 10 i * ‖x - gX 10 i‖ ^ 2) * ξ x) ^ 2) = …
    generalize (∫ x, exp (-ga 10 i * ‖x-gX 10 i‖^2) * ξ x) = A; generalize (∫ x, exp (-ga 10 i * ‖x-gX 10 i‖^2) * gradSq ξ x) = B
    --> A B : ℝ
    --> ⊢ gc 10 i * (B / (2 * ga 10 i) + √(ga 10 i / π) ^ 3 * A ^ 2) = gc 10 i * B / ga 10 i / 2 + √(ga 10 i / π) ^ 3 / gc 10 i * (gc 10 i * (A * (gc 10 i * A)))
    field_simp
  have c1 : ∫ x, (∑ i ∈ range (sz 10), gg 10 i x / ga 10 i) * gradSq ξ x ≤ ∫ x, (par 2 * gradSq ξ x - par 3 * ((1-GP 2 x) * gradSq ξ x)) :=
    integral_mono (by fp) (by fp) fun x => by linear_combination mul_le_mul_of_nonneg_right (cover F.g F.p x).1 (gs_nn ξ x)
  conv_rhs at c1 => simp (disch := fun_prop) only [integral_sub, integral_const_mul]
  --> c1 : … ≤ (par 2 * ∫ (a : Space), gradSq ξ a) - par 3 * ∫ (a : Space), (1 - GP 2 a) * gradSq ξ a
  refine le_trans (b := ∫ x, GP 10 x * ξ x^2) (integral_mono (by fp) (by fp) fun x => mul_le_mul_of_nonneg_right (cover F.g F.p x).2 (sq_nonneg (ξ x))) ?_
  --> ⊢ ∫ (x : Space), GP 10 x * ξ x ^ 2 ≤ …
  rw [TT_self] at h ⊢; unfold sym at h; simp only [one_pow, one_mul] at h; /-> h : … ≤ par 6 * ((∫ (p : Space), gradSq ξ p) / 2) + bil (sz 10) (sz 10) (fun i j => if j ≤ i then covC i j else covC j i) z z / par 6  ⊢ ∫ (x : Space), GP 10 x * ξ x ^ 2 ≤ (par 2 + par 6) * ((∫ (p : Space), gradSq ξ p) / 2) - … -/ linarith
lemma ext (L : Fn → ℝ) (hL : ∀ c, L (lc (sz 7) c (gg 7)) = ∑ n ∈ range (sz 7), c n * L (gg 7 n)) (hm : m < NG+MM) {a : ℝ} {b : ℕ → ℝ} (ha : a = L (gg 6 m)) (hb : ∀ n < sz 7, b n = L (gg 7 n)) :
    (if m < NG then a else ∑ n ∈ range (sz 7), od 7 (m-NG) n * b n) = L (fl m) := by
  unfold fl cat; split_ifs; /-> h✝ : m < NG  ⊢ a = L (gg 6 m) -/ exact ha
  --> h✝ : ¬m < NG  ⊢ ∑ n ∈ range (sz 7), od 7 (m - NG) n * b n = L (orb 7 (m - NG))
  rw [F.o7.orb_eq (by omega), hL]; /-> ⊢ ∑ n ∈ range (sz 7), od 7 (m - NG) n * b n = ∑ n ∈ range (sz 7), od 7 (m - NG) n * L (gg 7 n) -/ exact sc fun n hn => by rw [hb n hn]
omit F in
lemma vf_lc (f i) : vf f i = lc (sz f) (fun _ => 1) fun t x => gg 5 i x * gg f t x := by rw [← mul_lc]; funext x; /-> x : Space  ⊢ vf f i x = gg 5 i x * lc (sz f) (fun x => 1) (gg f) x -/ exact mul_comm _ _
lemma rB_eq (p) (hi : i < DD) (j) : rB p i j = ip (RR p i) (gg 5 j) := by
  unfold rB RR cat; split_ifs
  --> h✝ : i < NN
  --> ⊢ ∑ f ∈ range 5, pcf p f * mP i j f = ip ((fun i => lc 5 (pcf p) fun f => vf f i) i) (gg 5 j)
  · rw [ip_lc (fun _ => vf_r _ _) (r5 j)]; /-> ⊢ ∑ f ∈ range 5, pcf p f * mP i j f = ∑ i_1 ∈ range 5, pcf p i_1 * ip (vf i_1 i) (gg 5 j) -/ exact sc fun f _ => congrArg _ (i3_eq (by simp))
  --> h✝ : ¬i < NN  ⊢ sff j (i - NN) = ip (fl (i - NN)) (gg 5 j)
  · rw [ip_comm]; /-> ⊢ sff j (i - NN) = ip (gg 5 j) (fl (i - NN)) -/ exact F.ext (ip _) (fun _ => ip_lcr (gg_ra (by simp)) (r5 j)) (by unfold DD at hi; omega) (pq_eq (by simp)) fun _ _ => pq_eq (by simp)
lemma rC_eq (p) (hi : i < DD) (hj : j ≤ i) : rC p i j = CC (RR p i) (RR p j) := by
  have r (f i t) : Rapid fun x => gg 5 i x * gg f t x := (r5 i).mul_slow (gg_sl _ _)
  have L {u} (hu : Rapid u) (c) := IK_r (n := sz 7) (x := c) wC (gg_ra (l := 7) (by simp)) hu
  --> L : ∀ {u : Space → ℝ}, Rapid u → ∀ (c : ℕ → ℝ), IK (fun x => ‖x‖⁻¹) u (lc (sz 7) c (gg 7)) = ∑ i ∈ range (sz 7), c i * IK (fun x => ‖x‖⁻¹) u (gg 7 i)
  unfold DD at hi
  --> hi : i < NN + NG + MM
  unfold rC RR cat; split_ifs with a b b
  --> a : i < NN;  b : j < NN
  --> ⊢ ∑ f ∈ range 5, ∑ g ∈ range 5, pcf p f * gram1 i j f g * pcf p g = CC ((fun i => lc 5 (pcf p) fun f => vf f i) i) ((fun i => lc 5 (pcf p) fun f => vf f i) j)
  · rw [CC, IK_ll wC (fun _ => vf_r _ _) fun _ => vf_r _ _]; refine bil_congr fun f hf g hg => ?_
    --> f : ℕ;  hf : f < 5;  g : ℕ;  hg : g < 5  ⊢ gram1 i j f g = IK (fun x => ‖x‖⁻¹) (vf f i) (vf g j)
    have k (i j f g) (hi : i < NN) (hj : j < NN) (hf : f < 5) (hg : g < 5) (h : gorb 5 j ≤ gorb 5 i) : gram0 (gorb 5 i) (pm 5 (gsg 5 i) j) f g = CC (vf f i) (vf g j) := by
      obtain ⟨s, e, -⟩ := F.n.2.1 i hi
      --> s : gsg 5 i < 8;  e : grep 5 (gorb 5 i) = pm 5 (gsg 5 i) i
      have v (f i) (hf : f < 5) (hi : i < NN) {s} (hs : s < 8) : (fun x => vf f i (Rf s x)) = vf f (pm 5 s i) := by
        funext x; simp only [vf]; /-> x : Space  ⊢ GP f (Rf s x) * gg 5 i (Rf s x) = GP f x * gg 5 (pm 5 s i) x -/ rw [GP_Rf F.g (by omega) hs, gg_pm F.g (by simp) hs hi]
      rw [gram0, (F.n.2.1 j hj).2.2 _ s, if_pos h, e, ← KK8, ← IK_Rf (gsg 5 i), v _ _ hf hi s, v _ _ hg hj s, vf_lc, vf_lc, IK_ll (KK_w 8) (r _ _) (r _ _)]
      --> ⊢ ∑ t ∈ range (sz f), ∑ u ∈ range (sz g), c22 f (pm 5 (gsg 5 i) i) t g (pm 5 (gsg 5 i) j) u = bil (sz f) (sz g) (fun i_1 j_1 => IK (KK 8) (fun x => gg 5 (pm 5 (gsg 5 i) i) x * gg f i_1 x) fun x => gg 5 (pm 5 (gsg 5 i) j) x * gg g j_1 x) (fun x => 1) fun x => 1
      refine sc fun t _ => sc fun u _ => ?_; simp only [one_mul, mul_one]; /-> t : ℕ;  x✝¹ : t < sz f;  u : ℕ;  x✝ : u < sz g  ⊢ … = IK (KK 8) (fun x => gg 5 (pm 5 (gsg 5 i) i) x * gg f t x) fun x => gg 5 (pm 5 (gsg 5 i) j) x * gg g u x -/ exact i4_eq (l := 5) (L := 5) (by simp) (by simp) 8
    unfold gram1; split_ifs with h; /-> h : gorb 5 j ≤ gorb 5 i  ⊢ gram0 (gorb 5 i) (pm 5 (gsg 5 i) j) f g = IK (fun x => ‖x‖⁻¹) (vf f i) (vf g j) -/ exact k _ _ _ _ a b hf hg h
    --> h : ¬gorb 5 j ≤ gorb 5 i
    --> ⊢ gram0 (gorb 5 j) (pm 5 (gsg 5 j) i) g f = IK (fun x => ‖x‖⁻¹) (vf f i) (vf g j)
    exact (k _ _ _ _ b a hg hf (by omega)).trans (CC_comm (vf_r _ _) (vf_r _ _))
  --> a : i < NN;  b : ¬j < NN
  --> ⊢ ∑ f ∈ range 5, ∑ g ∈ range 5, pcf p f * gram1 i j f g * pcf p g = CC ((fun i => lc 5 (pcf p) fun f => vf f i) i) (fl (j - NN))
  · omega
  --> a : ¬i < NN;  b : j < NN
  --> ⊢ ∑ f ∈ range 5, pcf p f * cvf j (i - NN) f = CC (fl (i - NN)) ((fun i => lc 5 (pcf p) fun f => vf f i) j)
  · rw [CC_comm (fl_r _) (lc_rapid fun _ => vf_r _ _), CC, IK_l wC (fun _ => vf_r _ _) (fl_r _)]; refine sc fun f _ => congrArg _ ?_
    --> f : ℕ;  x✝ : f < 5  ⊢ cvf j (i - NN) f = IK (fun x => ‖x‖⁻¹) (vf f j) (fl (i - NN))
    have k (l n) (h : l = 0 ∨ n < sz 7) : cvr j l n f = CC (vf f j) (gg (l+6) n) := by
      rw [cvr, if_pos h, vf_lc, CC, IK_l wC (r _ _) (gg_ra (by simp) _)]; refine sc fun t _ => ?_
      --> t : ℕ;  x✝ : t < sz f
      --> ⊢ c21 f j t (l + 6) n = 1 * IK (fun x => ‖x‖⁻¹) (fun x => gg 5 j x * gg f t x) (gg (l + 6) n)
      exact (i4_eq (l := 5) (i := j) (m := f) (j := t) (L := l+6) (I := n) (M := 1) (J := 0) (by simp) (by simp) 8).trans (by simp only [gg1 F.g, mul_one, one_mul]; /-> ⊢ (IK (KK 8) (fun x => gg 5 j x * gg f t x) fun x => gg (l + 6) n x) = … -/ rfl)
    exact F.ext (CC _) (L (vf_r _ _)) (by omega) (k 0 _ (by simp)) fun n hn => k 1 n (.inr hn)
  --> a : ¬i < NN;  b : ¬j < NN  ⊢ cff (i - NN) (j - NN) = CC (fl (i - NN)) (fl (j - NN))
  · have k (l n) : cfr l n (i-NN) = CC (fl (i-NN)) (gg (l+6) n) := by
      have g := gg_ra (l := l+6) (by simp) n
      --> g : Rapid (gg (l + 6) n)
      rw [CC_comm (fl_r _) g]; /-> ⊢ cfr l n (i - NN) = CC (gg (l + 6) n) (fl (i - NN)) -/ exact F.ext (CC _) (L g) (by omega) (F.c11_eq (by simp) (by simp)) fun _ _ => F.c11_eq (by simp) (by simp)
    exact F.ext (CC _) (L (fl_r _)) (by omega) (k 0 _) fun n _ => k 1 n
lemma Po_eq (p x) : Po p x = GP 0 x - cst - spar p 0 - ksh p (‖x‖^2) := by
  simp [Po, lc, sum_range_succ, pcf, GP1 F.g, GPs F.p x, ksh]; /-> ⊢ GP 0 x + (-cst - spar p 0 - spar p 1 - spar p 2 - spar p 3) + spar p 1 * (1 - (1 - EE (‖x‖ ^ 2) ^ 2) ^ 3) + spar p 2 * EE (‖x‖ ^ 2) + spar p 3 * (1 - (1 - EE (‖x‖ ^ 2)) ^ 3) = GP 0 x - cst - spar p 0 - (spar p 1 * (1 - EE (‖x‖ ^ 2) ^ 2) ^ 3 + spar p 2 * (1 - EE (‖x‖ ^ 2)) + spar p 3 * (1 - EE (‖x‖ ^ 2)) ^ 3) -/ ring
lemma side (p) (hξ : Trial ξ) (ho : Perp ξ) (hθ : 0 < θ) (c s) (hu : u = fun x => ph c x + ξ x) :
    bil DD DD (lagr p θ) (cat NN c s) (cat NN c s) - 2 * dt (NG+MM) s (fun m => ip (fl m) u) + (1 - epsH - par 2 - par 6 - θ) * TT ξ ξ +
      par 3 / 2 * (∫ x, (1-GP 2 x) * gradSq ξ x) + ∫ x, (Po p x - GP 0 x + cst - par 4 + par 5 * GP 3 x) * ξ x^2 ≤ TT u u + ∫ x, (Ut x + (Po p x - GP 0 x + cst)) * u x^2 := by
  have tu : Trial u := by rw [hu]; /-> ⊢ Trial fun x => ph c x + ξ x -/ fp
  have h := F.pdu (m := DD) (H := rH p) hξ ho (RR_r p) hθ (rC p) (rB p) (fun _ _ _ _ => rfl) (fun _ a _ b => F.rC_eq p a b) (fun _ a => F.rB_eq p a) (cat NN c s) (-1)
  --> h : 2 * -1 * ip (lc DD (cat NN c s) (RR p)) ξ ≤ θ * TT ξ ξ + (-1) ^ 2 * bil DD DD (sym (rH p)) (cat NN c s) (cat NN c s) / θ
  have D : DD = NN+(NG+MM) := add_assoc _ _ _
  have R1 : lc NN c (RR p) = fun x => Po p x * ph c x := by
    funext x; simp only [lc, ph, mul_sum]; refine sc fun i hi => ?_; simp only [RR, cat, hi, if_true, Po, lc, vf, sum_mul, mul_sum]; /-> x : Space;  i : ℕ;  hi : i < NN  ⊢ ∑ i_1 ∈ range 5, c i * (pcf p i_1 * (GP i_1 x * gg 5 i x)) = ∑ i_1 ∈ range 5, pcf p i_1 * GP i_1 x * (c i * gg 5 i x) -/ sring
  have R {w : Fn} (hw : Rapid w) : ip (lc DD (cat NN c s) (RR p)) w = (∫ x, Po p x * ph c x * w x) + dt (NG+MM) s fun m => ip (fl m) w := by
    rw [ip_lc (RR_r p) hw, D, sum_cat (fun i t => t * ip (RR p i) w), ← ip_lc (RR_r p) hw, R1]; simp only [RR, cat_add]; /-> ⊢ ip (fun x => Po p x * ph c x) w + ∑ x ∈ range (NG + MM), s x * ip (fl x) w = … -/ rfl
  have B (n) (hn : n ≤ DD) (x) : bil n NN (rB p) x c = ip (lc n x (RR p)) (ph c) := by
    rw [ph, ip_ll (RR_r p) r5]; /-> ⊢ bil n NN (rB p) x c = bil n NN (fun i j => ip (RR p i) (gg 5 j)) x c -/ exact bil_congr fun i hi j _ => F.rB_eq p (by omega) j
  have L : bil DD DD (lagr p θ) (cat NN c s) (cat NN c s) = bil NN NN mH c c - bil NN NN (rB p) c c + 2 * bil DD NN (rB p) (cat NN c s) c - bil DD DD (sym (rH p)) (cat NN c s) (cat NN c s) / θ := by
    unfold lagr; rw [bil_sub, bil_div, D, bil_row (B := fun _ _ => 0), bil_add, bil_col (B := fun _ _ => 0), bil_mul, bil_tr (A := rB p), bil_sub, bil_zero, bil_zero, add_zero, add_zero]; /-> ⊢ … + 2 * bil (NN + (NG + MM)) NN (rB p) (cat NN c s) c - bil (NN + (NG + MM)) (NN + (NG + MM)) (fun i j => if j ≤ i then rH p i j else rH p j i) (cat NN c s) (cat NN c s) / θ = bil NN NN mH c c - bil NN NN (rB p) c c + 2 * bil (NN + (NG + MM)) NN (rB p) (cat NN c s) c - bil (NN + (NG + MM)) (NN + (NG + MM)) (sym (rH p)) (cat NN c s) (cat NN c s) / θ -/ rfl
  have H : bil NN NN mH c c = (1-epsH) * TT (ph c) (ph c) - 1.25 * ip (fun x => GP 9 x * ph c x) (ph c) := by
    unfold mH ph; rw [bil_sub, bil_mul, bil_mul, TT_ll g5, mul_lc, ip_ll (fun _ => by fp) r5, F.mT_eq]; /-> ⊢ (1 - epsH) * bil NN NN (fun i j => TT (gg 5 i) (gg 5 j)) c c - 1.25 * bil NN NN (fun i j => i3 5 i 5 j 9) c c = (1 - epsH) * bil NN NN (fun i j => TT (gg 5 i) (gg 5 j)) c c - 1.25 * bil NN NN (fun i j => ip (fun p => GP 9 p * gg 5 i p) (gg 5 j)) c c -/ simp only [i3_eq (l := 5) (by simp)]
  have T : TT u u = TT (ph c) (ph c) + TT ξ ξ := by simpa [hu, TT_comm ξ (ph c), ho c] using TT_sq (c := 1) (ph_t c) hξ
  have S : dt (NG+MM) s (fun m => ip (fl m) u) = dt (NG+MM) s (fun m => ip (fl m) (ph c)) + dt (NG+MM) s fun m => ip (fl m) ξ := by
    simp only [dt, ip, hu, mul_add]; isplit; /-> ⊢ ∑ x ∈ range (NG + MM), s x * ((∫ (a : Space), fl x a * ph c a) + ∫ (a : Space), fl x a * ξ a) = (∑ i ∈ range (NG + MM), s i * ∫ (x : Space), fl i x * ph c x) + ∑ i ∈ range (NG + MM), s i * ∫ (x : Space), fl i x * ξ x -/ simp only [mul_add, sum_add_distrib]
  have U := Ut_ge F.p tu; have X := F.xi hξ ho
  --> U : (1 - epsH) * TT u u + ∫ (x : Space), (GP 0 x - GP 9 x - cst) * u x ^ 2 ≤ TT u u + ∫ (x : Space), Ut x * u x ^ 2
  --> X : ∫ (x : Space), (5 * GP 9 x - GP 0 x + cst - par 4 + par 5 * GP 3 x) * ξ x ^ 2 ≤ (par 2 + par 6) * TT ξ ξ - par 3 / 2 * ∫ (x : Space), (1 - GP 2 x) * gradSq ξ x
  have I : 0 ≤ ∫ x, ((Ut x + (Po p x - GP 0 x + cst)) * u x^2 - Ut x * u x^2 + (GP 0 x - GP 9 x - cst) * u x^2 - Po p x * ph c x * ph c x - 2 * (Po p x * ph c x * ξ x) + 1.25 * (GP 9 x * ph c x * ph c x) + (5 * GP 9 x - GP 0 x + cst - par 4 + par 5 * GP 3 x) * ξ x^2 - (Po p x - GP 0 x + cst - par 4 + par 5 * GP 3 x) * ξ x^2) :=
    integral_nonneg fun x => (mul_nonneg (GP9 F.p x) (sq_nonneg (ph c x/2 - 2*ξ x))).trans_eq (by simp only [hu]; /-> x : Space  ⊢ GP 9 x * (ph c x / 2 - 2 * ξ x) ^ 2 = (Ut x + (Po p x - GP 0 x + cst)) * (ph c x + ξ x) ^ 2 - Ut x * (ph c x + ξ x) ^ 2 + (GP 0 x - GP 9 x - cst) * (ph c x + ξ x) ^ 2 - Po p x * ph c x * ph c x - 2 * (Po p x * ph c x * ξ x) + 1.25 * (GP 9 x * ph c x * ph c x) + (5 * GP 9 x - GP 0 x + cst - par 4 + par 5 * GP 3 x) * ξ x ^ 2 - … -/ ring)
  revert I; isplit; intro I
  --> ⊢ … + ∫ (a : Space), (Po p a - GP 0 a + cst - par 4 + par 5 * GP 3 a) * ξ a ^ 2 ≤ TT u u + ∫ (a : Space), (Ut a + (Po p a - GP 0 a + cst)) * u a ^ 2
  rw [L, H, B _ le_rfl, B _ (by omega), R1, R (ph_t c).rapid, S]; rw [R hξ.rapid] at h
  --> h : 2 * -1 * ((∫ (x : Space), Po p x * ph c x * ξ x) + dt (NG + MM) s fun m => ip (fl m) ξ) ≤ …
  --> ⊢ ((1 - epsH) * TT (ph c) (ph c) - 1.25 * ip (fun x => GP 9 x * ph c x) (ph c) - ip (fun x => Po p x * ph c x) (ph c) + 2 * ((∫ (x : Space), Po p x * ph c x * ph c x) + dt (NG + MM) s fun m => ip (fl m) (ph c)) - bil DD DD (sym (rH p)) (cat NN c s) (cat NN c s) / θ - 2 * ((dt (NG + MM) s fun m => ip (fl m) (ph c)) + dt (NG + MM) s fun m => ip (fl m) ξ) + … + …) + … ≤ …
  rw [T] at U ⊢; simp only [ip, neg_one_sq, one_mul] at h ⊢; linarith
lemma mK_eq (c) : bil NN NN mK c c = (∫ x, (1-GP 4 x) * gradSq (ph c) x) / 2 := by
  have : bil NN NN (fun i j => ikin 5 i j 4) c c = ∫ x, GP 4 x * gradSq (ph c) x / 2 := by
    trans ∫ x, ∑ i ∈ range NN, ∑ j ∈ range NN, c i * c j * (GP 4 x * ∑ k, pd (unit k) (gg 5 i) x * pd (unit k) (gg 5 j) x / 2)
    --> ⊢ … = ∫ (x : Space), ∑ i ∈ range NN, ∑ j ∈ range NN, c i * c j * (GP 4 x * ∑ k, pd (unit k) (gg 5 i) x * pd (unit k) (gg 5 j) x / 2)
    · isplit; simp only [bil, ikin_eq (l := 5) (by simp), WT]; /-> ⊢ ∑ x ∈ range NN, ∑ x_1 ∈ range NN, (c x * ∫ (x_2 : Space), GP 4 x_2 * ∑ k, pd (unit k) (gg 5 x) x_2 * pd (unit k) (gg 5 x_1) x_2 / 2) * c x_1 = ∑ x ∈ range NN, ∑ x_1 ∈ range NN, c x * c x_1 * ∫ (a : Space), GP 4 a * ∑ k, pd (unit k) (gg 5 x) a * pd (unit k) (gg 5 x_1) a / 2 -/ sring
    --> ⊢ ∫ (x : Space), ∑ i ∈ range NN, ∑ j ∈ range NN, c i * c j * (GP 4 x * ∑ k, pd (unit k) (gg 5 i) x * pd (unit k) (gg 5 j) x / 2) = …
    · icong; simp only [gradSq, ph, pd_lc (gg_d 5), lc, sq, sum_mul_sum, Fin.sum_univ_three]; simp only [← sum_add_distrib, mul_sum, sum_div]; /-> x : Space  ⊢ (long) -/ sring
  unfold mK; rw [bil_sub, this, F.mT_eq, ← TT_ll g5, ← ph, TT_self]; simp only [sub_mul, one_mul]; isplit; /-> ⊢ (∫ (p : Space), gradSq (ph c) p) / 2 - (∫ (a : Space), GP 4 a * gradSq (ph c) a) / 2 = ((∫ (p : Space), gradSq (ph c) p) - ∫ (a : Space), GP 4 a * gradSq (ph c) a) / 2 -/ ring
def _root_.BH.wh (i t : ℕ) : Fn := fun x => hermiteGauss (ga 5 i + ga 4 (t/2)) (fun m => wdel t m) (pX 5 i 4 (t/2) - x)
omit F in
lemma hgw (t p) (X : Space) : hermiteGauss p (fun m => wdel t m) X = -2*p*(if t%2 = 0 then X 0 else X 1) * exp (-p*‖X‖^2) := by
  have a (x) : qm_gauss_derivative 0 p x = 1 := by rw [qm_gauss_derivative]; /-> ⊢ (if 0 = 0 then 1 else -2 * p * if 0 = 1 then x else x * qm_gauss_derivative (0 - 1) p x + ↑(0 - 1) * qm_gauss_derivative (0 - 2) p x) = 1 -/ rfl
  have b (x) : qm_gauss_derivative 1 p x = -2*p*x := by rw [qm_gauss_derivative]; /-> ⊢ (if 1 = 0 then 1 else -2 * p * if 1 = 1 then x else x * qm_gauss_derivative (1 - 1) p x + ↑(1 - 1) * qm_gauss_derivative (1 - 2) p x) = -2 * p * x -/ simp
  rcases Nat.mod_two_eq_zero_or_one t with h | h <;> simp [hermiteGauss, wdel, h, Fin.prod_univ_three, a, b]
omit F in
lemma wh_r (i t) : Rapid (wh i t) := by have := gaa (l := 5) (by simp) i 4 (t/2); /-> this : 0 < ga 5 i + ga 4 (t / 2) -/ exact Trial.rapid (by unfold wh; /-> ⊢ Trial fun x => hermiteGauss (ga 5 i + ga 4 (t / 2)) (fun m => wdel t ↑m) (pX 5 i 4 (t / 2) - x) -/ fun_prop (disch := assumption))
lemma wf_lc (i) : wf i = lc 6 (wco i) (wh i) := by
  funext x
  --> x : Space  ⊢ wf i x = lc 6 (wco i) (wh i) x
  have k (t) (ht : t < 3) : gg 4 t x * dA (gg 5 i) x = wco i (2*t) * wh i (2*t) x + wco i (2*t+1) * wh i (2*t+1) x := by
    have := gaa (l := 5) (by simp) i 4 t
    --> this : 0 < ga 5 i + ga 4 t
    have z : gg 4 t x * dA (gg 5 i) x = ga 5 i * (x 0 * gx 5 i 1 - x 1 * gx 5 i 0) * (gg 5 i x * gg 4 t x) := by simp only [dA, pd_gg, Fin.val_zero, Fin.val_one]; /-> ⊢ gg 4 t x * ((x.ofLp 0 * (-2 * ga 5 i * (x.ofLp 1 - gx 5 i 1) * gg 5 i x) - x.ofLp 1 * (-2 * ga 5 i * (x.ofLp 0 - gx 5 i 0) * gg 5 i x)) / 2) = … -/ ring
    have X (k) (hk : k < 3) : gx 4 t k = 0 := by simp [gx, F.p.2.2.1.1 2 (by simp) t ht k hk]
    rw [z, gmul (by simp), hg0]
    --> ⊢ ga 5 i * (x.ofLp 0 * gx 5 i 1 - x.ofLp 1 * gx 5 i 0) * (pco 5 i 4 t * rexp (-(ga 5 i + ga 4 t) * ‖pX 5 i 4 t - x‖ ^ 2)) = …
    unfold wco wh; rw [hgw, hgw, show 2*t/2 = t by omega, show (2*t+1)/2 = t by omega]; generalize rexp _ = e
    --> e : ℝ  ⊢ (long)
    simp [pX, pcx, X]; field_simp; /-> ⊢ … * pco 5 i 4 t * e * (ga 5 i + ga 4 t) = ga 5 i * pco 5 i 4 t * e * (-(gx 5 i 1 * (ga 5 i * gx 5 i 0 - x.ofLp 0 * (ga 5 i + ga 4 t))) + gx 5 i 0 * (ga 5 i * gx 5 i 1 - x.ofLp 1 * (ga 5 i + ga 4 t))) -/ ring
  simp only [wf, GP, lc, F.p.2.2.1.2.2.2.1, sum_range_succ, sum_range_zero]
  --> ⊢ (0 + 1 * gg 4 0 x + 1 * gg 4 1 x + 1 * gg 4 2 x) * dA (gg 5 i) x = 0 + wco i 0 * wh i 0 x + wco i 1 * wh i 1 x + wco i 2 * wh i 2 x + wco i 3 * wh i 3 x + wco i 4 * wh i 4 x + wco i 5 * wh i 5 x
  linear_combination k 0 (by simp) + k 1 (by simp) + k 2 (by simp)
lemma mW_eq (i j) : mW i j = ip (wf i) (gg 5 j) := by
  rw [F.wf_lc, ip_lc (wh_r i) (r5 j)]; refine sc fun t _ => congrArg _ ?_
  --> t : ℕ;  x✝ : t < 6  ⊢ wov i t j = ip (wh i t) (gg 5 j)
  rw [ip_comm]; simp only [ip, gg, mul_assoc, integral_const_mul, wh]
  --> ⊢ wov i t j = gc 5 j * ∫ (a : Space), rexp (-ga 5 j * ‖a - gX 5 j‖ ^ 2) * hermiteGauss (ga 5 i + ga 4 (t / 2)) (fun m => wdel t ↑m) (pX 5 i 4 (t / 2) - a)
  rw [hermiteGauss_gaussian (gaa (by simp) ..) (ga_nn ..), hgw, ndd]; simp only [wov]
  rcases Nat.mod_two_eq_zero_or_one t with h | h <;> rw [h] <;> rfl
lemma mW_bil (c d) : bil NN NN mW c d = ∫ x, GP 4 x * dA (ph c) x * ph d x := by
  rw [← ip, dA_ph, ph, ip_ll wf_r r5]; /-> ⊢ bil NN NN mW c d = bil NN NN (fun i j => ip (wf i) (gg 5 j)) c d -/ simp only [← F.mW_eq]
lemma wdual (hξ : Trial ξ) (ho : Perp ξ) (hθ : 0 < θ) (c) (t : ℝ) : 2 * t * (∫ x, GP 4 x * dA (ph c) x * ξ x) ≤ θ * TT ξ ξ + t^2 * bil NN NN (sym wH) c c / θ := by
  rw [← ip, dA_ph]
  --> ⊢ 2 * t * ip (lc NN c wf) ξ ≤ θ * TT ξ ξ + t ^ 2 * bil NN NN (sym wH) c c / θ
  refine F.pdu hξ ho wf_r hθ (fun i j => ∑ t ∈ range 6, ∑ u ∈ range 6, if wco i t = 0 ∨ wco j u = 0 then 0 else wco i t * wcc i t j u * wco j u) mW (fun _ _ _ _ => rfl) (fun i _ j _ => ?_) (fun i _ => F.mW_eq i) c t
  --> i : ℕ;  x✝¹ : i < NN;  j : ℕ;  x✝ : j ≤ i
  --> ⊢ (∑ t ∈ range 6, ∑ u ∈ range 6, if wco i t = 0 ∨ wco j u = 0 then 0 else wco i t * wcc i t j u * wco j u) = CC (wf i) (wf j)
  rw [F.wf_lc, F.wf_lc, CC, IK_ll wC (wh_r _) (wh_r _)]; refine sc fun t _ => sc fun u _ => ?_
  --> t : ℕ;  x✝¹ : t < 6;  u : ℕ;  x✝ : u < 6
  --> ⊢ (if wco i t = 0 ∨ wco j u = 0 then 0 else wco i t * wcc i t j u * wco j u) = wco i t * (fun i_1 j_1 => IK (fun x => ‖x‖⁻¹) (wh i i_1) (wh j j_1)) t u * wco j u
  split_ifs with h; /-> h : wco i t = 0 ∨ wco j u = 0  ⊢ 0 = wco i t * (fun i_1 j_1 => IK (fun x => ‖x‖⁻¹) (wh i i_1) (wh j j_1)) t u * wco j u -/ rcases h with h | h <;> simp [h]
  --> h : ¬(wco i t = 0 ∨ wco j u = 0)  ⊢ wco i t * wcc i t j u * wco j u = …
  refine congrArg₂ (·*·) (congrArg₂ (·*·) rfl ?_) rfl; simp only [IK, wh, ← div_eq_mul_inv]
  --> ⊢ wcc i t j u = ∫ (x : Space) (y : Space), hermiteGauss (ga 5 i + ga 4 (t / 2)) (fun m => wdel t ↑m) (pX 5 i 4 (t / 2) - x) * hermiteGauss (ga 5 j + ga 4 (u / 2)) (fun m => wdel u ↑m) (pX 5 j 4 (u / 2) - y) / ‖x - y‖
  rw [hermiteGauss_repulsion (gaa (by simp) ..) (gaa (by simp) ..), hermiteCoulomb_eq]; simp only [wcc]; refine congrArg₂ (·*·) rfl ?_
  have z (t) : wdel t 2 = 0 := if_neg (by omega)
  have o : wdel u 0 + wdel u 1 = 1 := by unfold wdel; /-> ⊢ ((if 0 = u % 2 then 1 else 0) + if 1 = u % 2 then 1 else 0) = 1 -/ split_ifs <;> omega
  simp [z, o, pt, pdat, pX]
end F1
end BH
end
end

-- Module Sdp
section
noncomputable section
set_option maxHeartbeats 300000
namespace BH
open QM Finset Real Numerics
abbrev T4 := ℕ → ℕ → ℕ → ℕ → ℝ
def S2 (n m : ℕ) (f : Mx) := ∑ p ∈ range n, ∑ q ∈ range m, f p q
def S4 (f : T4) := ∑ p ∈ range MM, ∑ q ∈ range MM, ∑ r ∈ range MM, ∑ s ∈ range MM, f p q r s
lemma S4a (f : T4) : S4 f = S4 fun p q r s => f q p r s := sum_comm
lemma S4b (f : T4) : S4 f = S4 fun p q r s => f p r q s := sc fun _ _ => sum_comm
lemma S4c (f : T4) : S4 f = S4 fun p q r s => f p q s r := sc fun _ _ => sc fun _ _ => sum_comm
lemma S4flat (f : T4) : S4 f = S2 (MM*MM) (MM*MM) fun i j => f (i/MM) (i%MM) (j/MM) (j%MM) := by
  unfold S4 S2; rw [← sum_range_div_mod]; /-> ⊢ ∑ p ∈ range (MM * MM), ∑ r ∈ range MM, ∑ s ∈ range MM, f (p / MM) (p % MM) r s = ∑ p ∈ range (MM * MM), ∑ q ∈ range (MM * MM), (fun i j => …) p q -/ exact sc fun _ _ => (sum_range_div_mod ..).symm
lemma S2c (n m f) : S2 n m f = S2 m n fun p q => f q p := sum_comm
lemma zg_psd (n c t) : psd n (zg c t) := fun x => by
  have := sum_nonneg fun b (_ : b ∈ range 8) => psd_gram n (range (frank c t b)) (fun i k => if flab t i = b then fac c t (frow t i) k else 0) x
  --> this : 0 ≤ ∑ i ∈ range 8, ∑ i_1 ∈ range n, ∑ j ∈ range n, x i_1 * (fun i_2 j => ∑ a ∈ range (frank c t i), (if flab t i_2 = i then fac c t (frow t i_2) a else 0) * if flab t j = i then fac c t (frow t j) a else 0) i_1 j * x j
  refine this.trans_eq ?_
  --> ⊢ ∑ i ∈ range 8, ∑ i_1 ∈ range n, ∑ j ∈ range n, x i_1 * (fun i_2 j => ∑ a ∈ range (frank c t i), (if flab t i_2 = i then fac c t (frow t i_2) a else 0) * if flab t j = i then fac c t (frow t j) a else 0) i_1 j * x j = …
  rw [← sum_comm_cycle]; refine sc fun i _ => sc fun j _ => ?_
  --> i : ℕ;  x✝¹ : i < n;  j : ℕ;  x✝ : j < n
  --> ⊢ ∑ z ∈ range 8, x i * (fun i j => ∑ a ∈ range (frank c t z), (if flab t i = z then fac c t (frow t i) a else 0) * if flab t j = z then fac c t (frow t j) a else 0) i j * x j = x i * zg c t i j * x j
  rw [← sum_mul, ← mul_sum]; congr 2
  --> ⊢ ∑ i_1 ∈ range 8, (fun i j => ∑ a ∈ range (frank c t i_1), (if flab t i = i_1 then fac c t (frow t i) a else 0) * if flab t j = i_1 then fac c t (frow t j) a else 0) i j = zg c t i j
  simp [zg]; /-> ⊢ (if flab t j < 8 then if flab t i = flab t j then ∑ x ∈ range (frank c t (flab t j)), fac c t (frow t i) x * fac c t (frow t j) x else 0 else 0) = if flab t i = flab t j ∧ flab t i < 8 then ∑ k ∈ range (frank c t (flab t i)), fac c t (frow t i) k * fac c t (frow t j) k else 0 -/ split_ifs <;> first | omega | simp_all
lemma zg_nn (n c t) (u : ℕ → Fock) : 0 ≤ S2 n n fun p q => zg c t p q * inner ℝ (u p) (u q) := Fock.sum_inner_nonneg (zg_psd n c t) u
lemma z4_nn (c t) (u : ℕ → ℕ → Fock) : 0 ≤ S4 fun p q r s => z4 c t p q r s * inner ℝ (u p q) (u r s) := by
  rw [S4flat]; /-> ⊢ 0 ≤ S2 (MM * MM) (MM * MM) fun i j => z4 c t (i / MM) (i % MM) (j / MM) (j % MM) * inner ℝ (u (i / MM) (i % MM)) (u (j / MM) (j % MM)) -/ simpa only [z4, Nat.div_add_mod'] using zg_nn (MM*MM) c t fun i => u (i/MM) (i%MM)
lemma zg_symm (c t i j) : zg c t i j = zg c t j i := by
  by_cases h : flab t i = flab t j <;> simp [zg, h, mul_comm, eq_comm]
lemma sitel {n} (P : Prop) [Decidable P] (f : ℕ → ℝ) : ∑ i ∈ range n, (if P then f i else 0) = if P then ∑ i ∈ range n, f i else 0 := by simp
open SpinOrbitals
lemma dsum {n p} (f : ℕ → ℝ) (h : p < n) : ∑ q ∈ range n, δ p q * f q = f p := by simp [δ, h]
section
variable (m : SpinOrbitals (· % 2) (spinCount 6 3))
def g1 (p q : ℕ) := ∑ s ∈ range 2, m.γ (2*p+s) (2*q+s)
def g2 (p q r s : ℕ) := ∑ a ∈ range 2, ∑ b ∈ range 2, m.Γ (2*p+a) (2*q+b) (2*r+a) (2*s+b)
lemma integer (I : Finset ℕ) : ∀ (k : ℤ) (u : Fock), 0 ≤ (k:ℝ)*(k-1) * inner ℝ u u - 2*(k-1) * ∑ p ∈ I, inner ℝ (m.a p u) (m.a p u) + ∑ p ∈ I, ∑ q ∈ I, inner ℝ (m.a q (m.a p u)) (m.a q (m.a p u)) := by
  induction I using Finset.induction_on with
  | empty =>
    --> ⊢ ∀ (k : ℤ) (u : Fock), 0 ≤ ↑k * (↑k - 1) * inner ℝ u u - 2 * (↑k - 1) * ∑ p ∈ ∅, inner ℝ ((m.a p) u) ((m.a p) u) + ∑ p ∈ ∅, ∑ q ∈ ∅, …
    intro k u; simp only [sum_empty, mul_zero, sub_zero, add_zero]
    --> k : ℤ;  u : Fock  ⊢ 0 ≤ ↑k * (↑k - 1) * inner ℝ u u
    exact mul_nonneg (mod_cast (by rcases le_or_gt k 0 with h | h <;> nlinarith : 0 ≤ k*(k-1))) real_inner_self_nonneg
  | insert r I hr ih =>
    --> r : ℕ;  hr : r ∉ I
    --> ih : ∀ (k : ℤ) (u : Fock), 0 ≤ ↑k * (↑k - 1) * inner ℝ u u - 2 * (↑k - 1) * ∑ p ∈ I, inner ℝ ((m.a p) u) ((m.a p) u) + ∑ p ∈ I, ∑ q ∈ I, inner ℝ ((m.a q) ((m.a p) u)) ((m.a q) ((m.a p) u))
    --> ⊢ ∀ (k : ℤ) (u : Fock), 0 ≤ ↑k * (↑k - 1) * inner ℝ u u - 2 * (↑k - 1) * ∑ p ∈ insert r I, inner ℝ ((m.a p) u) ((m.a p) u) + ∑ p ∈ insert r I, ∑ q ∈ insert r I, …
    intro k u
    --> k : ℤ;  u : Fock
    have a := ih (k-1) (m.a r u); have b := ih k (m.c r u)
    --> a : 0 ≤ ↑(k - 1) * (↑(k - 1) - 1) * inner ℝ ((m.a r) u) ((m.a r) u) - 2 * (↑(k - 1) - 1) * ∑ p ∈ I, inner ℝ ((m.a p) ((m.a r) u)) ((m.a p) ((m.a r) u)) + ∑ p ∈ I, ∑ q ∈ I, inner ℝ ((m.a q) ((m.a p) ((m.a r) u))) ((m.a q) ((m.a p) ((m.a r) u)))
    --> b : 0 ≤ ↑k * (↑k - 1) * inner ℝ ((m.c r) u) ((m.c r) u) - 2 * (↑k - 1) * ∑ p ∈ I, inner ℝ ((m.a p) ((m.c r) u)) ((m.a p) ((m.c r) u)) + ∑ p ∈ I, ∑ q ∈ I, inner ℝ ((m.a q) ((m.a p) ((m.c r) u))) ((m.a q) ((m.a p) ((m.c r) u)))
    have e (p) (hp : p ∈ I) (w) : m.a p (m.c r w) = -m.c r (m.a p w) := by rw [m.ac]; /-> ⊢ δ p r • w - (m.c r) ((m.a p) w) = -(m.c r) ((m.a p) w) -/ simp [δ, show p ≠ r by grind]
    have z : inner ℝ (m.a r (m.a r u)) (m.a r (m.a r u)) = 0 := by
      have := congrArg (inner ℝ (m.a r (m.a r u))) (m.aa r r u); rw [inner_neg_right] at this; /-> this : inner ℝ ((m.a r) ((m.a r) u)) ((m.a r) ((m.a r) u)) = -inner ℝ ((m.a r) ((m.a r) u)) ((m.a r) ((m.a r) u)) -/ linarith
    simp +contextual only [e, map_neg, inner_neg_neg, m.inner_c, δ, if_true, one_mul, sum_sub_distrib] at b
    --> b : 0 ≤ ↑k * (↑k - 1) * (inner ℝ u u - inner ℝ ((m.a r) u) ((m.a r) u)) - 2 * (↑k - 1) * (∑ x ∈ I, inner ℝ ((m.a x) u) ((m.a x) u) - ∑ x ∈ I, inner ℝ ((m.a r) ((m.a x) u)) ((m.a r) ((m.a x) u))) + (∑ x ∈ I, ∑ x_1 ∈ I, inner ℝ ((m.a x_1) ((m.a x) u)) ((m.a x_1) ((m.a x) u)) - ∑ x ∈ I, ∑ x_1 ∈ I, inner ℝ ((m.a r) ((m.a x_1) ((m.a x) u))) ((m.a r) ((m.a x_1) ((m.a x) u))))
    have f (p) : m.a p (m.a r u) = -m.a r (m.a p u) := m.aa ..
    have g (p q) : m.a q (m.a r (m.a p u)) = -m.a r (m.a q (m.a p u)) := m.aa ..
    simp only [sum_insert hr, sum_add_distrib, z]
    --> ⊢ 0 ≤ ↑k * (↑k - 1) * inner ℝ u u - 2 * (↑k - 1) * (inner ℝ ((m.a r) u) ((m.a r) u) + ∑ p ∈ I, inner ℝ ((m.a p) u) ((m.a p) u)) + (0 + ∑ q ∈ I, inner ℝ ((m.a q) ((m.a r) u)) ((m.a q) ((m.a r) u)) + (∑ x ∈ I, inner ℝ ((m.a r) ((m.a x) u)) ((m.a r) ((m.a x) u)) + ∑ x ∈ I, ∑ q ∈ I, inner ℝ ((m.a q) ((m.a x) u)) ((m.a q) ((m.a x) u))))
    simp only [f, g, map_neg, inner_neg_neg] at a ⊢; push_cast at a; /-> a : 0 ≤ (↑k - 1) * (↑k - 1 - 1) * inner ℝ ((m.a r) u) ((m.a r) u) - 2 * (↑k - 1 - 1) * ∑ x ∈ I, inner ℝ ((m.a r) ((m.a x) u)) ((m.a r) ((m.a x) u)) + ∑ x ∈ I, ∑ x_1 ∈ I, inner ℝ ((m.a r) ((m.a x_1) ((m.a x) u))) ((m.a r) ((m.a x_1) ((m.a x) u)))  ⊢ 0 ≤ … + (0 + … + (∑ x ∈ I, inner ℝ ((m.a r) ((m.a x) u)) ((m.a r) ((m.a x) u)) + …)) -/ linarith
lemma sum2 (n) (f : ℕ → ℝ) : ∑ i ∈ range (2*n), f i = ∑ p ∈ range n, (f (2*p) + f (2*p+1)) := by
  induction n with
  | zero => simp
  | succ n ih => simp only [Nat.mul_succ, sum_range_succ, ih]; ring
lemma d00 (p q) : δ (2*p) (2*q) = δ p q := by simp [δ]
lemma d11 (p q) : δ (2*p+1) (2*q+1) = δ p q := by simp [δ]
lemma d01 (p q) : δ (2*p) (2*q+1) = 0 := if_neg (by omega)
lemma d10 (p q) : δ (2*p+1) (2*q) = 0 := if_neg (by omega)
macro "spn" : tactic => `(tactic| simp only [g1, g2, sum_range_succ, sum_range_zero, zero_add, add_zero, d00, d11, d01, d10])
lemma S4_add (f g : T4) : S4 (fun p q r s => f p q r s + g p q r s) = S4 f + S4 g := by simp only [S4, sum_add_distrib]
lemma outside (c t) (v : ℕ → Fock) : 0 ≤ S2 MM MM fun i j => zg c t i j * (inner ℝ (v i) (m.total 0 (v j)) + inner ℝ (v i) (m.total 1 (v j)) - ∑ r ∈ range MM, (inner ℝ (m.a (2*r) (v i)) (m.a (2*r) (v j)) + inner ℝ (m.a (2*r+1) (v i)) (m.a (2*r+1) (v j)))) := by
  have k (s) (hs : s < 2) := psd_trace (m.psd_outside (s := s) (I := (range MM).image (2*·+s)) (by simp; omega) MM v) (zg_psd MM c t) fun _ _ _ _ => zg_symm ..
  --> k : ∀ s < 2, 0 ≤ ∑ i ∈ range MM, ∑ j ∈ range MM, (inner ℝ (v i) ((m.total s) (v j)) - ∑ r ∈ image (fun x => 2 * x + s) (range MM), inner ℝ ((m.a r) (v i)) ((m.a r) (v j))) * zg c t i j
  refine (add_nonneg (k 0 (by simp)) (k 1 (by simp))).trans_eq ?_
  --> ⊢ ∑ i ∈ range MM, ∑ j ∈ range MM, (inner ℝ (v i) ((m.total 0) (v j)) - ∑ r ∈ image (fun x => 2 * x + 0) (range MM), inner ℝ ((m.a r) (v i)) ((m.a r) (v j))) * zg c t i j + ∑ i ∈ range MM, ∑ j ∈ range MM, (inner ℝ (v i) ((m.total 1) (v j)) - ∑ r ∈ image (fun x => 2 * x + 1) (range MM), inner ℝ ((m.a r) (v i)) ((m.a r) (v j))) * zg c t i j = …
  simp only [S2, ← sum_add_distrib]; refine sc fun i _ => sc fun j _ => ?_
  --> i : ℕ;  x✝¹ : i < MM;  j : ℕ;  x✝ : j < MM  ⊢ (long)
  rw [sum_image (by intro a _ b _; simp), sum_image (by intro a _ b _; simp)]; simp only [sum_add_distrib, add_zero]; /-> ⊢ (inner ℝ (v i) ((m.total 0) (v j)) - ∑ x ∈ range MM, inner ℝ ((m.a (2 * x)) (v i)) ((m.a (2 * x)) (v j))) * zg c t i j + (inner ℝ (v i) ((m.total 1) (v j)) - ∑ x ∈ range MM, inner ℝ ((m.a (2 * x + 1)) (v i)) ((m.a (2 * x + 1)) (v j))) * zg c t i j = zg c t i j * (… - (∑ x ∈ range MM, inner ℝ ((m.a (2 * x)) (v i)) ((m.a (2 * x)) (v j)) + ∑ x ∈ range MM, inner ℝ ((m.a (2 * x + 1)) (v i)) ((m.a (2 * x + 1)) (v j)))) -/ ring
lemma sdp0 (c) : 0 ≤ sdpc c + S2 MM MM (fun p q => sdph c p q * g1 m p q) + S4 fun p q r s => sdpv c p q r s * g2 m p q r s := by
  let E (a b p q : ℕ) := m.c (2*q+b) (m.a (2*p+a) m.Ψ)
  have G0 : 0 ≤ S4 fun p q r s => z4 c 0 p q r s * (δ q s * g1 m p r + g2 m p s q r) := by
    refine (z4_nn c 0 fun p q => E 0 0 p q + E 1 1 p q).trans_eq ?_
    --> ⊢ (S4 fun p q r s => z4 c 0 p q r s * inner ℝ (E 0 0 p q + E 1 1 p q) (E 0 0 r s + E 1 1 r s)) = …
    congr 1; funext p q r s; simp only [E, inner_add_left, inner_add_right, m.G]; spn
    --> p q r s : ℕ  ⊢ (long)
    simp only [fun a b => m.Γ_swap_right a b (2*r), fun a b => m.Γ_swap_right a b (2*r+1)]; ring
  have G1 : 0 ≤ S4 fun p q r s => z4 c 1 p q r s * (3 * (δ q s * g1 m p r) - g2 m p s q r - 2 * g2 m p s r q) := by
    have a := add_nonneg (z4_nn c 1 (E 0 1)) (z4_nn c 1 (E 1 0))
    --> a : 0 ≤ (S4 fun p q r s => z4 c 1 p q r s * inner ℝ (E 0 1 p q) (E 0 1 r s)) + S4 fun p q r s => z4 c 1 p q r s * inner ℝ (E 1 0 p q) (E 1 0 r s)
    refine (add_nonneg (z4_nn c 1 fun p q => E 0 0 p q - E 1 1 p q) (add_nonneg a a)).trans_eq ?_
    --> ⊢ (S4 fun p q r s => z4 c 1 p q r s * inner ℝ (E 0 0 p q - E 1 1 p q) (E 0 0 r s - E 1 1 r s)) + (((S4 fun p q r s => z4 c 1 p q r s * inner ℝ (E 0 1 p q) (E 0 1 r s)) + S4 fun p q r s => z4 c 1 p q r s * inner ℝ (E 1 0 p q) (E 1 0 r s)) + ((S4 fun p q r s => z4 c 1 p q r s * inner ℝ (E 0 1 p q) (E 0 1 r s)) + S4 fun p q r s => z4 c 1 p q r s * inner ℝ (E 1 0 p q) (E 1 0 r s))) = …
    simp only [← S4_add]
    --> ⊢ (S4 fun p q r s => … + (… + … + (… + …))) = …
    congr 1; funext p q r s; simp only [E, inner_sub_left, inner_sub_right, m.G]; spn
    --> p q r s : ℕ  ⊢ (long)
    simp only [fun a b => m.Γ_swap_right a b (2*r), fun a b => m.Γ_swap_right a b (2*r+1)]; ring
  have Q : 0 ≤ S4 fun p q r s => z4 c 2 p q r s * (4 * (δ p r * δ q s) - 2 * (δ p s * δ q r) - 2 * (δ p r * g1 m q s) - 2 * (δ q s * g1 m p r) + δ p s * g1 m q r + δ q r * g1 m p s + g2 m p q r s) := by
    have k (a b : ℕ) := z4_nn c 2 fun p q => m.c (2*p+a) (m.c (2*q+b) m.Ψ)
    --> k : ∀ (a b : ℕ), 0 ≤ S4 fun p q r s => z4 c 2 p q r s * inner ℝ ((m.c (2 * p + a)) ((m.c (2 * q + b)) m.Ψ)) ((m.c (2 * r + a)) ((m.c (2 * s + b)) m.Ψ))
    refine (add_nonneg (add_nonneg (k 0 0) (k 0 1)) (add_nonneg (k 1 0) (k 1 1))).trans_eq ?_
    simp only [← S4_add]
    congr 1; funext p q r s; simp only [m.Q]; spn
    --> p q r s : ℕ  ⊢ (long)
    simp only [m.Γ_comm (2*r), m.Γ_comm (2*r+1), m.γ_comm (2*r), m.γ_comm (2*r+1), m.γ_comm (2*s), m.γ_comm (2*s+1)]; ring
  have γ (p q) : inner ℝ (m.a p m.Ψ) (m.a q m.Ψ) = m.γ p q := rfl
  have Γ (p q r s) : inner ℝ (m.a q (m.a p m.Ψ)) (m.a s (m.a r m.Ψ)) = m.Γ p q r s := rfl
  have C : 0 ≤ S2 MM MM fun p q => zg c 3 p q * (5 * g1 m p q - ∑ r ∈ range MM, g2 m p r q r) := by
    refine (add_nonneg (outside m c 3 fun p => m.a (2*p) m.Ψ) (outside m c 3 fun p => m.a (2*p+1) m.Ψ)).trans_eq ?_
    simp only [S2, ← sum_add_distrib]; refine sc fun p _ => sc fun q _ => ?_
    --> p : ℕ;  x✝¹ : p < MM;  q : ℕ;  x✝ : q < MM  ⊢ (long)
    simp only [m.total_a, m.total_Ψ, map_smul, inner_sub_right, real_inner_smul_right, γ, Γ]; spn
    simp [δ, spinCount, sum_add_distrib]; ring
  have H : 0 ≤ S2 MM MM fun p q => zg c 4 p q * (δ p q * (12 - 2 * ∑ r ∈ range MM, g1 m r r) - 5 * g1 m p q + ∑ r ∈ range MM, g2 m p r q r) := by
    refine (add_nonneg (outside m c 4 fun p => m.c (2*p) m.Ψ) (outside m c 4 fun p => m.c (2*p+1) m.Ψ)).trans_eq ?_
    simp only [S2, ← sum_add_distrib]; refine sc fun p hp => sc fun q hq => ?_
    --> p : ℕ;  hp : p < MM;  q : ℕ;  hq : q < MM  ⊢ (long)
    have k (r p q) : inner ℝ (m.a r (m.c p m.Ψ)) (m.a r (m.c q m.Ψ)) = δ r p * δ r q - δ r p * m.γ r q - δ r q * m.γ r p + δ p q * m.γ r r - m.Γ p r q r := by
      have a (p) : inner ℝ m.Ψ (m.c p (m.a r m.Ψ)) = m.γ r p := by rw [real_inner_comm, m.adjoint, γ]
      simp only [m.ac, inner_sub_left, inner_sub_right, real_inner_smul_left, real_inner_smul_right, m.normal, m.G, a]
      --> ⊢ δ r q * (δ r p * 1) - δ r q * inner ℝ ((m.c p) ((m.a r) m.Ψ)) m.Ψ - (δ r p * m.γ r q - (δ p q * m.γ r r - m.Γ r q r p)) = …
      rw [m.adjoint, γ, m.Γ_swap_left r q, m.Γ_swap_right q r, m.Γ_comm q r]; /-> ⊢ δ r q * (δ r p * 1) - δ r q * m.γ r p - (δ r p * m.γ r q - (δ p q * m.γ r r - - -m.Γ p r q r)) = … -/ ring
    simp only [k, m.total_c, m.total_Ψ, map_smul, inner_add_right, real_inner_smul_right, m.inner_c, γ, m.normal]; spn
    have ds {p} (f : ℕ → ℝ) (h : p < MM) : ∑ q ∈ range MM, δ q p * f q = f p := by simp [δ, h]
    simp only [zero_mul, sub_zero, zero_add, sum_add_distrib, sum_sub_distrib, ← mul_sum, ds _ hp, ds _ hq, sum_const_zero]
    rw [m.γ_comm (2*q), m.γ_comm (2*q+1)]; generalize δ p q = d; simp [δ, spinCount]; /-> d : ℝ  ⊢ (long) -/ ring
  have N : 0 ≤ 30 - 10 * ∑ r ∈ range MM, g1 m r r + S2 MM MM fun p q => g2 m p q p q := by
    have := integer m (range (2*MM)) 6 m.Ψ
    --> this : 0 ≤ ↑6 * (↑6 - 1) * inner ℝ m.Ψ m.Ψ - 2 * (↑6 - 1) * ∑ p ∈ range (2 * MM), inner ℝ ((m.a p) m.Ψ) ((m.a p) m.Ψ) + ∑ p ∈ range (2 * MM), ∑ q ∈ range (2 * MM), inner ℝ ((m.a q) ((m.a p) m.Ψ)) ((m.a q) ((m.a p) m.Ψ))
    simp only [γ, Γ, m.normal, sum2, sum_add_distrib] at this; spn; simp only [S2, sum_add_distrib]; push_cast at this; linarith
  have N := mul_nonneg (sq_nonneg (fsc c 0)) N
  --> N : 0 ≤ fsc c 0 ^ 2 * (30 - 10 * ∑ r ∈ range MM, g1 m r r + S2 MM MM fun p q => g2 m p q p q)
  generalize g1 m = g at *; generalize g2 m = G at *
  --> g : ℕ → ℕ → ℝ;  G : ℕ → ℕ → ℕ → ℕ → ℝ
  --> G0 : 0 ≤ S4 fun p q r s => z4 c 0 p q r s * (δ q s * g p r + G p s q r)
  --> G1 : 0 ≤ S4 fun p q r s => z4 c 1 p q r s * (3 * (δ q s * g p r) - G p s q r - 2 * G p s r q)
  --> Q : 0 ≤ S4 fun p q r s => z4 c 2 p q r s * (… - 2 * (δ p r * g q s) - 2 * (δ q s * g p r) + δ p s * g q r + δ q r * g p s + G p q r s)
  --> C : 0 ≤ S2 MM MM fun p q => zg c 3 p q * (5 * g p q - ∑ r ∈ range MM, G p r q r)
  --> H : 0 ≤ S2 MM MM fun p q => zg c 4 p q * (δ p q * (12 - 2 * ∑ r ∈ range MM, g r r) - 5 * g p q + ∑ r ∈ range MM, G p r q r)
  --> N✝ : 0 ≤ 30 - 10 * ∑ r ∈ range MM, g r r + S2 MM MM fun p q => G p q p q
  --> N : 0 ≤ fsc c 0 ^ 2 * (30 - 10 * ∑ r ∈ range MM, g r r + S2 MM MM fun p q => G p q p q)
  --> ⊢ 0 ≤ (sdpc c + S2 MM MM fun p q => sdph c p q * g p q) + S4 fun p q r s => sdpv c p q r s * G p q r s
  have p1 (Z : T4) : S4 (fun p q r s => Z p r s q * G p q r s) = S4 fun p q r s => Z p q r s * G p s q r := by rw [S4b, S4c]
  have p2 (Z : T4) : S4 (fun p q r s => Z p s r q * G p q r s) = S4 fun p q r s => Z p q r s * G p s r q := by rw [S4b, S4c, S4b]
  have q1 (f : ℕ → Mx) : ∑ p ∈ range MM, ∑ q ∈ range MM, ∑ r ∈ range MM, f p q r = ∑ p ∈ range MM, ∑ q ∈ range MM, ∑ r ∈ range MM, f p r q := sc fun _ _ => sum_comm
  have q2 (f : ℕ → Mx) : ∑ p ∈ range MM, ∑ q ∈ range MM, ∑ r ∈ range MM, f p q r = ∑ p ∈ range MM, ∑ q ∈ range MM, ∑ r ∈ range MM, f q r p := sum_comm_cycle
  have a1 := p1 (z4 c 0); have a2 := p1 (z4 c 1); have a3 := p2 (z4 c 1)
  --> a1 : (S4 fun p q r s => z4 c 0 p r s q * G p q r s) = S4 fun p q r s => z4 c 0 p q r s * G p s q r
  --> a2 : (S4 fun p q r s => z4 c 1 p r s q * G p q r s) = S4 fun p q r s => z4 c 1 p q r s * G p s q r
  --> a3 : (S4 fun p q r s => z4 c 1 p s r q * G p q r s) = S4 fun p q r s => z4 c 1 p q r s * G p s r q
  have b (t) := q1 fun p q b => z4 c t p b q b * g p q
  --> b : ∀ (t : ℕ), ∑ p ∈ range MM, ∑ q ∈ range MM, ∑ r ∈ range MM, z4 c t p r q r * g p q = ∑ p ∈ range MM, ∑ q ∈ range MM, ∑ r ∈ range MM, z4 c t p q r q * g p r
  have b1 := q1 fun p q b => z4 c 2 p b b q * g p q
  --> b1 : ∑ p ∈ range MM, ∑ q ∈ range MM, ∑ r ∈ range MM, z4 c 2 p r r q * g p q = ∑ p ∈ range MM, ∑ q ∈ range MM, ∑ r ∈ range MM, z4 c 2 p q q r * g p r
  have b2 := q2 fun p q b => z4 c 2 b p b q * g p q
  --> b2 : ∑ p ∈ range MM, ∑ q ∈ range MM, ∑ r ∈ range MM, z4 c 2 r p r q * g p q = ∑ p ∈ range MM, ∑ q ∈ range MM, ∑ r ∈ range MM, z4 c 2 p q p r * g q r
  have b3 := q2 fun p q b => z4 c 2 b p q b * g p q
  --> b3 : ∑ p ∈ range MM, ∑ q ∈ range MM, ∑ r ∈ range MM, z4 c 2 r p q r * g p q = ∑ p ∈ range MM, ∑ q ∈ range MM, ∑ r ∈ range MM, z4 c 2 p q r p * g q r
  have b4 (t) := q1 fun p q b => zg c t p q * G p b q b
  --> b4 : ∀ (t : ℕ), ∑ p ∈ range MM, ∑ q ∈ range MM, ∑ r ∈ range MM, zg c t p q * G p r q r = ∑ p ∈ range MM, ∑ q ∈ range MM, ∑ r ∈ range MM, zg c t p r * G p q r q
  unfold sdph
  --> ⊢ 0 ≤ (sdpc c + S2 MM MM fun p q => (∑ b ∈ range MM, (z4 c 0 p b q b + z4 c 1 p b q b - 2 * z4 c 2 b p b q - 2 * z4 c 2 p b q b + z4 c 2 b p q b + z4 c 2 p b b q) + 5 * (zg c 3 p q - zg c 4 p q) + if p = q then -2 * ∑ b ∈ range MM, zg c 4 b b - 10 * fsc c 0 ^ 2 else 0) * g p q) + …
  generalize ht : ∑ b ∈ range MM, zg c 4 b b = tr
  --> tr : ℝ;  ht : ∑ b ∈ range MM, zg c 4 b b = tr
  --> ⊢ 0 ≤ (sdpc c + S2 MM MM fun p q => (… + if p = q then -2 * tr - 10 * fsc c 0 ^ 2 else 0) * g p q) + …
  generalize hg : ∑ b ∈ range MM, g b b = tg at H N
  --> tg : ℝ;  hg : ∑ b ∈ range MM, g b b = tg
  --> H : 0 ≤ S2 MM MM fun p q => zg c 4 p q * (δ p q * (12 - 2 * tg) - 5 * g p q + ∑ r ∈ range MM, G p r q r)
  --> N : 0 ≤ fsc c 0 ^ 2 * (30 - 10 * tg + S2 MM MM fun p q => G p q p q)
  have H1 : S2 MM MM (fun p q => zg c 4 p q * (δ p q * (12-2*tg))) = tr * (12-2*tg) := by
    rw [← ht, sum_mul]; /-> ⊢ (S2 MM MM fun p q => zg c 4 p q * (δ p q * (12 - 2 * tg))) = ∑ i ∈ range MM, zg c 4 i i * (12 - 2 * tg) -/ exact sc fun p hp => by simp [δ, hp]
  simp only [S2, mul_add, mul_sub (zg _ _ _ _), sum_add_distrib, sum_sub_distrib, mul_sum] at H H1 C
  --> H : 0 ≤ ∑ x ∈ range MM, ∑ x_1 ∈ range MM, zg c 4 x x_1 * (δ x x_1 * (12 - 2 * tg)) - ∑ x ∈ range MM, ∑ x_1 ∈ range MM, zg c 4 x x_1 * (5 * g x x_1) + ∑ x ∈ range MM, ∑ x_1 ∈ range MM, ∑ i ∈ range MM, zg c 4 x x_1 * G x i x_1 i
  --> H1 : ∑ x ∈ range MM, ∑ x_1 ∈ range MM, zg c 4 x x_1 * (δ x x_1 * (12 - 2 * tg)) = tr * (12 - 2 * tg)
  --> C : 0 ≤ ∑ x ∈ range MM, ∑ x_1 ∈ range MM, zg c 3 x x_1 * (5 * g x x_1) - ∑ x ∈ range MM, ∑ x_1 ∈ range MM, ∑ i ∈ range MM, zg c 3 x x_1 * G x i x_1 i
  simp only [mul_left_comm _ (5:ℝ), ← mul_sum _ _ (5:ℝ)] at H C
  --> H : 0 ≤ … - 5 * ∑ i ∈ range MM, ∑ i_1 ∈ range MM, zg c 4 i i_1 * g i i_1 + …
  --> C : 0 ≤ 5 * ∑ i ∈ range MM, ∑ i_1 ∈ range MM, zg c 3 i i_1 * g i i_1 - …
  simp +contextual only [S4, S2, sdpc, sdpv, δ, mul_add, mul_sub, add_mul, sub_mul, sum_mul, div_mul_eq_mul_div, mul_assoc, mul_left_comm (z4 _ _ _ _ _ _) (2:ℝ), mul_left_comm (z4 _ _ _ _ _ _) (3:ℝ), mul_left_comm (z4 _ _ _ _ _ _) (4:ℝ), ite_mul, mul_ite, zero_mul, mul_zero, one_mul, mul_one, sum_add_distrib, sum_sub_distrib, sitel, sum_ite_eq, if_true, ← sum_div, ← mul_sum, ht, hg, mul_comm (z4 _ _ _ _ _ _) (4:ℝ), mul_comm (z4 _ _ _ _ _ _) (2:ℝ)] at G0 G1 Q a1 a2 a3 N ⊢
  --> G0 : 0 ≤ ∑ x ∈ range MM, ∑ x_1 ∈ range MM, ∑ x_2 ∈ range MM, z4 c 0 x x_1 x_2 x_1 * g x x_2 + ∑ x ∈ range MM, ∑ x_1 ∈ range MM, ∑ x_2 ∈ range MM, ∑ x_3 ∈ range MM, z4 c 0 x x_1 x_2 x_3 * G x x_3 x_1 x_2
  --> G1 : 0 ≤ 3 * ∑ i ∈ range MM, ∑ i_1 ∈ range MM, ∑ i_2 ∈ range MM, z4 c 1 i i_1 i_2 i_1 * g i i_2 - ∑ x ∈ range MM, ∑ x_1 ∈ range MM, ∑ x_2 ∈ range MM, ∑ x_3 ∈ range MM, z4 c 1 x x_1 x_2 x_3 * G x x_3 x_1 x_2 - 2 * ∑ i ∈ range MM, ∑ i_1 ∈ range MM, ∑ i_2 ∈ range MM, ∑ i_3 ∈ range MM, z4 c 1 i i_1 i_2 i_3 * G i i_3 i_2 i_1
  --> a1 : ∑ x ∈ range MM, ∑ x_1 ∈ range MM, ∑ x_2 ∈ range MM, ∑ x_3 ∈ range MM, z4 c 0 x x_2 x_3 x_1 * G x x_1 x_2 x_3 = ∑ x ∈ range MM, ∑ x_1 ∈ range MM, ∑ x_2 ∈ range MM, ∑ x_3 ∈ range MM, z4 c 0 x x_1 x_2 x_3 * G x x_3 x_1 x_2
  --> a2 : ∑ x ∈ range MM, ∑ x_1 ∈ range MM, ∑ x_2 ∈ range MM, ∑ x_3 ∈ range MM, z4 c 1 x x_2 x_3 x_1 * G x x_1 x_2 x_3 = ∑ x ∈ range MM, ∑ x_1 ∈ range MM, ∑ x_2 ∈ range MM, ∑ x_3 ∈ range MM, z4 c 1 x x_1 x_2 x_3 * G x x_3 x_1 x_2
  --> a3 : ∑ x ∈ range MM, ∑ x_1 ∈ range MM, ∑ x_2 ∈ range MM, ∑ x_3 ∈ range MM, z4 c 1 x x_3 x_2 x_1 * G x x_1 x_2 x_3 = ∑ x ∈ range MM, ∑ x_1 ∈ range MM, ∑ x_2 ∈ range MM, ∑ x_3 ∈ range MM, z4 c 1 x x_1 x_2 x_3 * G x x_3 x_2 x_1
  --> N : 0 ≤ fsc c 0 ^ 2 * 30 - fsc c 0 ^ 2 * (10 * tg) + fsc c 0 ^ 2 * ∑ x ∈ range MM, ∑ x_1 ∈ range MM, G x x_1 x x_1
  --> ⊢ (long)
  linarith [b 0, b 1, b 2, b4 3, b4 4]
end
open Fock
abbrev Wf := Config 6 → ℝ
def D1 (Ψ Φ : Fock) (f g : Fn) := ∑ s ∈ range 2, inner ℝ (destroy s f Ψ) (destroy s g Φ)
def D2 (Ψ : Fock) (f g h k : Fn) := ∑ s ∈ range 2, ∑ t ∈ range 2, inner ℝ (destroy t g (destroy s f Ψ)) (destroy t k (destroy s h Ψ))
def Nr (ψ : Config 6 → ℝ) := ∫ x, ψ x^2
lemma Nr_nn (ψ) : 0 ≤ Nr ψ := integral_nonneg fun _ => sq_nonneg _
lemma Nr0 {ψ : Config 6 → ℝ} (hψ : Test ψ) (h : Nr ψ = 0) : ψ = fun _ => 0 := by
  have := (integral_eq_zero_iff_of_nonneg (fun _ => sq_nonneg _) (hψ.memLp.integrable_sq)).1 h
  --> this : (fun x => ψ x ^ 2) =ᵐ[volume] 0
  have := (Continuous.ae_eq_iff_eq volume (hψ.continuous.pow 2) continuous_const).1 this
  --> this : ψ ^ 2 = fun x => Real.zero✝
  funext x; /-> x : Config 6  ⊢ ψ x = 0 -/ exact (pow_eq_zero_iff two_ne_zero).1 (congrFun this x)
lemma pauli_mul {ψ F : Config 6 → ℝ} (h : Pauli 3 ψ) (hF : ∀ i j x, F (x ∘ Equiv.swap i j) = F x) : Pauli 3 fun x => F x * ψ x := fun i j a b x => by
  --> ⊢ (fun x => F x * ψ x) (x ∘ ⇑(Equiv.swap i j)) = -(fun x => F x * ψ x) x
  simp only [h i j a b x, hF, mul_neg]
lemma sdp1 {ψ : Config 6 → ℝ} (hψ : Test ψ) (hP : Pauli 3 ψ) {f : ℕ → Fn} (hf : ∀ p, Rapid (f p)) (hG : psd MM fun p q => δ p q - ip (f p) (f q)) (c) :
    0 ≤ sdpc c * Nr ψ + S2 MM MM (fun p q => sdph c p q * D1 (embed 3 ψ) (embed 3 ψ) (f p) (f q)) + S4 fun p q r s => sdpv c p q r s * D2 (embed 3 ψ) (f p) (f q) (f r) (f s) := by
  rcases (Nr_nn ψ).eq_or_lt' with h | h
  --> h : Nr ψ = 0
  · have : embed 3 ψ = 0 := by
      have := embed_smul (up := 3) hψ.rapid 0
      --> this : (embed 3 fun x => 0 * ψ x) = 0 • embed 3 ψ
      rw [Nr0 hψ h]; /-> ⊢ (embed 3 fun x => 0) = 0 -/ simpa using this
    simp [h, this, D1, D2, S2, S4]
  --> h : 0 < Nr ψ
  obtain ⟨k, hk⟩ : ∃ k : ℝ, k^2 * Nr ψ = 1 := ⟨√(Nr ψ)⁻¹, by rw [sq_sqrt (by positivity)]; /-> ⊢ (Nr ψ)⁻¹ * Nr ψ = 1 -/ field_simp⟩
  have P := pauli_mul (F := fun _ => k) hP (by simp)
  --> P : Pauli 3 fun x => k * ψ x
  have R : Rapid fun x => k * ψ x := by fp
  obtain ⟨m, a, b⟩ := exists_spinOrbitals (n := 2*MM) (· % 2) (f := fun p => f (p/2)) (by simp) P R (by simpa only [mul_pow, integral_const_mul] using! hk) (fun _ _ => hf _) fun x => by
    --> x : ℕ → ℝ
    revert x
    --> ⊢ ∀ (x : ℕ → ℝ), …
    refine psd_congr (psd_of_blocks (m := 2) (size := fun _ => MM) (n := 2*MM) (fun _ _ => hG) (· % 2) (· / 2) (by omega)) fun i _ j _ => ?_
    --> i : ℕ;  x✝¹ : i < 2 * MM;  j : ℕ;  x✝ : j < 2 * MM
    --> ⊢ (if i % 2 = j % 2 then δ (i / 2) (j / 2) - ip (f (i / 2)) (f (j / 2)) else 0) = δ i j - δ (i % 2) (j % 2) * ∫ (y : Space), f (i / 2) y * f (j / 2) y
    simp only [δ, ip]; /-> ⊢ (if i % 2 = j % 2 then (if i / 2 = j / 2 then 1 else 0) - ∫ (x : Space), f (i / 2) x * f (j / 2) x else 0) = (if i = j then 1 else 0) - (if i % 2 = j % 2 then 1 else 0) * ∫ (x : Space), f (i / 2) x * f (j / 2) x -/ split_ifs <;> first | omega | simp
  --> m : SpinOrbitals (fun x => x % 2) (spinCount 6 3)
  --> a : ∀ p < 2 * MM, ∀ q < 2 * MM, p % 2 = q % 2 → m.γ p q = spinRdm₁ 3 (fun x => k * ψ x) (p % 2) (f (p / 2)) (f (q / 2))
  --> b : ∀ p < 2 * MM, ∀ q < 2 * MM, ∀ r < 2 * MM, ∀ s < 2 * MM, p % 2 = r % 2 → q % 2 = s % 2 → m.Γ p q r s = spinRdm₂ 3 (fun x => k * ψ x) (p % 2) (q % 2) (f (p / 2)) (f (q / 2)) (f (r / 2)) (f (s / 2))
  have e (p s : ℕ) (hs : s < 2) : (2*p+s)/2 = p ∧ (2*p+s)%2 = s := by omega
  refine (mul_nonneg (sdp0 m c) h.le).trans_eq ?_
  --> ⊢ ((sdpc c + S2 MM MM fun p q => sdph c p q * g1 m p q) + S4 fun p q r s => sdpv c p q r s * g2 m p q r s) * Nr ψ = …
  simp only [add_mul, S2, S4, sum_mul, mul_assoc, g1, g2, D1, D2]; refine congrArg₂ (· + ·) (congrArg₂ (· + ·) rfl ?_) ?_
  --> ⊢ ∑ x ∈ range MM, ∑ x_1 ∈ range MM, sdph c x x_1 * ∑ i ∈ range 2, m.γ (2 * x + i) (2 * x_1 + i) * Nr ψ = ∑ p ∈ range MM, ∑ q ∈ range MM, sdph c p q * ∑ s ∈ range 2, inner ℝ ((destroy s (f p)) (embed 3 ψ)) ((destroy s (f q)) (embed 3 ψ))
  · refine sc fun p _ => sc fun q _ => congrArg _ (sc fun s hs => ?_)
    --> p : ℕ;  x✝¹ : p < MM;  q : ℕ;  x✝ : q < MM;  s : ℕ;  hs : s < 2
    --> ⊢ m.γ (2 * p + s) (2 * q + s) * Nr ψ = inner ℝ ((destroy s (f p)) (embed 3 ψ)) ((destroy s (f q)) (embed 3 ψ))
    rw [a _ (by omega) _ (by omega) (by omega), ← inner_destroy₁ _ P R (hf _) (hf _), embed_smul hψ.rapid]
    --> ⊢ inner ℝ ((destroy ((2 * p + s) % 2) (f ((2 * p + s) / 2))) (k • embed 3 ψ)) ((destroy ((2 * p + s) % 2) (f ((2 * q + s) / 2))) (k • embed 3 ψ)) * Nr ψ = …
    simp only [e _ s hs, map_smul, real_inner_smul_left, real_inner_smul_right]; /-> ⊢ k * (k * …) * Nr ψ = inner ℝ ((destroy s (f p)) (embed 3 ψ)) ((destroy s (f q)) (embed 3 ψ)) -/ rw [mul_comm, ← mul_assoc, ← mul_assoc, show Nr ψ*k*k = 1 by linarith, one_mul]
  · refine sc fun p _ => sc fun q _ => sc fun p _ => sc fun q _ => congrArg _ (sc fun s hs => sc fun t ht => ?_)
    --> x✝³ : p✝ < MM;  x✝² : q✝ < MM;  p : ℕ;  x✝¹ : p < MM;  q : ℕ;  x✝ : q < MM;  s : ℕ;  hs : s < 2
    --> t : ℕ;  ht : t < 2
    --> ⊢ m.Γ (2 * p✝ + s) (2 * q✝ + t) (2 * p + s) (2 * q + t) * Nr ψ = inner ℝ ((destroy t (f q✝)) ((destroy s (f p✝)) (embed 3 ψ))) ((destroy t (f q)) ((destroy s (f p)) (embed 3 ψ)))
    rw [b _ (by omega) _ (by omega) _ (by omega) _ (by omega) (by omega) (by omega), ← inner_destroy₂ _ _ P R (hf _) (hf _) (hf _) (hf _), embed_smul hψ.rapid]
    --> ⊢ inner ℝ ((destroy ((2 * q✝ + t) % 2) (f ((2 * q✝ + t) / 2))) ((destroy ((2 * p✝ + s) % 2) (f ((2 * p✝ + s) / 2))) (k • embed 3 ψ))) ((destroy ((2 * q✝ + t) % 2) (f ((2 * q + t) / 2))) ((destroy ((2 * p✝ + s) % 2) (f ((2 * p + s) / 2))) (k • embed 3 ψ))) * Nr ψ = …
    simp only [e _ s hs, e _ t ht, map_smul, real_inner_smul_left, real_inner_smul_right]; /-> ⊢ k * (k * …) * Nr ψ = inner ℝ ((destroy t (f q✝)) ((destroy s (f p✝)) (embed 3 ψ))) ((destroy t (f q)) ((destroy s (f p)) (embed 3 ψ))) -/ rw [mul_comm, ← mul_assoc, ← mul_assoc, show Nr ψ*k*k = 1 by linarith, one_mul]
end BH
end
end

-- Module Lift
section
noncomputable section
set_option maxHeartbeats 400000
namespace BH
open QM Finset Real Numerics Fock Function
notation "Cf" => Config 6 → ℝ
notation "Pf" => Config 2 → ℝ
def L1 (F : Fin 6 → Cf) (Q : ℝ) := (∀ i, Integrable (F i) (Slice.one i).rest) ∧ ∑ i, ∫ x, F i x ∂(Slice.one i).rest = Q
def sl (ψ : Cf) (i : Fin 6) (x : Config 6) : Fn := fun y => ψ (update x i y)
lemma sl_t {ψ : Cf} (h : Test ψ) (i x) : Test (sl ψ i x) := by simpa using! (Slice.one i).test h x
namespace L1
variable {F G : Fin 6 → Cf} {Q R : ℝ}
lemma add (h : L1 F Q) (k : L1 G R) : L1 (fun i x => F i x + G i x) (Q+R) :=
  ⟨fun i => (h.1 i).add (k.1 i), by simp only [integral_add (h.1 _) (k.1 _), sum_add_distrib, h.2, k.2]⟩
lemma mul (h : L1 F Q) (c : ℝ) : L1 (fun i x => c * F i x) (c*Q) :=
  ⟨fun i => (h.1 i).const_mul c, by simp only [integral_const_mul, ← mul_sum, h.2]⟩
lemma sum {F : ℕ → Fin 6 → Cf} {Q : ℕ → ℝ} (h : ∀ k, L1 (F k) (Q k)) (n) : L1 (fun i x => ∑ k ∈ range n, F k i x) (∑ k ∈ range n, Q k) := by
  induction n with
  --> ⊢ L1 (fun i x => ∑ k ∈ range 0, F k i x) (∑ k ∈ range 0, Q k)
  | zero => simp [L1]
  --> ih : L1 (fun i x => ∑ k ∈ range n, F k i x) (∑ k ∈ range n, Q k)
  --> ⊢ L1 (fun i x => ∑ k ∈ range (n + 1), F k i x) (∑ k ∈ range (n + 1), Q k)
  | succ n ih => simpa only [sum_range_succ] using ih.add (h n)
lemma le (h : L1 F Q) (k : L1 G R) (H : ∀ i x, F i x ≤ G i x) : Q ≤ R := by
  rw [← h.2, ← k.2]; /-> ⊢ ∑ i, ∫ (x : Config 6), F i x ∂(Slice.one i).rest ≤ ∑ i, ∫ (x : Config 6), G i x ∂(Slice.one i).rest -/ exact sum_le_sum fun i _ => integral_mono (h.1 i) (k.1 i) (H i)
lemma int (h : ∀ i, Integrable (F i)) : L1 (fun i x => ∫ y, F i (update x i y)) (∑ i, ∫ x, F i x) := by
  have := fun i => (Slice.one i).fubini (h i); simp only [Slice.one_put] at this
  --> this : ∀ (i : Fin 6), Integrable (fun x => ∫ (y : Space), F i (update x i y)) (Slice.one i).rest ∧ ∫ (x : Config 6), ∫ (y : Space), F i (update x i y) ∂(Slice.one i).rest = ∫ (x : Config 6), F i x
  exact ⟨fun i => (this i).1, sum_congr rfl fun i _ => (this i).2⟩
variable {ψ φ : Cf}
lemma ov (hψ : Rapid ψ) (hP : Pauli 3 ψ) (hφ : Rapid φ) {f g : Fn} (hf : Rapid f) (hg : Rapid g) :
    L1 (fun i x => ip f (sl ψ i x) * ip g (sl φ i x)) (D1 (embed 3 ψ) (embed 3 φ) f g) := by
  have I (i) : Integrable fun x : Config 6 => ψ x * (f (x i) * ∫ y, g y * φ (update x i y)) := (hψ.mul_slow (FockSpace.rapid_hop i hf hg hφ).slow).integrable
  convert int I using 1
  --> ⊢ … = fun i x => ∫ (y : Space), ψ (update x i y) * (f (update x i y i) * ∫ (y_1 : Space), g y_1 * φ (update (update x i y) i y_1))
  · funext i x; simp only [update_idem, update_self, ← mul_assoc, integral_mul_const, ip_comm f]; /-> i : Fin 6;  x : Config 6  ⊢ ip (sl ψ i x) f * ip g (sl φ i x) = (∫ (a : Space), ψ (update x i a) * f a) * ∫ (y : Space), g y * φ (update x i y) -/ rfl
  --> ⊢ D1 (embed 3 ψ) (embed 3 φ) f g = ∑ i, ∫ (x : Config 6), ψ x * (f (x i) * ∫ (y : Space), g y * φ (update x i y))
  · rw [sum_by_spin 3]; refine sc fun s _ => ?_
    --> s : ℕ;  x✝ : s < 2
    --> ⊢ inner ℝ ((destroy s f) (embed 3 ψ)) ((destroy s g) (embed 3 φ)) = ∑ i with spin 3 i = s, …
    rw [real_inner_comm, ← inner_create, create_destroy_embed _ hφ hf hg, real_inner_comm, inner_embed hP hψ (FockSpace.rapid_excite _ hf hg hφ)]
    --> ⊢ ∫ (x : Config 6), ψ x * excite 3 s f g φ x = …
    simp only [excite, mul_sum]; /-> ⊢ ∫ (x : Config 6), ∑ i with spin 3 i = s, … = ∑ i with spin 3 i = s, ∫ (x : Config 6), ψ x * (f (x i) * ∫ (y : Space), g y * φ (update x i y)) -/ exact integral_finsetSum _ fun i _ => I i
end L1
def DM (n : ℕ) (A : Mx) (f : ℕ → Fn) (ψ φ : Cf) := S2 n n fun p q => A p q * D1 (embed 3 ψ) (embed 3 φ) (f p) (f q)
lemma L1.mat {ψ φ : Cf} (hψ : Rapid ψ) (hP : Pauli 3 ψ) (hφ : Rapid φ) {f : ℕ → Fn} (hf : ∀ p, Rapid (f p)) (n A) :
    L1 (fun i x => bil n n A (fun p => ip (f p) (sl ψ i x)) fun p => ip (f p) (sl φ i x)) (DM n A f ψ φ) := by
  convert! L1.sum (fun p => L1.sum (fun q => (L1.ov hψ hP hφ (hf p) (hf q)).mul (A p q)) n) n using 1
  --> ⊢ … = fun i x => ∑ k ∈ range n, ∑ k_1 ∈ range n, A k k_1 * (ip (f k) (sl ψ i x) * ip (f k_1) (sl φ i x))
  funext i x; unfold bil; /-> i : Fin 6;  x : Config 6  ⊢ ∑ i_1 ∈ range n, ∑ j ∈ range n, (fun p => ip (f p) (sl ψ i x)) i_1 * A i_1 j * (fun p => ip (f p) (sl φ i x)) j = … -/ sring
def vb (n m : ℕ) (A : Mx) (u w : ℕ → Fock) := S2 n m fun i j => A i j * inner ℝ (u i) (w j)
lemma S2cat (n m) (f : Mx) : S2 (n+m) (n+m) f = S2 n n f + S2 n m (fun i j => f i (n+j)) + (S2 m n (fun i j => f (n+i) j) + S2 m m fun i j => f (n+i) (n+j)) := by
  simp only [S2, sum_range_add, sum_add_distrib]; /-> ⊢ ∑ x ∈ range n, ∑ q ∈ range n, f x q + ∑ x ∈ range m, ∑ q ∈ range n, f (n + x) q + (∑ x ∈ range n, ∑ x_1 ∈ range m, f x (n + x_1) + ∑ x ∈ range m, ∑ x_1 ∈ range m, f (n + x) (n + x_1)) = ∑ x ∈ range n, ∑ q ∈ range n, f x q + ∑ x ∈ range n, ∑ x_1 ∈ range m, f x (n + x_1) + (∑ x ∈ range m, ∑ q ∈ range n, f (n + x) q + ∑ x ∈ range m, ∑ x_1 ∈ range m, f (n + x) (n + x_1)) -/ ring
lemma vcat {n m A} (u w) : vb (n+m) (n+m) A (cat n u w) (cat n u w) = vb n n A u u + vb n m (fun i j => A i (n+j)) u w + (vb m n (fun i j => A (n+i) j) w u + vb m m (fun i j => A (n+i) (n+j)) w w) := by
  rw [vb, S2cat]; /-> ⊢ ((S2 n n fun i j => A i j * inner ℝ (cat n u w i) (cat n u w j)) + S2 n m fun i j => A i (n + j) * inner ℝ (cat n u w i) (cat n u w (n + j))) + ((S2 m n fun i j => A (n + i) j * inner ℝ (cat n u w (n + i)) (cat n u w j)) + S2 m m fun i j => A (n + i) (n + j) * inner ℝ (cat n u w (n + i)) (cat n u w (n + j))) = … -/ refine congrArg₂ (·+·) (congrArg₂ (·+·) ?_ ?_) (congrArg₂ (·+·) ?_ ?_) <;> refine sc fun i hi => sc fun j hj => ?_ <;> simp [cat, hi, hj]
lemma vlift {n : ℕ} {A B : Mx} (h : ∀ z y, 0 ≤ bil n n B z z + dt n z y + bil n n A y y / 4) (u w) : 0 ≤ vb n n B u u + ∑ i ∈ range n, inner ℝ (u i) (w i) + vb n n A w w / 4 := by
  have P : psd (n+n) (blk n B (fun i j => if i = j then 1 else 0) (fun _ _ => 0) fun i j => A i j/4) := fun x => by
    --> x : ℕ → ℝ
    have : x = cat n x fun i => x (n+i) := by funext i; unfold cat; split_ifs; rfl; congr 1; /-> i : ℕ;  h✝ : ¬i < n  ⊢ i = n + (i - n) -/ omega
    change 0 ≤ bil _ _ _ x x; rw [this, bil_blk, bil_diag, bil_zero, bil_div]; /-> ⊢ 0 ≤ (bil n n B x x + 1 * dt n x fun i => x (n + i)) + (0 + (bil n n A (fun i => x (n + i)) fun i => x (n + i)) / 4) -/ linarith [h x fun i => x (n+i)]
  --> P : psd (n + n) (blk n B (fun i j => if i = j then 1 else 0) (fun x x_1 => 0) fun i j => A i j / 4)
  have : 0 ≤ vb _ _ _ _ _ := sum_inner_nonneg P (cat n u w)
  --> this : 0 ≤ vb (n + n) (n + n) (blk n B (fun i j => if i = j then 1 else 0) (fun x x_1 => 0) fun i j => A i j / 4) (cat n u w) (cat n u w)
  rw [vcat] at this; refine this.trans_eq ?_
  --> this : 0 ≤ vb n n … u u + vb n n (fun i j => blk n B (fun i j => if i = j then 1 else 0) (fun x x_1 => 0) (fun i j => A i j / 4) i (n + j)) u w + (vb n n (fun i j => blk n B (fun i j => if i = j then 1 else 0) (fun x x_1 => 0) (fun i j => A i j / 4) (n + i) j) w u + vb n n (fun i j => blk n B (fun i j => if i = j then 1 else 0) (fun x x_1 => 0) (fun i j => A i j / 4) (n + i) (n + j)) w w)
  --> ⊢ (long)
  simp only [vb, S2, sum_div, ← sum_add_distrib]; refine sc fun i hi => ?_
  --> i : ℕ;  hi : i < n  ⊢ (long)
  rw [sc (g := fun j => B i j * inner ℝ (u i) (u j) + (if i = j then inner ℝ (u i) (w j) else 0) + A i j * inner ℝ (w i) (w j)/4) fun j hj => by simp [blk, hi, hj]; /-> j : ℕ;  hj : j < n  ⊢ A i j / 4 * inner ℝ (w i) (w j) = A i j * inner ℝ (w i) (w j) / 4 -/ ring]
  --> ⊢ ∑ i_1 ∈ range n, ((B i i_1 * inner ℝ (u i) (u i_1) + if i = i_1 then inner ℝ (u i) (w i_1) else 0) + A i i_1 * inner ℝ (w i) (w i_1) / 4) = ∑ x ∈ range n, B i x * inner ℝ (u i) (u x) + inner ℝ (u i) (w i) + ∑ i_1 ∈ range n, A i i_1 * inner ℝ (w i) (w i_1) / 4
  simp [sum_add_distrib, hi]
lemma cc_inner (s) {f g : Fn} (hf : Rapid f) (hg : Rapid g) (u w : Fock) : inner ℝ (create s f u) (create s g w) = ip f g * inner ℝ u w - inner ℝ (destroy s g u) (destroy s f w) := by
  rw [inner_create, destroy_create _ _ _ hf hg, inner_sub_right, real_inner_smul_right, if_pos rfl, real_inner_comm (create _ _ _), inner_create, real_inner_comm (destroy s g u)]; /-> ⊢ (∫ (y : Space), f y * g y) * inner ℝ u w - … = ip f g * inner ℝ u w - inner ℝ ((destroy s g) u) ((destroy s f) w) -/ rfl

def tp (f g : Fn) : Pf := fun y => f (y 0) * g (y 1)
lemma tp_r {f g : Fn} (hf : Rapid f) (hg : Rapid g) : Rapid (tp f g) := hf.pair hg
def ip2 (F u : Pf) := ∫ y, F y * u y
inductive Rep (Ψ : Fock) (s t : ℕ) : (Pf) → Fock → Prop
  | base {f g : Fn} : Rapid f → Rapid g → Rep Ψ s t (tp f g) (destroy t g (destroy s f Ψ))
  | zero : Rep Ψ s t (fun _ => 0) 0
  | add {F G V W} (c : ℝ) : Rep Ψ s t F V → Rep Ψ s t G W → Rep Ψ s t (fun y => F y + c * G y) (V + c • W)
variable {Ψ V W : Fock} {s t : ℕ} {F G : Pf} {ψ : Cf}
lemma Rep.rapid (h : Rep Ψ s t F V) : Rapid F := by
  induction h with
  --> f✝ g✝ : Space → ℝ;  a : Rapid f✝;  b : Rapid g✝  ⊢ Rapid (tp f✝ g✝)
  | base a b => exact tp_r a b
  --> ⊢ Rapid fun x => 0
  | zero => fp
  --> c : ℝ;  a✝¹ : Rep Ψ s t F✝ V✝;  a✝ : Rep Ψ s t G✝ W✝;  a : Rapid F✝;  b : Rapid G✝
  --> ⊢ Rapid fun y => F✝ y + c * G✝ y
  | add c _ _ a b => fp
def lc2 (n : ℕ) (c : ℕ → ℝ) (F : ℕ → Pf) : Pf := fun y => ∑ i ∈ range n, c i * F i y
lemma Rep.sum {F : ℕ → Pf} {V : ℕ → Fock} (h : ∀ i, Rep Ψ s t (F i) (V i)) (n) (c : ℕ → ℝ) : Rep Ψ s t (lc2 n c F) (∑ i ∈ range n, c i • V i) := by
  unfold lc2; induction n with
  --> ⊢ Rep Ψ s t (fun y => ∑ i ∈ range 0, c i * F i y) (∑ i ∈ range 0, c i • V i)
  | zero => simpa using .zero
  --> ih : Rep Ψ s t (fun y => ∑ i ∈ range n, c i * F i y) (∑ i ∈ range n, c i • V i)
  --> ⊢ Rep Ψ s t (fun y => ∑ i ∈ range (n + 1), c i * F i y) (∑ i ∈ range (n + 1), c i • V i)
  | succ n ih => simpa only [sum_range_succ] using ih.add (c n) (h n)
def PS (s t : ℕ) (Q : Fin 6 → Fin 6 → ℝ) := ∑ i with spin 3 i = s, ∑ j with spin 3 j = t ∧ j ≠ i, Q i j
def L2 (ψ : Cf) (s t : ℕ) (q : (Pf) → ℝ) (Q : ℝ) := ∃ R : Fin 6 → Fin 6 → ℝ, PS s t R = Q ∧ ∀ i j (h : i ≠ j), (Slice.several ![i,j] (Slice.injective_pair h)).Lifts ψ q (R i j)
namespace L2
variable {q r : (Pf) → ℝ} {Q R : ℝ}
lemma zero : L2 ψ s t (fun _ => 0) 0 := ⟨fun _ _ => 0, by simp [PS], fun _ _ _ => .zero⟩
lemma add (h : L2 ψ s t q Q) (k : L2 ψ s t r R) (c : ℝ) : L2 ψ s t (fun u => q u + c * r u) (Q + c*R) := by
  obtain ⟨A, rfl, a⟩ := h; obtain ⟨B, rfl, b⟩ := k
  --> A : Fin 6 → Fin 6 → ℝ;  a : ∀ (i j : Fin 6) (h : i ≠ j), (Slice.several ![i, j] ⋯).Lifts ψ q (A i j)
  --> B : Fin 6 → Fin 6 → ℝ;  b : ∀ (i j : Fin 6) (h : i ≠ j), (Slice.several ![i, j] ⋯).Lifts ψ r (B i j)
  --> ⊢ L2 ψ s t (fun u => q u + c * r u) (PS s t A + c * PS s t B)
  exact ⟨fun i j => A i j + c * B i j, by simp only [PS, sum_add_distrib, mul_sum], fun i j h => (a i j h).add ((b i j h).const_mul c)⟩
lemma sum {q : ℕ → (Pf) → ℝ} {Q : ℕ → ℝ} (h : ∀ k, L2 ψ s t (q k) (Q k)) (n) (c : ℕ → ℝ) : L2 ψ s t (fun u => ∑ k ∈ range n, c k * q k u) (∑ k ∈ range n, c k * Q k) := by
  induction n with
  --> ⊢ L2 ψ s t (fun u => ∑ k ∈ range 0, c k * q k u) (∑ k ∈ range 0, c k * Q k)
  | zero => simpa using zero
  --> ih : L2 ψ s t (fun u => ∑ k ∈ range n, c k * q k u) (∑ k ∈ range n, c k * Q k)
  --> ⊢ L2 ψ s t (fun u => ∑ k ∈ range (n + 1), c k * q k u) (∑ k ∈ range (n + 1), c k * Q k)
  | succ n ih => simpa only [sum_range_succ] using ih.add (h n) (c n)
lemma congr (hψ : Test ψ) (h : L2 ψ s t q Q) (e : ∀ u, Test u → r u = q u) (E : R = Q) : L2 ψ s t r R := by
  obtain ⟨A, rfl, a⟩ := h
  --> A : Fin 6 → Fin 6 → ℝ;  a : ∀ (i j : Fin 6) (h : i ≠ j), (Slice.several ![i, j] ⋯).Lifts ψ q (A i j)
  --> E : R = PS s t A
  refine ⟨A, E.symm, fun i j h => ?_⟩
  --> i j : Fin 6;  h : i ≠ j  ⊢ (Slice.several ![i, j] ⋯).Lifts ψ r (A i j)
  simpa only [Slice.Lifts, e _ (Slice.test _ hψ _)] using a i j h
lemma rep (hψ : Test ψ) (hP : Pauli 3 ψ) (h : Rep (embed 3 ψ) s t F V) (k : Rep (embed 3 ψ) s t G W) : L2 ψ s t (fun u => ip2 F u * ip2 G u) (inner ℝ V W) := by
  have e {F G u : Pf} (hF : Rapid F) (hG : Rapid G) (hu : Test u) (c : ℝ) : ip2 (fun y => F y + c * G y) u = ip2 F u + c * ip2 G u := by simp only [ip2, add_mul, mul_assoc]; /-> ⊢ ∫ (y : Config 2), F y * u y + c * (G y * u y) = (∫ (y : Config 2), F y * u y) + c * ∫ (y : Config 2), G y * u y -/ isplit
  induction h with
  --> ⊢ L2 ψ s t (fun u => ip2 (fun x => 0) u * ip2 G u) (inner ℝ 0 W)
  | zero => simpa [ip2] using zero
  --> c : ℝ;  h1 : Rep (embed 3 ψ) s t F✝ V✝;  h2 : Rep (embed 3 ψ) s t G✝ W✝
  --> a : L2 ψ s t (fun u => ip2 F✝ u * ip2 G u) (inner ℝ V✝ W)
  --> b : L2 ψ s t (fun u => ip2 G✝ u * ip2 G u) (inner ℝ W✝ W)
  --> ⊢ L2 ψ s t (fun u => ip2 (fun y => F✝ y + c * G✝ y) u * ip2 G u) (inner ℝ (V✝ + c • W✝) W)
  | add c h1 h2 a b => exact (a.add b c).congr hψ (fun u hu => by rw [e h1.rapid h2.rapid hu]; ring) (by rw [inner_add_left, real_inner_smul_left])
  --> f✝ g✝ : Space → ℝ;  f : Rapid f✝;  g : Rapid g✝
  --> ⊢ L2 ψ s t (fun u => ip2 (tp f✝ g✝) u * ip2 G u) (inner ℝ ((destroy t g✝) ((destroy s f✝) (embed 3 ψ))) W)
  | base f g => induction k with
    --> ⊢ L2 ψ s t (fun u => ip2 (tp f✝ g✝) u * ip2 (fun x => 0) u) (inner ℝ … 0)
    | zero => simpa [ip2] using zero
    --> c : ℝ;  h1 : Rep (embed 3 ψ) s t F✝ V✝;  h2 : Rep (embed 3 ψ) s t G✝ W✝
    --> a : L2 ψ s t (fun u => ip2 (tp f✝ g✝) u * ip2 F✝ u) (inner ℝ ((destroy t g✝) ((destroy s f✝) (embed 3 ψ))) V✝)
    --> b : L2 ψ s t (fun u => ip2 (tp f✝ g✝) u * ip2 G✝ u) (inner ℝ ((destroy t g✝) ((destroy s f✝) (embed 3 ψ))) W✝)
    --> ⊢ L2 ψ s t (fun u => ip2 (tp f✝ g✝) u * ip2 (fun y => F✝ y + c * G✝ y) u) (inner ℝ … (V✝ + c • W✝))
    | add c h1 h2 a b => exact (a.add b c).congr hψ (fun u hu => by rw [e h1.rapid h2.rapid hu]; ring) (by rw [inner_add_right, real_inner_smul_right])
    | base f' g' =>
      --> f : Rapid f✝¹;  g : Rapid g✝¹;  f' : Rapid f✝;  g' : Rapid g✝
      --> ⊢ L2 ψ s t (fun u => ip2 (tp f✝¹ g✝¹) u * ip2 (tp f✝ g✝) u) (inner ℝ ((destroy t g✝¹) ((destroy s f✝¹) (embed 3 ψ))) …)
      refine ⟨_, (inner_destroy₂ s t hP hψ.rapid f g f' g').symm, fun i j h => ?_⟩
      --> i j : Fin 6;  h : i ≠ j
      --> ⊢ (Slice.several ![i, j] ⋯).Lifts ψ … (rdm₂ ψ i j (fun y => f✝¹ (y 0) * g✝¹ (y 1)) fun y => f✝ (y 0) * g✝ (y 1))
      rw [← Slice.pair_rdm (Slice.injective_pair h)]
      --> ⊢ (Slice.several ![i, j] ⋯).Lifts ψ … ((Slice.several ![i, j] ⋯).rdm ψ (fun y => f✝¹ (y 0) * g✝¹ (y 1)) fun y => f✝ (y 0) * g✝ (y 1))
      exact Slice.lifts_overlaps _ hψ.rapid (tp_r f g).weight (tp_r f' g').weight
lemma le (hψ : Test ψ) (h : L2 ψ s t q Q) {w : Pf} (hw : Weight w) (H : ∀ u, Test u → q u ≤ ∫ y, w y * u y^2) : Q ≤ PS s t fun i j => ∫ x, w ![x i, x j] * ψ x^2 := by
  obtain ⟨A, rfl, a⟩ := h
  --> A : Fin 6 → Fin 6 → ℝ;  a : ∀ (i j : Fin 6) (h : i ≠ j), (Slice.several ![i, j] ⋯).Lifts ψ q (A i j)
  --> ⊢ PS s t A ≤ PS s t fun i j => ∫ (x : Config 6), w ![x i, x j] * ψ x ^ 2
  refine sum_le_sum fun i _ => sum_le_sum fun j hj => ?_
  --> i : Fin 6;  x✝ : i ∈ {i | spin 3 i = s};  j : Fin 6;  hj : j ∈ {j | spin 3 j = t ∧ j ≠ i}
  --> ⊢ A i j ≤ (fun i j => ∫ (x : Config 6), w ![x i, x j] * ψ x ^ 2) i j
  have h := (mem_filter.1 hj).2.2.symm
  --> h : i ≠ j
  simpa only [Slice.several_get, Slice.pair_get] using (a i j h).le (Slice.lifts_mean _ hψ.rapid hw) fun x => H _ (Slice.test _ hψ x)
end L2
end BH
end
end

-- Module Pair
def Pair.Facts : Prop :=
  ((∀ «n» : ℕ, «n» < Numerics.«NG» → ((Numerics.«gb» «n») < (3 : ℕ))) ∧ (Numerics.psd Numerics.«NG» fun «i» «j» : ℕ => ((Numerics.«gG» «i» «j») - (if («i» = «j») then Numerics.«tiny» else (0 : ℝ))))) ∧
  (((0 : ℕ) < Numerics.«MM») ∧ ((∀ «i» : ℕ, «i» < Numerics.«PP» → … (the rest restates the numerics in Lean)
section
noncomputable section
set_option maxHeartbeats 400000
namespace BH
open QM Finset Real Numerics Fock
def Vs (r : ℝ) := 1/r - rg 11 r + par 8
lemma omega_ok (P : Pair.Facts) {r : ℝ} (hr : 0 < r) : 0 < Vs r ∧ 1 ≤ (par 0 + rg 12 r) * Vs r := by
  obtain ⟨⟨n0, m0, c, e0, h⟩, e, -⟩ := P.2.2.2
  --> n0 : 0 < nmesh 4;  m0 : omesh 0 = 0;  c : ∀ t < sz 11, 0 ≤ gc 11 t;  e0 : 0 ≤ oend
  --> h : ∀ i < nmesh 4, 0 ≤ omesh i ∧ 0 < vlow (omesh i) (omesh (i + 1)) ∧ 1 ≤ olow (omesh i) (omesh (i + 1)) * vlow (omesh i) (omesh (i + 1))
  --> e : 0 < vend ∧ 1 ≤ (par 0 + ∑ t ∈ range (sz 12), min 0 (gc 12 t * rexp (-ga 12 t * oend ^ 2))) * vend
  have k {a b A B : ℝ} (h : 0 < b ∧ 1 ≤ a*b) (_ : a ≤ A) (_ : b ≤ B) : 0 < B ∧ 1 ≤ A*B := by
    obtain ⟨_, _⟩ := h
    --> h : ∀ i < nmesh 4, 0 ≤ omesh i ∧ 0 < vlow (omesh i) (omesh (i + 1)) ∧ 1 ≤ olow (omesh i) (omesh (i + 1)) * vlow (omesh i) (omesh (i + 1))
    --> left✝ : 0 < b;  right✝ : 1 ≤ a * b
    have : 0 < a := by nlinarith
    constructor <;> nlinarith
  have m (l t) {a b : ℝ} (_ : 0 ≤ a) (_ : a ≤ b) : exp (-ga l t*b^2) ≤ exp (-ga l t*a^2) := by have := ga_nn l t; simp only [neg_mul]; /-> this : 0 ≤ ga l t  ⊢ rexp (-(ga l t * b ^ 2)) ≤ rexp (-(ga l t * a ^ 2)) -/ gcongr
  have w {a} (h0 : 0 ≤ a) (h : a ≤ r) := sle fun t ht => mul_le_mul_of_nonneg_left (m 11 t h0 h) (c t ht)
  --> w : ∀ {a : ℝ}, 0 ≤ a → a ≤ r → ∑ i ∈ range (sz 11), gc 11 i * rexp (-ga 11 i * r ^ 2) ≤ ∑ i ∈ range (sz 11), gc 11 i * rexp (-ga 11 i * a ^ 2)
  rcases le_total r oend with H | H
  --> H : r ≤ oend
  · obtain ⟨i, hi, a, b⟩ := exists_mesh_cell omesh n0 (x := r) ⟨by linarith, H⟩
    --> i : ℕ;  hi : i < nmesh 4;  a : omesh i ≤ r;  b : r ≤ omesh (i + 1)
    refine k (h i hi).2 (add_le_add le_rfl (sle fun t _ => ?_)) ?_
    --> t : ℕ;  x✝ : t < sz 12
    --> ⊢ gc 12 t * rexp (-ga 12 t * (if 0 ≤ gc 12 t then omesh (i + 1) else omesh i) ^ 2) ≤ gc 12 t * rexp (-ga 12 t * r ^ 2)
    · split_ifs with s; exact mul_le_mul_of_nonneg_left (m _ _ hr.le b) s; /-> s : ¬0 ≤ gc 12 t  ⊢ gc 12 t * rexp (-ga 12 t * omesh i ^ 2) ≤ gc 12 t * rexp (-ga 12 t * r ^ 2) -/ exact mul_le_mul_of_nonpos_left (m _ _ (h i hi).1 a) (by linarith)
    --> ⊢ vlow (omesh i) (omesh (i + 1)) ≤ Vs r
    · unfold vlow Vs rg; /-> ⊢ 1 / omesh (i + 1) - ∑ t ∈ range (sz 11), gc 11 t * rexp (-ga 11 t * omesh i ^ 2) + par 8 ≤ 1 / r - ∑ t ∈ range (sz 11), gc 11 t * rexp (-ga 11 t * r ^ 2) + par 8 -/ linarith [w (h i hi).1 a, one_div_le_one_div_of_le hr b]
  --> H : oend ≤ r
  · refine k e (add_le_add le_rfl (sle fun t _ => ?_)) ?_
    --> t : ℕ;  x✝ : t < sz 12
    --> ⊢ min 0 (gc 12 t * rexp (-ga 12 t * oend ^ 2)) ≤ gc 12 t * rexp (-ga 12 t * r ^ 2)
    · rcases le_total 0 (gc 12 t) with s | s; exact min_le_of_left_le (by positivity); /-> s : gc 12 t ≤ 0 -/ exact min_le_of_right_le (mul_le_mul_of_nonpos_left (m _ _ e0 H) s)
    --> ⊢ vend ≤ Vs r
    · unfold vend Vs rg; /-> ⊢ par 8 - ∑ t ∈ range (sz 11), gc 11 t * rexp (-ga 11 t * oend ^ 2) ≤ 1 / r - ∑ t ∈ range (sz 11), gc 11 t * rexp (-ga 11 t * r ^ 2) + par 8 -/ linarith [w e0 H, one_div_pos.2 hr]
def om : Pf := fun y => par 0 + rg 12 ‖y 0 - y 1‖
lemma rg_pair {N} (l) (i j : Fin N) : Slow fun x : Config N => rg l ‖x i - x j‖ := (rg_sl l).comp (by fp)
@[fun_prop] lemma om_s : Slow om := (Slow.const _).add (rg_pair ..)
lemma Vs_w {N} {i j : Fin N} : Weight fun x : Config N => Vs ‖x i - x j‖ := by
  refine (Weight.sub ?_ (rg_pair 11 i j).weight).add (by fp)
  --> ⊢ Weight fun x => 1 / ‖x i - x j‖
  fp
def OM (F G : Pf) := ∫ y, F y * G y * om y
lemma OM_comm (F G) : OM F G = OM G F := by simp only [OM, mul_comm (F _)]
lemma OM_tp {f g h k : Fn} (_ : Rapid f) (_ : Rapid g) (_ : Rapid h) (_ : Rapid k) : OM (tp f g) (tp h k) = IK (KK 7) (fun x => f x * h x) fun x => g x * k x := by
  have := @tp_r f g ‹_› ‹_›; have := @tp_r h k ‹_› ‹_›
  --> this✝ : Rapid (tp f g);  this : Rapid (tp h k)
  rw [OM, (integral_two_particles (by fp)).1]; unfold IK; icong; congr 1; funext y; /-> x y : Space  ⊢ tp f g ![x, y] * tp h k ![x, y] * om ![x, y] = f x * h x * (g y * k y) * KK 7 (x - y) -/ simp [tp, om, KK, mul_mul_mul_comm]
lemma lc2_r {F : ℕ → Pf} (h : ∀ i, Rapid (F i)) (n c) : Rapid (lc2 n c F) := by unfold lc2; /-> ⊢ Rapid fun y => ∑ i ∈ range n, c i * F i y -/ fp
lemma OM_l {F : ℕ → Pf} {G : Pf} (h : ∀ i, Rapid (F i)) (_ : Rapid G) (n c) : OM (lc2 n c F) G = ∑ i ∈ range n, c i * OM (F i) G := by
  simp only [OM, lc2, sum_mul, mul_assoc]; /-> ⊢ ∫ (y : Config 2), ∑ x ∈ range n, c x * (F x y * (G y * om y)) = ∑ x ∈ range n, c x * ∫ (y : Config 2), F x y * (G y * om y) -/ isplit
lemma OM_ll {F G : ℕ → Pf} (h : ∀ i, Rapid (F i)) (k : ∀ i, Rapid (G i)) (n c m d) : OM (lc2 n c F) (lc2 m d G) = bil n m (fun i j => OM (F i) (G j)) c d := by
  rw [OM_l h (lc2_r k ..)]; refine sc fun i _ => ?_; rw [OM_comm, OM_l k (h i), mul_sum]; simp only [OM_comm (F i)]; /-> i : ℕ;  x✝ : i < n  ⊢ ∑ i_1 ∈ range m, c i * (d i_1 * OM (G i_1) (F i)) = ∑ x ∈ range m, c i * OM (G x) (F i) * d x -/ sring
lemma ip2_l {F : ℕ → Pf} {G : Pf} (h : ∀ i, Rapid (F i)) (_ : Rapid G) (n c) : ip2 (lc2 n c F) G = dt n c fun i => ip2 (F i) G := by
  simp only [ip2, lc2, dt, sum_mul, mul_assoc]; /-> ⊢ ∫ (y : Config 2), ∑ x ∈ range n, c x * (F x y * G y) = ∑ i ∈ range n, c i * ∫ (y : Config 2), F i y * G y -/ isplit
@[fun_prop] lemma r7 (p) : Rapid (orb 7 p) := (orb_tr (by simp) p).rapid
@[fun_prop] lemma r6 (p) : Rapid (gg 6 p) := gg_ra (by simp) p
def pa (i : ℕ) : Pf := tp (orb 7 (i/MM)) (orb 7 (i%MM))
lemma pa_r (i) : Rapid (pa i) := tp_r (r7 _) (r7 _)
def gm0 (s : ℕ) : Pf := lc2 NG (gcf s) fun n => tp (gg 6 n) (gg 6 n)
lemma gm0_r (s) : Rapid (gm0 s) := lc2_r (fun _ => tp_r (r6 _) (r6 _)) ..
def gm (s : ℕ) : Pf := fun y => gm0 s y - lc2 PP (gbar s) pa y
lemma gm_r (s) : Rapid (gm s) := (gm0_r s).sub (lc2_r pa_r ..)
def ut (n : ℕ) : Fn := fun x => gg 6 n x - lc MM (alf n) (orb 7) x
def uv (n : ℕ) : Fn := fun x => gg 6 n x + lc MM (alf n) (orb 7) x
lemma ut_r (n) : Rapid (ut n) := (r6 n).sub (lc_rapid r7)
lemma uv_r (n) : Rapid (uv n) := (r6 n).add (lc_rapid r7)
lemma gm_eq (s y) : gm s y = ∑ n ∈ range NG, gcf s n * ((ut n (y 0) * uv n (y 1) + uv n (y 0) * ut n (y 1))/2) := by
  simp only [gm, gm0, lc2, gbar, sum_mul]; rw [sum_comm, ← sum_sub_distrib]; refine sc fun n _ => ?_
  --> n : ℕ;  x✝ : n < NG
  --> ⊢ gcf s n * tp (gg 6 n) (gg 6 n) y - ∑ x ∈ range PP, gcf s n * (alf n (x / MM) * alf n (x % MM)) * pa x y = …
  have : ∑ i ∈ range PP, gcf s n * (alf n (i/MM) * alf n (i%MM)) * pa i y = gcf s n * (lc MM (alf n) (orb 7) (y 0) * lc MM (alf n) (orb 7) (y 1)) := by
    simp only [lc]; rw [sum_mul_sum, ← sum_range_div_mod, mul_sum]; simp only [pa, tp]; /-> ⊢ ∑ i ∈ range PP, … * (orb 7 (i / MM) (y 0) * orb 7 (i % MM) (y 1)) = ∑ i ∈ range (MM * MM), gcf s n * (alf n (i / MM) * orb 7 (i / MM) (y 0) * (alf n (i % MM) * orb 7 (i % MM) (y 1))) -/ exact sc fun _ _ => by ring
  rw [this]; simp only [tp, ut, uv]; /-> ⊢ gcf s n * (gg 6 n (y 0) * gg 6 n (y 1)) - gcf s n * (lc MM (alf n) (orb 7) (y 0) * lc MM (alf n) (orb 7) (y 1)) = gcf s n * (((gg 6 n (y 0) - lc MM (alf n) (orb 7) (y 0)) * (gg 6 n (y 1) + lc MM (alf n) (orb 7) (y 1)) + (gg 6 n (y 0) + lc MM (alf n) (orb 7) (y 0)) * (gg 6 n (y 1) - lc MM (alf n) (orb 7) (y 1))) / 2) -/ ring
def Bk (A : ℕ → Mx) (x y : ℕ → ℝ) := ∑ b ∈ range 8, bil (pcnt b) (pcnt b) (A b) (fun i => x (plst b i)) fun i => y (plst b i)
structure F2 : Prop extends F1 where
  q : Pair.Facts
namespace F2
variable (F : F2) {i j : ℕ}
include F
lemma dm (h : i < PP) : i/MM < MM ∧ i%MM < MM := ⟨Nat.div_lt_of_lt_mul h, Nat.mod_lt _ F.q.2.1.1⟩
lemma rAA_eq (hi : i < PP) (hj : j < PP) : rAA i j = OM (pa i) (pa j) :=
  (F.o7.rG_eq (F.dm hi).1 (F.dm hj).1 (F.dm hi).2 (F.dm hj).2).trans (OM_tp (r7 _) (r7 _) (r7 _) (r7 _)).symm
lemma gR_eq (s) (hi : i < PP) : gR s i = OM (gm0 s) (pa i) := by
  have g := gg_ra (l := 7) (by simp)
  --> g : ∀ (i : ℕ), Rapid (gg 7 i)
  have k (i j) (h : j ≤ i) : gR0 i j s = ∑ n ∈ range NG, gcf s n * IK (KK 7) (fun x => gg 6 n x * gg 7 i x) fun x => gg 6 n x * gg 7 j x := by
    rw [gR0, if_pos h]; refine sc fun n _ => ?_; rw [← i4_eq (by simp) (by simp), gcf]; split_ifs; rfl; /-> n : ℕ;  x✝ : n < NG;  h✝ : ¬gb n = s  ⊢ 0 = 0 * i4 7 6 n 7 i 6 n 7 j -/ simp
  have K (i j) : (if j ≤ i then gR0 i j s else gR0 j i s) = ∑ n ∈ range NG, gcf s n * IK (KK 7) (fun x => gg 6 n x * gg 7 i x) fun x => gg 6 n x * gg 7 j x := by
    split_ifs with h; exact k i j h; rw [k j i (by omega)]; /-> h : ¬j ≤ i  ⊢ (∑ n ∈ range NG, gcf s n * IK (KK 7) (fun x => gg 6 n x * gg 7 j x) fun x => gg 6 n x * gg 7 i x) = … -/ exact sc fun n _ => by rw [IKc 7 (by fp) (by fp)]
  rw [gm0, OM_l (fun _ => tp_r (r6 _) (r6 _)) (pa_r i)]; simp only [gR, gR1, K, mul_sum, sum_mul]; rw [sum_comm_cycle]; refine sc fun n _ => ?_
  --> n : ℕ;  x✝ : n < NG
  --> ⊢ ∑ x ∈ range (sz 7), ∑ y ∈ range (sz 7), od 7 (i / MM) x * ((gcf s n * IK (KK 7) (fun x_1 => gg 6 n x_1 * gg 7 x x_1) fun x => gg 6 n x * gg 7 y x) * od 7 (i % MM) y) = gcf s n * OM (tp (gg 6 n) (gg 6 n)) (pa i)
  rw [pa, OM_tp (r6 _) (r6 _) (r7 _) (r7 _), F.o7.orb_eq (F.dm hi).1, F.o7.orb_eq (F.dm hi).2, mul_lc, mul_lc, IK_ll (KK_w 7) (fun _ => by fp) fun _ => by fp]
  --> ⊢ … = gcf s n * bil (sz 7) (sz 7) (fun i j => IK (KK 7) (fun p => gg 6 n p * gg 7 i p) fun p => gg 6 n p * gg 7 j p) (od 7 (i / MM)) (od 7 (i % MM))
  simp only [bil, mul_sum]; /-> ⊢ … = ∑ x ∈ range (sz 7), ∑ i_1 ∈ range (sz 7), gcf s n * ((od 7 (i / MM) x * IK (KK 7) (fun p => gg 6 n p * gg 7 x p) fun p => gg 6 n p * gg 7 i_1 p) * od 7 (i % MM) i_1) -/ sring
omit F in
lemma gm_l (s) {G} (h : Rapid G) : OM (gm s) G = OM (gm0 s) G - ∑ i ∈ range PP, gbar s i * OM (pa i) G := by
  rw [← OM_l pa_r h]; have := gm0_r s; have := lc2_r pa_r PP (gbar s); simp only [OM, gm, sub_mul]; /-> this✝ : Rapid (gm0 s);  this : Rapid (lc2 PP (gbar s) pa)  ⊢ ∫ (y : Config 2), gm0 s y * G y * om y - lc2 PP (gbar s) pa y * G y * om y = (∫ (y : Config 2), gm0 s y * G y * om y) - ∫ (y : Config 2), lc2 PP (gbar s) pa y * G y * om y -/ isplit
lemma gB_eq (s) (hi : i < PP) : gB s i = OM (gm s) (pa i) := by
  rw [gm_l s (pa_r i), gB, F.gR_eq s hi, sc fun j hj => by rw [F.rAA_eq hj hi]]
lemma gH_eq (s t) : gH s t = OM (gm s) (gm t) := by
  rw [OM_comm, gm_l t (gm_r s), OM_comm, gm_l s (gm0_r t)]; refine congrArg₂ (·-·) (congrArg₂ (·-·) ?_ (sc fun i hi => ?_)) (sc fun i hi => ?_)
  --> ⊢ ∑ n ∈ range NG, ∑ m ∈ range NG, gcf s n * gI n m * gcf t m = OM (gm0 s) (gm0 t)
  · rw [gm0, gm0, OM_ll (fun _ => tp_r (r6 _) (r6 _)) fun _ => tp_r (r6 _) (r6 _)]; /-> ⊢ … = bil NG NG (fun i j => OM (tp (gg 6 i) (gg 6 i)) (tp (gg 6 j) (gg 6 j))) (gcf s) (gcf t) -/ exact bil_congr fun _ _ _ _ => by rw [OM_tp (r6 _) (r6 _) (r6 _) (r6 _), gI, i4_eq (by simp) (by simp)]
  --> i : ℕ;  hi : i < PP  ⊢ gbar s i * gR t i = gbar s i * OM (pa i) (gm0 t)
  · rw [F.gR_eq t hi, OM_comm]
  --> i : ℕ;  hi : i < PP  ⊢ gB s i * gbar t i = gbar t i * OM (pa i) (gm s)
  · rw [F.gB_eq s hi, OM_comm, mul_comm]
lemma gV_eq (n m) : gV n m = ip (uv n) (uv m) := by
  have S (n p) (h : p < MM) : gS n p = ip (gg 6 n) (orb 7 p) := by rw [F.o7.orb_eq h, ip_lcr (gg_ra (by simp)) (r6 n)]; /-> ⊢ gS n p = ∑ i ∈ range (sz 7), od 7 p i * ip (gg 6 n) (gg 7 i) -/ simp only [gS, pq_eq (l := 6) (by simp)]
  have : ip (uv n) (uv m) = ip (gg 6 n) (gg 6 m) + (ip (gg 6 n) (lc MM (alf m) (orb 7)) + ip (gg 6 m) (lc MM (alf n) (orb 7)) + ip (lc MM (alf n) (orb 7)) (lc MM (alf m) (orb 7))) := by
    have := @lc_rapid MM (alf n) _ r7; have := @lc_rapid MM (alf m) _ r7
    --> this✝ : Rapid (lc MM (alf n) (orb 7));  this : Rapid (lc MM (alf m) (orb 7))
    rw [ip_comm (gg 6 m)]; simp only [ip, uv, mul_add, add_mul]; isplit; ring
  rw [this, ip_ll r7 r7, bil_congr F.o7.on, bil_diag, ip_lcr r7 (r6 _), ip_lcr r7 (r6 _), gV, pq_eq (by simp), one_mul, dt, ← sum_add_distrib, ← sum_add_distrib, sc fun p hp => by rw [S n p hp, S m p hp]]
lemma lst {b} (hb : b < 8) (hi : i < pcnt b) : plst b i < PP ∧ pblk (plst b i) = b ∧ ppos (plst b i) = i := F.q.2.1.2.2 b hb i hi
lemma sblk (f : ℕ → ℝ) : ∑ i ∈ range PP, f i = ∑ b ∈ range 8, ∑ i ∈ range (pcnt b), f (plst b i) := by
  have a := F.q.2.1.2.1; have b := F.q.2.1.2.2
  --> a : ∀ i < PP, pblk i < 8 ∧ ppos i < pcnt (pblk i) ∧ plst (pblk i) (ppos i) = i
  --> b : ∀ b < 8, ∀ i < pcnt b, plst b i < PP ∧ pblk (plst b i) = b ∧ ppos (plst b i) = i
  rw [sum_sigma']; /-> ⊢ ∑ i ∈ range PP, f i = ∑ x ∈ (range 8).sigma fun b => range (pcnt b), f (plst x.fst x.snd) -/ refine sum_nbij' (fun i => ⟨pblk i, ppos i⟩) (fun p => plst p.1 p.2) ?_ ?_ ?_ ?_ ?_ <;> simp +contextual [a, b]
lemma bblk (A : Mx) (x y) : bil PP PP (fun i j => if pblk i = pblk j then A i j else 0) x y = Bk (fun b i j => A (plst b i) (plst b j)) x y := by
  rw [bil, F.sblk]; refine sc fun b hb => sc fun i hi => ?_
  --> b : ℕ;  hb : b < 8;  i : ℕ;  hi : i < pcnt b
  --> ⊢ ∑ j ∈ range PP, (x (plst b i) * if pblk (plst b i) = pblk j then A (plst b i) j else 0) * y j = ∑ j ∈ range (pcnt b), (fun i => x (plst b i)) i * … b i j * (fun i => y (plst b i)) j
  rw [F.sblk, sum_eq_single_of_mem b (mem_range.2 hb)]
  --> ⊢ ∑ i_1 ∈ range (pcnt b), (x (plst b i) * if pblk (plst b i) = pblk (plst b i_1) then A (plst b i) (plst b i_1) else 0) * y (plst b i_1) = …
  · exact sc fun j hj => by simp [F.lst hb hi, F.lst hb hj]
  --> ⊢ ∀ b_1 ∈ range 8, b_1 ≠ b → ∑ i_1 ∈ range (pcnt b_1), (x (plst b i) * if pblk (plst b i) = pblk (plst b_1 i_1) then A (plst b i) (plst b_1 i_1) else 0) * y (plst b_1 i_1) = 0
  · exact fun c hc h => sum_eq_zero fun j hj => by simp [F.lst hb hi, F.lst (mem_range.1 hc) (mem_range.1 hj), h.symm]
lemma off {A : Mx} {e : ℝ} (he : 0 ≤ e) (h : ∀ i < PP, ∀ j < PP, pblk i = pblk j ∨ |A i j| ≤ e/PP) (x) :
    bil PP PP A x x ≤ Bk (fun b i j => A (plst b i) (plst b j) + if plst b i = plst b j then e else 0) x x := by
  have p : (0:ℝ) < PP := mod_cast Nat.mul_pos F.q.2.1.1 F.q.2.1.1
  have k : ∀ i < PP, ∀ j < PP, |if pblk i = pblk j then 0 else A i j| ≤ e/PP := fun i hi j hj => by
    --> i : ℕ;  hi : i < PP;  j : ℕ;  hj : j < PP  ⊢ |if pblk i = pblk j then 0 else A i j| ≤ e / ↑PP
    split_ifs with a; simp; positivity; /-> a : ¬pblk i = pblk j  ⊢ |A i j| ≤ e / ↑PP -/ exact (h i hi j hj).resolve_left a
  have : bil PP PP (fun i j => if pblk i = pblk j then 0 else A i j) x x ≤ e * dt PP x x := by
    refine (le_abs_self _).trans ((abs_quad_le x).trans ?_); rw [dt, mul_sum]; refine sle fun i hi => ?_
    --> i : ℕ;  hi : i < PP
    --> ⊢ (∑ j ∈ range PP, (|…| + |if pblk j = pblk i then 0 else A j i|) / 2) * x i ^ 2 ≤ e * (x i * x i)
    rw [← sq]; gcongr; refine (sle (g := fun _ => e/PP) fun j hj => by linarith [k i hi j hj, k j hj i hi]).trans_eq ?_
    --> ⊢ ∑ i ∈ range PP, e / ↑PP = e
    simp; /-> ⊢ ↑PP * (e / ↑PP) = e -/ field_simp
  rw [← bil_diag, ← sub_nonneg, ← bil_sub] at this
  --> this : 0 ≤ bil PP PP (fun i j => (if i = j then e else 0) - if pblk i = pblk j then 0 else A i j) x x
  rw [← F.bblk fun i j => A i j + if i = j then e else 0, ← sub_nonneg, ← bil_sub]
  --> ⊢ 0 ≤ bil PP PP (fun i j => (if pblk i = pblk j then A i j + if i = j then e else 0 else 0) - A i j) x x
  exact this.trans_eq (bil_congr fun i _ j _ => by by_cases a : i = j <;> simp [a]; /-> i : ℕ;  x✝¹ : i < PP;  j : ℕ;  x✝ : j < PP;  a : ¬i = j  ⊢ (-if pblk i = pblk j then 0 else A i j) = (if pblk i = pblk j then A i j else 0) - A i j -/ split_ifs <;> simp)
lemma alg (x) : ∃ y, bil PP PP veff0 x x ≤ 2 * dt PP y x - bil PP PP rAA y y - 2 * bil 3 PP gB (mv PP zE x) y - bil 3 3 gH (mv PP zE x) (mv PP zE x) := by
  let y (i) := ∑ j ∈ range (pcnt (pblk i)), zZ i j * x (plst (pblk i) j)
  have Y {b i} (hb : b < 8) (hi : i < pcnt b) : y (plst b i) = mv (pcnt b) (fun k j => zT b j k) (fun j => x (plst b j)) i := by simp only [y, F.lst hb hi]; /-> ⊢ ∑ x_1 ∈ range (pcnt b), zZ (plst b i) x_1 * x (plst b x_1) = … -/ rfl
  use y
  --> ⊢ bil PP PP veff0 x x ≤ 2 * dt PP y x - bil PP PP rAA y y - 2 * bil 3 PP gB (mv PP zE x) y - bil 3 3 gH (mv PP zE x) (mv PP zE x)
  have o := F.off F.q.2.2.1.1 F.q.2.2.1.2 y
  --> o : bil PP PP rAA y y ≤ Bk (fun b i j => rAA (plst b i) (plst b j) + if plst b i = plst b j then par 7 else 0) y y
  have a : Bk (fun b i j => zV (pblk (plst b i)) (ppos (plst b i)) (ppos (plst b j))) x x = 2 * dt PP y x - Bk (fun b i j => rAA (plst b i) (plst b j) + if plst b i = plst b j then par 7 else 0) y y := by
    rw [dt, F.sblk, Bk, Bk, mul_sum, ← sum_sub_distrib]; refine sc fun b hb => ?_
    --> b : ℕ;  hb : b < 8
    --> ⊢ (bil (pcnt b) (pcnt b) (fun i j => …) (fun i => x (plst b i)) fun i => x (plst b i)) = 2 * ∑ i ∈ range (pcnt b), y (plst b i) * x (plst b i) - bil (pcnt b) (pcnt b) (fun i j => …) (fun i => y (plst b i)) fun i => y (plst b i)
    rw [bil_congr (B := fun i j => 2 * zT b j i - ∑ k ∈ range (pcnt b), zT b i k * ∑ m ∈ range (pcnt b), zR (plst b k) m * zT b j m), bil_sub, bil_mul, bil_left, bil_right, bil_dt, dt_comm]
    --> ⊢ (2 * dt (pcnt b) (mv (pcnt b) (fun i j => zT b j i) fun i => x (plst b i)) fun i => x (plst b i)) - bil (pcnt b) (pcnt b) (fun k => zR (plst b k)) (mv (pcnt b) (fun k i => zT b i k) fun i => x (plst b i)) (mv (pcnt b) (fun m j => zT b j m) fun i => x (plst b i)) = …
    · refine congrArg₂ (2*·-·) (sc fun i hi => by rw [Y hb hi]) (sc fun i hi => sc fun j hj => ?_)
      --> i : ℕ;  hi : i < pcnt b;  j : ℕ;  hj : j < pcnt b
      --> ⊢ mv (pcnt b) (fun k i => zT b i k) (fun i => x (plst b i)) i * (fun k => zR (plst b k)) i j * mv (pcnt b) (fun m j => zT b j m) (fun i => x (plst b i)) j = (fun i => y (plst b i)) i * … i j * (fun i => y (plst b i)) j
      simp only [Y hb hi, Y hb hj, zR, F.lst hb hi]
    --> ⊢ ∀ i < pcnt b, ∀ j < pcnt b, … = 2 * zT b j i - ∑ k ∈ range (pcnt b), zT b i k * ∑ m ∈ range (pcnt b), zR (plst b k) m * zT b j m
    intro i hi j hj; simp only [F.lst hb hi, F.lst hb hj, zV, hi, hj, and_self, if_true]
    --> i : ℕ;  hi : i < pcnt b;  j : ℕ;  hj : j < pcnt b
    --> ⊢ 2 * zT b j i - ∑ x ∈ range (pcnt b), zT b i x * zRZ b j x = …
    exact congrArg _ (sc fun k hk => by simp [zRZ, hj, hk])
  have c (z) : bil 3 PP (fun s j => ∑ k ∈ range (pcnt (pblk j)), gB s (plst (pblk j) k) * zT (pblk j) (ppos j) k) z x = bil 3 PP gB z y := by
    refine sc fun s _ => ?_; rw [F.sblk, F.sblk]; refine sc fun b hb => ?_
    --> s : ℕ;  x✝ : s < 3;  b : ℕ;  hb : b < 8
    --> ⊢ ∑ i ∈ range (pcnt b), z s * … s (plst b i) * x (plst b i) = ∑ i ∈ range (pcnt b), z s * gB s (plst b i) * y (plst b i)
    rw [sc fun i hi => by simp only [F.lst hb hi]; rfl]; symm; rw [sc fun i hi => by rw [Y hb hi]]
    --> ⊢ ∑ i ∈ range (pcnt b), z s * gB s (plst b i) * mv (pcnt b) (fun k j => zT b j k) (fun j => x (plst b j)) i = ∑ i ∈ range (pcnt b), (z s * ∑ x ∈ range (pcnt b), gB s (plst b x) * zT b i x) * x (plst b i)
    simp only [mv, mul_sum, sum_mul]; rw [sum_comm]; /-> ⊢ ∑ y ∈ range (pcnt b), ∑ x_1 ∈ range (pcnt b), z s * gB s (plst b x_1) * (zT b y x_1 * x (plst b y)) = ∑ x_1 ∈ range (pcnt b), ∑ i ∈ range (pcnt b), z s * (gB s (plst b i) * zT b x_1 i) * x (plst b x_1) -/ sring
  unfold veff0; rw [bil_sub, F.bblk, a, bil_left]; unfold zL; rw [bil_add, bil_mul, c, bil_right]; /-> ⊢ 2 * dt PP y x - Bk (fun b i j => rAA (plst b i) (plst b j) + if plst b i = plst b j then par 7 else 0) y y - (2 * bil 3 PP gB (mv PP zE x) y + …) ≤ 2 * dt PP y x - bil PP PP rAA y y - 2 * bil 3 PP gB (mv PP zE x) y - bil 3 3 gH (mv PP zE x) (mv PP zE x) -/ linarith
lemma pair0 {u c : Pf} (hu : Rapid u) (hc : Slow c) (h1 : ∀ y, c y^2 ≤ 1) (x) (hx : x = fun i => ip2 (pa i) fun y => c y * u y) :
    bil PP PP veff0 x x + 2 * dt 3 (mv PP zE x) (fun s => ip2 (gm s) fun y => c y * u y) ≤ ∫ y, Vs ‖y 0 - y 1‖ * u y^2 := by
  obtain ⟨y, h⟩ := F.alg x
  --> y : ℕ → ℝ
  --> h : bil PP PP veff0 x x ≤ 2 * dt PP y x - bil PP PP rAA y y - 2 * bil 3 PP gB (mv PP zE x) y - bil 3 3 gH (mv PP zE x) (mv PP zE x)
  generalize mv PP zE x = z at *
  --> z : ℕ → ℝ
  --> h : bil PP PP veff0 x x ≤ 2 * dt PP y x - bil PP PP rAA y y - 2 * bil 3 PP gB z y - bil 3 3 gH z z
  --> ⊢ (bil PP PP veff0 x x + 2 * dt 3 z …) ≤ …
  have r := hu.slow_mul hc
  --> r : Rapid fun x => c x * u x
  rw [bil_congr fun i hi j hj => F.rAA_eq hi hj, bil_congr fun s _ j hj => F.gB_eq s hj, bil_congr (A := gH) fun s _ t _ => F.gH_eq s t, ← OM_ll pa_r pa_r, ← OM_ll gm_r pa_r, ← OM_ll gm_r gm_r, show dt PP y x = _ from hx ▸ (ip2_l pa_r r PP y).symm] at h
  --> h : bil PP PP veff0 x x ≤ (2 * ip2 (lc2 PP y pa) fun x => c x * u x) - OM (lc2 PP y pa) (lc2 PP y pa) - 2 * OM (lc2 3 z gm) (lc2 PP y pa) - OM (lc2 3 z gm) (lc2 3 z gm)
  rw [← ip2_l gm_r r]
  --> ⊢ (bil PP PP veff0 x x + 2 * ip2 (lc2 3 z gm) fun x => c x * u x) ≤ ∫ (y : Config 2), Vs ‖y 0 - y 1‖ * u y ^ 2
  have a := lc2_r pa_r PP y; have b := lc2_r gm_r 3 z
  --> a : Rapid (lc2 PP y pa);  b : Rapid (lc2 3 z gm)
  generalize lc2 PP y pa = A at *; generalize lc2 3 z gm = B at *
  --> A : Config 2 → ℝ;  a : Rapid A;  B : Config 2 → ℝ;  b : Rapid B
  --> h : bil PP PP veff0 x x ≤ (2 * ip2 A fun x => c x * u x) - OM A A - 2 * OM B A - OM B B
  --> ⊢ (bil PP PP veff0 x x + 2 * ip2 B fun x => c x * u x) ≤ ∫ (y : Config 2), Vs ‖y 0 - y 1‖ * u y ^ 2
  have I : ∫ y, (2*(A y*(c y*u y)) + 2*(B y*(c y*u y)) - A y*A y*om y - 2*(B y*A y*om y) - B y*B y*om y) ≤ ∫ y, Vs ‖y 0 - y 1‖ * u y^2 := by
    refine integral_mono_ae (by fp) (Vs_w.mul_rapid (by fp)).integrable ?_
    --> ⊢ (fun y => …) ≤ᵐ[volume] fun y => Vs ‖y 0 - y 1‖ * u y ^ 2
    filter_upwards [ae_distinct] with y hy
    --> y : Config 2;  hy : ∀ (i j : Fin 2), i ≠ j → y i ≠ y j  ⊢ … ≤ Vs ‖y 0 - y 1‖ * u y ^ 2
    obtain ⟨p, q⟩ := omega_ok F.q (norm_sub_pos_iff.2 (hy 0 1 (by simp)))
    --> p : 0 < Vs ‖y 0 - y 1‖;  q : 1 ≤ (par 0 + rg 12 ‖y 0 - y 1‖) * Vs ‖y 0 - y 1‖
    refine le_of_mul_le_mul_left ?_ p; unfold om; generalize Vs _ = V at *
    --> V : ℝ;  p : 0 < V;  q : 1 ≤ (par 0 + rg 12 ‖y 0 - y 1‖) * V
    --> ⊢ V * (… - A y * A y * (par 0 + rg 12 ‖y 0 - y 1‖) - 2 * (B y * A y * (par 0 + rg 12 ‖y 0 - y 1‖)) - B y * B y * (par 0 + rg 12 ‖y 0 - y 1‖)) ≤ V * (V * u y ^ 2)
    linear_combination mul_le_mul_of_nonneg_left q (sq_nonneg (A y+B y)) + sq_nonneg (A y+B y-V*c y*u y) + mul_le_mul_of_nonneg_left (h1 y) (sq_nonneg (V*u y))
  revert I; isplit; intro I; simp only [OM, ip2] at h ⊢; linarith
end F2
structure Cut (χ : Fn) : Prop where
  s : Slow χ
  le : ∀ x, χ x^2 ≤ 1
def cu (χ : Fn) (f : ℕ → Fn) (n : ℕ) : Fn := fun x => χ x * f n x
variable {χ : Fn} {f : ℕ → Fn}
lemma Cut.r (h : Cut χ) (hf : ∀ n, Rapid (f n)) (n) : Rapid (cu χ f n) := (hf n).slow_mul h.s
lemma Cut.gram (h : Cut χ) (hf : ∀ n, Rapid (f n)) (n) : psd n fun i j => ip (f i) (f j) - ip (cu χ f i) (cu χ f j) := by
  have := h.s
  --> this : Slow χ
  refine psd_congr (psd_moments (μ := volume) (w := fun x => 1-χ x^2) (f := f) (fun x => sub_nonneg.2 (h.le x)) fun _ _ _ _ => by fp) fun i _ j _ => ?_
  --> i : ℕ;  x✝¹ : i < n;  j : ℕ;  x✝ : j < n
  --> ⊢ ∫ (x : Space), (1 - χ x ^ 2) * (f i x * f j x) = ip (f i) (f j) - ip (cu χ f i) (cu χ f j)
  simp only [ip, cu]; rw [← integral_sub (by fp) (by fp)]; icong; /-> x : Space  ⊢ (1 - χ x ^ 2) * (f i x * f j x) = f i x * f j x - χ x * f i x * (χ x * f j x) -/ ring
lemma gG_symm (i j) : gG i j = gG j i := by simp only [gG, eq_comm, add_comm]
lemma F2.down (F : F2) (h : Cut χ) {B : Mx} (hB : ∀ z y, 0 ≤ bil NG NG B z z + dt NG z y + bil NG NG gG y y / 4) (t) (U Z : ℕ → Fock) :
    0 ≤ vb NG NG B U U + ∑ s ∈ range 3, ∑ n ∈ range NG, gcf s n * inner ℝ (Z s) (destroy t (cu χ uv n) (U n)) + (∑ s ∈ range 3, gD s * inner ℝ (Z s) (Z s)) / 4 := by
  have r := h.r uv_r
  --> r : ∀ (n : ℕ), Rapid (cu χ uv n)
  have v := vlift hB U fun n => gw n • create t (cu χ uv n) (Z (gb n))
  --> v : 0 ≤ vb NG NG B U U + ∑ i ∈ range NG, inner ℝ (U i) (gw i • (create t (cu χ uv i)) (Z (gb i))) + (vb NG NG gG (fun n => gw n • (create t (cu χ uv n)) (Z (gb n))) fun n => gw n • (create t (cu χ uv n)) (Z (gb n))) / 4
  have G := psd_drop (by norm_num [tiny]) F.q.1.2
  --> G : psd NG gG
  have a : ∑ s ∈ range 3, ∑ n ∈ range NG, gcf s n * inner ℝ (Z s) (destroy t (cu χ uv n) (U n)) = ∑ n ∈ range NG, inner ℝ (U n) (gw n • create t (cu χ uv n) (Z (gb n))) := by
    rw [sum_comm]; refine sc fun n hn => ?_; /-> n : ℕ;  hn : n < NG  ⊢ ∑ x ∈ range 3, gcf x n * inner ℝ (Z x) ((destroy t (cu χ uv n)) (U n)) = … -/ simp [gcf, F.q.1.1 n hn, real_inner_smul_right, ← inner_create, real_inner_comm]
  have b := sum_inner_nonneg G fun n => gw n • destroy t (cu χ uv n) (Z (gb n))
  --> b : 0 ≤ ∑ i ∈ range NG, ∑ j ∈ range NG, gG i j * inner ℝ (gw i • (destroy t (cu χ uv i)) (Z (gb i))) (gw j • (destroy t (cu χ uv j)) (Z (gb j)))
  have c := sum_inner_nonneg (psd_entrywise (h.gram uv_r NG) G fun _ _ _ _ => gG_symm ..) fun n => gw n • Z (gb n)
  --> c : 0 ≤ ∑ i ∈ range NG, ∑ j ∈ range NG, (ip (uv i) (uv j) - ip (cu χ uv i) (cu χ uv j)) * gG i j * inner ℝ (gw i • Z (gb i)) (gw j • Z (gb j))
  rw [a]; refine v.trans ?_; gcongr _ + ?_ / 4
  --> ⊢ (vb NG NG gG (fun n => gw n • (create t (cu χ uv n)) (Z (gb n))) fun n => gw n • (create t (cu χ uv n)) (Z (gb n))) ≤ ∑ s ∈ range 3, gD s * inner ℝ (Z s) (Z s)
  rw [← sub_nonneg]; refine (add_nonneg b c).trans_eq ?_
  --> ⊢ ∑ i ∈ range NG, ∑ j ∈ range NG, gG i j * inner ℝ (gw i • (destroy t (cu χ uv i)) (Z (gb i))) (gw j • (destroy t (cu χ uv j)) (Z (gb j))) + ∑ i ∈ range NG, ∑ j ∈ range NG, (ip (uv i) (uv j) - ip (cu χ uv i) (cu χ uv j)) * gG i j * inner ℝ (gw i • Z (gb i)) (gw j • Z (gb j)) = … - vb NG NG gG (fun n => gw n • (create t (cu χ uv n)) (Z (gb n))) fun n => gw n • (create t (cu χ uv n)) (Z (gb n))
  simp only [gD, sum_mul]; rw [← sum_comm_cycle (u := range 3)]; simp only [vb, S2, ← sum_add_distrib, ← sum_sub_distrib]
  refine sc fun n hn => sc fun m hm => ?_
  --> n : ℕ;  hn : n < NG;  m : ℕ;  hm : m < NG
  --> ⊢ gG n m * inner ℝ (gw n • (destroy t (cu χ uv n)) (Z (gb n))) (gw m • (destroy t (cu χ uv m)) (Z (gb m))) + (ip (uv n) (uv m) - ip (cu χ uv n) (cu χ uv m)) * gG n m * inner ℝ (gw n • Z (gb n)) (gw m • Z (gb m)) = ∑ z ∈ range 3, gcf z n * (gG n m * gV n m) * gcf z m * inner ℝ (Z z) (Z z) - gG n m * inner ℝ (gw n • (create t (cu χ uv n)) (Z (gb n))) (gw m • (create t (cu χ uv m)) (Z (gb m)))
  by_cases e : gb n = gb m
  --> e : gb n = gb m
  · simp only [real_inner_smul_left, real_inner_smul_right, cc_inner t (r _) (r _), gcf, e, F.gV_eq, ite_mul, mul_ite, mul_zero, zero_mul, sum_ite_eq, mem_range, F.q.1.1 m hm, if_true]
    --> ⊢ gG n m * (gw m * (gw n * inner ℝ ((destroy t (cu χ uv n)) (Z (gb m))) ((destroy t (cu χ uv m)) (Z (gb m))))) + … * (gw m * (gw n * inner ℝ (Z (gb m)) (Z (gb m)))) = gw n * (gG n m * ip (uv n) (uv m)) * gw m * inner ℝ (Z (gb m)) (Z (gb m)) - gG n m * (gw m * (gw n * (ip (cu χ uv n) (cu χ uv m) * inner ℝ (Z (gb m)) (Z (gb m)) - inner ℝ ((destroy t (cu χ uv m)) (Z (gb m))) ((destroy t (cu χ uv n)) (Z (gb m))))))
    rw [real_inner_comm (destroy t (cu χ uv n) _)]; /-> ⊢ … = … - gG n m * (gw m * (gw n * (… - inner ℝ … ((destroy t (cu χ uv m)) (Z (gb m)))))) -/ ring
  --> e : ¬gb n = gb m
  · simp [gG, e]
def XV (χ : Fn) (ψ : Cf) (s t i : ℕ) := destroy t (cu χ (orb 7) (i%MM)) (destroy s (cu χ (orb 7) (i/MM)) (embed 3 ψ))
lemma tri_comm (i j) : tri i j = tri j i := by unfold tri; /-> ⊢ (if j ≤ i then i * (i + 1) / 2 + j else j * (j + 1) / 2 + i) = if i ≤ j then j * (j + 1) / 2 + i else i * (i + 1) / 2 + j -/ split_ifs <;> first | rfl | omega | rw [show i = j by omega]
lemma F2.pair1 (F : F2) (h : Cut χ) {B : Mx} (hB : ∀ z y, 0 ≤ bil NG NG B z z + dt NG z y + bil NG NG gG y y / 4) {ψ : Cf} (hψ : Test ψ) (hP : Pauli 3 ψ) :
    S2 2 2 (fun s t => vb PP PP veff (XV χ ψ s t) (XV χ ψ s t)) ≤ 2 * DM NG B (cu χ ut) ψ ψ + 2 * ∑ i, ∑ j ∈ Iio i, ∫ x, Vs ‖x i - x j‖ * ψ x^2 := by
  let Z (s t k) := ∑ i ∈ range PP, zE k i • XV χ ψ s t i
  let U (s n) := destroy s (cu χ ut n) (embed 3 ψ)
  let T (s t) (Z : ℕ → Fock) := ∑ k ∈ range 3, ∑ n ∈ range NG, gcf k n * inner ℝ (Z k) (destroy t (cu χ uv n) (U s n))
  have K (s t) : vb PP PP veff (XV χ ψ s t) (XV χ ψ s t) + (∑ k ∈ range 3, gD k * inner ℝ (Z s t k) (Z s t k))/2 + (T s t (Z s t) - T t s (Z s t)) ≤ PS s t fun i j => ∫ x, Vs ‖x i - x j‖ * ψ x^2 := by
    have x (i) : Rep (embed 3 ψ) s t _ (XV χ ψ s t i) := .base (h.r r7 (i/MM)) (h.r r7 (i%MM))
    --> x : ∀ (i : ℕ), Rep (embed 3 ψ) s t (tp (cu χ (orb 7) (i / MM)) (cu χ (orb 7) (i % MM))) (XV χ ψ s t i)
    have g (k) := Rep.sum (Ψ := embed 3 ψ) (s := s) (t := t) (fun n => (Rep.base (h.r ut_r n) (h.r uv_r n)).add 1 (.base (h.r uv_r n) (h.r ut_r n))) NG (gcf k)
    --> g : ∀ (k : ℕ), Rep (embed 3 ψ) s t (lc2 NG (gcf k) fun n y => tp (cu χ ut n) (cu χ uv n) y + 1 * tp (cu χ uv n) (cu χ ut n) y) (∑ i ∈ range NG, gcf k i • ((destroy t (cu χ uv i)) ((destroy s (cu χ ut i)) (embed 3 ψ)) + 1 • (destroy t (cu χ ut i)) ((destroy s (cu χ uv i)) (embed 3 ψ))))
    have L := (L2.sum (fun i => L2.sum (fun j => L2.rep hψ hP (x i) (x j)) PP (veff0 i)) PP fun _ => 1).add (L2.sum (fun k => L2.rep hψ hP (Rep.sum x PP (zE k)) (g k)) 3 fun _ => 1) 1
    refine le_trans (le_of_eq ?_) (L.le hψ (Vs_w (i := 0) (j := 1)) fun u hu => ?_)
    --> ⊢ … = ∑ k ∈ range PP, 1 * ∑ k_1 ∈ range PP, veff0 k k_1 * inner ℝ (XV χ ψ s t k) (XV χ ψ s t k_1) + 1 * ∑ k ∈ range 3, 1 * inner ℝ (∑ i ∈ range PP, zE k i • XV χ ψ s t i) (∑ i ∈ range NG, gcf k i • ((destroy t (cu χ uv i)) ((destroy s (cu χ ut i)) (embed 3 ψ)) + 1 • (destroy t (cu χ ut i)) ((destroy s (cu χ uv i)) (embed 3 ψ))))
    · simp only [one_mul]; refine congrArg₂ (·+·) ?_ ?_
      --> ⊢ … = ∑ x ∈ range PP, ∑ k ∈ range PP, veff0 x k * inner ℝ (XV χ ψ s t x) (XV χ ψ s t k)
      · simp only [vb, S2, veff, sub_mul, sum_sub_distrib]; rw [sub_add, sub_eq_self, sub_eq_zero]
        --> ⊢ ∑ x ∈ range PP, ∑ x_1 ∈ range PP, (∑ s ∈ range 3, zE s x * (gD s * zE s x_1)) / 2 * inner ℝ (XV χ ψ s t x) (XV χ ψ s t x_1) = …
        simp only [Z, sum_inner]; simp only [inner_sum, real_inner_smul_left, real_inner_smul_right, sum_div, sum_mul, mul_sum]; rw [sum_comm_cycle]; /-> ⊢ ∑ z ∈ range 3, ∑ x ∈ range PP, ∑ y ∈ range PP, zE z x * (gD z * zE z y) / 2 * inner ℝ (XV χ ψ s t x) (XV χ ψ s t y) = ∑ x ∈ range 3, ∑ x_1 ∈ range PP, ∑ i ∈ range PP, gD x * (zE x i * (zE x x_1 * inner ℝ (XV χ ψ s t x_1) (XV χ ψ s t i))) / 2 -/ sring
      --> ⊢ T s t (Z s t) - T t s (Z s t) = ∑ x ∈ range 3, inner ℝ (∑ i ∈ range PP, zE x i • XV χ ψ s t i) (∑ i ∈ range NG, gcf x i • …)
      · simp only [T, ← sum_sub_distrib]; refine sc fun k _ => ?_; rw [inner_sum]; refine sc fun n _ => ?_
        --> k : ℕ;  x✝¹ : k < 3;  n : ℕ;  x✝ : n < NG
        --> ⊢ gcf k n * inner ℝ (Z s t k) ((destroy t (cu χ uv n)) (U s n)) - gcf k n * inner ℝ (Z s t k) ((destroy s (cu χ uv n)) (U t n)) = inner ℝ (∑ i ∈ range PP, zE k i • XV χ ψ s t i) (gcf k n • ((destroy t (cu χ uv n)) ((destroy s (cu χ ut n)) (embed 3 ψ)) + 1 • (destroy t (cu χ ut n)) ((destroy s (cu χ uv n)) (embed 3 ψ))))
        rw [real_inner_smul_right, inner_add_right, one_smul, destroy_destroy (f := cu χ ut n), inner_neg_right]; simp only [Z, U]; /-> ⊢ gcf k n * inner ℝ … ((destroy t (cu χ uv n)) …) - gcf k n * inner ℝ (∑ i ∈ range PP, zE k i • XV χ ψ s t i) ((destroy s (cu χ uv n)) ((destroy t (cu χ ut n)) (embed 3 ψ))) = gcf k n * (inner ℝ (∑ i ∈ range PP, zE k i • XV χ ψ s t i) ((destroy t (cu χ uv n)) ((destroy s (cu χ ut n)) (embed 3 ψ))) + -inner ℝ (∑ i ∈ range PP, zE k i • XV χ ψ s t i) ((destroy s (cu χ uv n)) ((destroy t (cu χ ut n)) (embed 3 ψ)))) -/ ring
    --> u : Config 2 → ℝ;  hu : Test u  ⊢ (long)
    · have := h.s
      --> this : Slow χ  ⊢ (long)
      refine le_trans (le_of_eq ?_) (F.pair0 (c := fun y => χ (y 0) * χ (y 1)) hu.rapid (by fp) (fun y => by rw [mul_pow]; exact mul_le_one₀ (h.le _) (sq_nonneg _) (h.le _)) (fun i => ip2 (tp (cu χ (orb 7) (i/MM)) (cu χ (orb 7) (i%MM))) u) (by funext i; unfold ip2; icong; simp only [tp, cu, pa]; /-> i : ℕ;  x : Config 2  ⊢ χ (x 0) * orb 7 (i / MM) (x 0) * (χ (x 1) * orb 7 (i % MM) (x 1)) * u x = orb 7 (i / MM) (x 0) * orb 7 (i % MM) (x 1) * (χ (x 0) * χ (x 1) * u x) -/ ring))
      simp only [one_mul]; refine congrArg₂ (·+·) (by unfold bil; sring) ?_
      --> ⊢ ∑ x ∈ range 3, ip2 (lc2 PP (zE x) fun i => tp (cu χ (orb 7) (i / MM)) (cu χ (orb 7) (i % MM))) u * ip2 (lc2 NG (gcf x) fun n y => tp (cu χ ut n) (cu χ uv n) y + tp (cu χ uv n) (cu χ ut n) y) u = 2 * dt 3 (mv PP zE fun i => ip2 (tp (cu χ (orb 7) (i / MM)) (cu χ (orb 7) (i % MM))) u) fun s => ip2 (gm s) fun y => χ (y 0) * χ (y 1) * u y
      rw [dt, mul_sum]; refine sc fun k _ => ?_
      --> k : ℕ;  x✝ : k < 3
      --> ⊢ ip2 (lc2 PP (zE k) …) u * ip2 (lc2 NG (gcf k) …) u = 2 * (mv PP zE (fun i => …) k * ip2 (gm k) fun y => χ (y 0) * χ (y 1) * u y)
      rw [ip2_l (fun i => (x i).rapid) hu.rapid, mul_left_comm]; refine congrArg₂ (·*·) rfl ?_
      --> ⊢ ip2 (lc2 NG (gcf k) fun n y => tp (cu χ ut n) (cu χ uv n) y + tp (cu χ uv n) (cu χ ut n) y) u = 2 * ip2 (gm k) fun y => χ (y 0) * χ (y 1) * u y
      unfold ip2; rw [← integral_const_mul]; icong; simp only [gm_eq, lc2, sum_mul, mul_sum, tp, cu]; /-> x : Config 2  ⊢ ∑ i ∈ range NG, gcf k i * (χ (x 0) * ut i (x 0) * (χ (x 1) * uv i (x 1)) + χ (x 0) * uv i (x 0) * (χ (x 1) * ut i (x 1))) * u x = ∑ i ∈ range NG, 2 * (gcf k i * ((ut i (x 0) * uv i (x 1) + uv i (x 0) * ut i (x 1)) / 2) * (χ (x 0) * χ (x 1) * u x)) -/ sring
  have z (s k) : Z s s k = 0 := by
    have : Z s s k = -Z s s k := by
      simp only [Z, XV, zE, PP]
      --> ⊢ ∑ i ∈ range (MM * MM), edat k (tri (i / MM) (i % MM)) • (destroy s (cu χ (orb 7) (i % MM))) ((destroy s (cu χ (orb 7) (i / MM))) (embed 3 ψ)) = -∑ i ∈ range (MM * MM), edat k (tri (i / MM) (i % MM)) • (destroy s (cu χ (orb 7) (i % MM))) ((destroy s (cu χ (orb 7) (i / MM))) (embed 3 ψ))
      rw [sum_range_div_mod MM MM fun p q => edat k (tri p q) • destroy s (cu χ (orb 7) q) (destroy s (cu χ (orb 7) p) (embed 3 ψ))]
      --> ⊢ ∑ i ∈ range MM, ∑ j ∈ range MM, edat k (tri i j) • (destroy s (cu χ (orb 7) j)) ((destroy s (cu χ (orb 7) i)) (embed 3 ψ)) = -∑ i ∈ range MM, ∑ j ∈ range MM, edat k (tri i j) • (destroy s (cu χ (orb 7) j)) ((destroy s (cu χ (orb 7) i)) (embed 3 ψ))
      conv_lhs => rw [sum_comm]
      --> ⊢ ∑ y ∈ range MM, ∑ x ∈ range MM, edat k (tri x y) • (destroy s (cu χ (orb 7) y)) ((destroy s (cu χ (orb 7) x)) (embed 3 ψ)) = …
      simp only [← sum_neg_distrib]; /-> ⊢ … = ∑ x ∈ range MM, ∑ x_1 ∈ range MM, -(edat k (tri x x_1) • (destroy s (cu χ (orb 7) x_1)) ((destroy s (cu χ (orb 7) x)) (embed 3 ψ))) -/ exact sc fun p _ => sc fun q _ => by rw [destroy_destroy, tri_comm, smul_neg]
    exact (smul_eq_zero_iff_right (two_ne_zero (α := ℝ))).1 (by rw [two_smul]; /-> ⊢ Z s s k + Z s s k = 0 -/ exact eq_neg_iff_add_eq_zero.1 this)
  have d (s t) := add_nonneg (F.down h hB t (U s) (Z s t)) (F.down h hB s (U t) fun k => -Z s t k)
  --> d : ∀ (s t : ℕ), 0 ≤ vb NG NG B (U s) (U s) + ∑ s_1 ∈ range 3, ∑ n ∈ range NG, gcf s_1 n * inner ℝ (Z s t s_1) ((destroy t (cu χ uv n)) (U s n)) + (∑ s_1 ∈ range 3, gD s_1 * inner ℝ (Z s t s_1) (Z s t s_1)) / 4 + (vb NG NG B (U t) (U t) + ∑ s_1 ∈ range 3, ∑ n ∈ range NG, gcf s_1 n * inner ℝ (-Z s t s_1) ((destroy s (cu χ uv n)) (U t n)) + (∑ s_1 ∈ range 3, gD s_1 * inner ℝ (-Z s t s_1) (-Z s t s_1)) / 4)
  simp only [inner_neg_neg] at d; simp only [inner_neg_left, mul_neg, sum_neg_distrib] at d
  --> d : ∀ (s t : ℕ), 0 ≤ … + (vb NG NG B (U t) (U t) + -∑ x ∈ range 3, ∑ x_1 ∈ range NG, gcf x x_1 * inner ℝ (Z s t x) ((destroy s (cu χ uv x_1)) (U t x_1)) + (∑ s_1 ∈ range 3, gD s_1 * inner ℝ (Z s t s_1) (Z s t s_1)) / 4)
  have k (s) := K s s
  --> k : ∀ (s : ℕ), vb PP PP veff (XV χ ψ s s) (XV χ ψ s s) + (∑ k ∈ range 3, gD k * inner ℝ (Z s s k) (Z s s k)) / 2 + (T s s (Z s s) - T s s (Z s s)) ≤ PS s s fun i j => ∫ (x : Config 6), Vs ‖x i - x j‖ * ψ x ^ 2
  simp only [T] at K; simp only [sub_self, z, inner_zero_left, mul_zero, sum_const_zero] at k
  --> K : ∀ (s t : ℕ), … + (∑ k ∈ range 3, ∑ n ∈ range NG, gcf k n * inner ℝ (Z s t k) ((destroy t (cu χ uv n)) (U s n)) - ∑ k ∈ range 3, ∑ n ∈ range NG, gcf k n * inner ℝ (Z s t k) ((destroy s (cu χ uv n)) (U t n))) ≤ …
  --> k : ∀ (s : ℕ), … + 0 / 2 + 0 ≤ …
  have D : DM NG B (cu χ ut) ψ ψ = vb NG NG B (U 0) (U 0) + vb NG NG B (U 1) (U 1) := by simp only [DM, vb, S2, D1, sum_range_succ, sum_range_zero, zero_add, mul_add, sum_add_distrib, U]
  have P : 2 * ∑ i, ∑ j ∈ Iio i, ∫ x, Vs ‖x i - x j‖ * ψ x^2 = S2 2 2 fun s t => PS s t fun i j => ∫ x, Vs ‖x i - x j‖ * ψ x^2 := by
    refine Eq.trans ?_ (sum_pairs_by_spin 3 _); simp only [mul_sum]; simp only [two_mul]; sring; /-> x✝³ : Fin 6;  x✝² : x✝³ ∈ univ;  x✝¹ : Fin 6;  x✝ : x✝¹ ∈ Iio x✝³  ⊢ (∫ (x : Config 6), Vs ‖x x✝³ - x x✝¹‖ * ψ x ^ 2) + ∫ (x : Config 6), Vs ‖x x✝³ - x x✝¹‖ * ψ x ^ 2 = (∫ (x : Config 6), Vs ‖x x✝³ - x x✝¹‖ * ψ x ^ 2) + ∫ (x : Config 6), Vs ‖x x✝¹ - x x✝³‖ * ψ x ^ 2 -/ simp only [norm_sub_rev]
  rw [P, D]; simp only [S2, sum_range_succ, sum_range_zero]
  linarith [k 0, k 1, K 0 1, K 1 0, d 0 1, d 1 0]
end BH
end
end

-- Module Joint
def Joint.Facts : Prop :=
  ((∀ «j» : ℕ, «j» < (3 : ℕ) → (((0 : ℝ) < (Numerics.«jp» «j» (1 : ℕ))) ∧ (((0 : ℝ) < (Numerics.«jp» «j» (2 : ℕ))) ∧ (((0 : ℝ) < (Numerics.«jp» «j» (3 : ℕ))) ∧ (((0 : ℝ) < (Numerics.«jp» «j» (4 : ℕ))) ∧ ((Numerics.«par» (3 : ℕ)) ≤ (Numerics.«jp» «j» (4 : ℕ)))))))) ∧ ((∀ … (the rest restates the numerics in Lean)
section
noncomputable section
set_option maxHeartbeats 400000
namespace BH
open QM Finset Real Numerics
lemma EE_anti {x y : ℝ} (h : x ≤ y) : EE y ≤ EE x := exp_le_exp.2 (by linarith)
def zc (j : ℕ) (x : ℝ) := (1-EE x)^3 * (1/(2*jp j 2) + 1/(2*jp j 4)/(1+EE x)^3)
@[fun_prop] lemma EE_c : Continuous EE := by unfold EE; /-> ⊢ Continuous fun x => rexp (-x / 50) -/ fp
@[fun_prop] lemma EE_s : Slow fun x : Space => EE (‖x‖^2) := .of_bounded (Continuous.measurable (by fp)) (C := 1) fun x => by rw [abs_of_pos (EE_pos _)]; /-> ⊢ EE (‖x‖ ^ 2) ≤ 1 -/ exact EE_le (by positivity)
lemma ksh_s (p) : Slow fun x : Space => ksh p (‖x‖^2) := by
  have (e : Fn) (_ : Slow e) : Slow fun x => spar p 1 * (1-e x^2)^3 + spar p 2 * (1-e x) + spar p 3 * (1-e x)^3 := by fp
  exact this _ EE_s
@[fun_prop] lemma zc_c (j) : Continuous (zc j) := by
  unfold zc; /-> ⊢ Continuous fun x => (1 - EE x) ^ 3 * (1 / (2 * jp j 2) + 1 / (2 * jp j 4) / (1 + EE x) ^ 3) -/ exact Continuous.mul (by fp) (continuous_const.add (continuous_const.div (by fp) fun x => by have := EE_pos x; /-> x : ℝ;  this : 0 < EE x  ⊢ (1 + EE x) ^ 3 ≠ 0 -/ positivity))
def zmax (j : ℕ) := 1/(2*jp j 2) + 1/(2*jp j 4)
def ZZ (j : ℕ) : Fn := fun x => ‖x‖^2 * zc j (‖x‖^2)
def Us (p : ℕ) : Fn := fun x => Ut x - spar p 0 - ksh p (‖x‖^2)
@[fun_prop] lemma Us_w (p) : Weight (Us p) := (Ut_w.sub (by fp)).sub (ksh_s p).weight
def qv (u : Fn) (p : ℕ) := ip (orb 7 p) u
def zv (u : Fn) (n : ℕ) := ip (ut n) u
variable {u v : Fn} {j : ℕ}
lemma dA_mul (hu : Differentiable ℝ u) (hv : Differentiable ℝ v) (x) : dA (fun x => u x * v x) x = dA u x * v x + u x * dA v x := by
  simp only [dA, pd_mul (hu x) (hv x)]; /-> ⊢ (x.ofLp 0 * (pd (unit 1) u x * v x + u x * pd (unit 1) v x) - x.ofLp 1 * (pd (unit 0) u x * v x + u x * pd (unit 0) v x)) / 2 = (x.ofLp 0 * pd (unit 1) u x - x.ofLp 1 * pd (unit 0) u x) / 2 * v x + u x * ((x.ofLp 0 * pd (unit 1) v x - x.ofLp 1 * pd (unit 0) v x) / 2) -/ ring
lemma dA_add (hu : Differentiable ℝ u) (hv : Differentiable ℝ v) (x) : dA (fun x => u x + v x) x = dA u x + dA v x := by
  simp only [dA, pd_add (hu x) (hv x)]; /-> ⊢ (x.ofLp 0 * (pd (unit 1) u x + pd (unit 1) v x) - x.ofLp 1 * (pd (unit 0) u x + pd (unit 0) v x)) / 2 = (x.ofLp 0 * pd (unit 1) u x - x.ofLp 1 * pd (unit 0) u x) / 2 + (x.ofLp 0 * pd (unit 1) v x - x.ofLp 1 * pd (unit 0) v x) / 2 -/ ring
lemma pd_rad {f : ℝ → ℝ} {d : ℝ} {x : Space} (h : HasDerivAt f d (‖x‖^2)) (k) : pd (unit k) (fun x => f (‖x‖^2)) x = d * (2 * x k) := by
  rw [pd_comp (f := fun x : Space => ‖x‖^2) h (by simpa using nsq_d 0 x)]; congr 1; /-> ⊢ pd (unit k) (fun x => ‖x‖ ^ 2) x = 2 * x.ofLp k -/ simpa using pd_norm_sq k 0 x
lemma dA_int (hu : Trial u) : ∫ x, dA u x = 0 := by
  unfold dA; isplit; rw [by_parts (by fp) hu, by_parts (by fp) hu]; /-> ⊢ ((-∫ (x : Space), pd (unit 1) (fun a => a.ofLp 0) x * u x) - -∫ (x : Space), pd (unit 0) (fun a => a.ofLp 1) x * u x) / 2 = 0 -/ simp [pd_coord]
lemma young (u : Fn) (x) {κ : ℝ} (h : 0 < κ) (t g : ℝ) : 0 ≤ 2*t*dA u x*g + κ/2*gradSq u x + t^2/(2*κ)*‖x‖^2*g^2 := by
  simp only [dA, gradSq, Fin.sum_univ_three, nsq]
  --> ⊢ 0 ≤ 2 * t * ((x.ofLp 0 * pd (unit 1) u x - x.ofLp 1 * pd (unit 0) u x) / 2) * g + κ / 2 * (pd (unit 0) u x ^ 2 + pd (unit 1) u x ^ 2 + pd (unit 2) u x ^ 2) + t ^ 2 / (2 * κ) * (x.ofLp 0 ^ 2 + x.ofLp 1 ^ 2 + x.ofLp 2 ^ 2) * g ^ 2
  refine le_trans (b := ((κ*pd (unit 1) u x+t*x 0*g)^2+(κ*pd (unit 0) u x-t*x 1*g)^2+(κ*pd (unit 2) u x)^2+(t*x 2*g)^2)/(2*κ)) (by positivity) (le_of_eq ?_)
  --> ⊢ ((κ * pd (unit 1) u x + t * x.ofLp 0 * g) ^ 2 + (κ * pd (unit 0) u x - t * x.ofLp 1 * g) ^ 2 + (κ * pd (unit 2) u x) ^ 2 + (t * x.ofLp 2 * g) ^ 2) / (2 * κ) = …
  field_simp; /-> ⊢ … + (κ * pd (unit 0) u x - t * g * x.ofLp 1) ^ 2 + κ ^ 2 * pd (unit 2) u x ^ 2 + t ^ 2 * g ^ 2 * x.ofLp 2 ^ 2 = κ * (t * g * 2 * (pd (unit 1) u x * x.ofLp 0 - pd (unit 0) u x * x.ofLp 1) + κ * …) + t ^ 2 * g ^ 2 * … -/ ring
structure F3 : Prop extends F2 where
  j : Joint.Facts
def zs (p : ℕ) (x : ℝ) := -spar p 0 - ksh p x - par 4 + par 5 * EE x
def ev (c y : ℕ → ℝ) (u : Fn) := cat NX (cat NN c y) (qv u)
namespace F3
variable (F : F3)
include F
lemma zc_mono (hj : j < 3) {x y : ℝ} (h0 : 0 ≤ x) (h : x ≤ y) : 0 ≤ zc j x ∧ zc j x ≤ zc j y ∧ zc j x ≤ zmax j := by
  obtain ⟨_, _, _, _, _⟩ := F.j.1.1 j hj
  --> left✝³ : 0 < jp j 1;  left✝² : 0 < jp j 2;  left✝¹ : 0 < jp j 3;  left✝ : 0 < jp j 4
  --> right✝ : par 3 ≤ jp j 4
  have := EE_pos x; have := EE_pos y; have := EE_anti h; have := sub_nonneg.2 (EE_le h0); have := sub_nonneg.2 (EE_le (h0.trans h))
  --> this✝³ : 0 < EE x;  this✝² : 0 < EE y;  this✝¹ : EE y ≤ EE x;  this✝ : 0 ≤ 1 - EE x
  --> this : 0 ≤ 1 - EE y
  unfold zc; refine ⟨by positivity, by gcongr, ?_⟩
  --> ⊢ (1 - EE x) ^ 3 * (1 / (2 * jp j 2) + 1 / (2 * jp j 4) / (1 + EE x) ^ 3) ≤ zmax j
  calc _ ≤ (1-0)^3 * (1/(2*jp j 2) + 1/(2*jp j 4)/(1+0)^3) := by gcongr
    _ = _ := by simp [zmax]
lemma ksh_mono {p} (hp : p < 4) {x y : ℝ} (h0 : 0 ≤ x) (h : x ≤ y) : 0 ≤ ksh p x ∧ ksh p x ≤ ksh p y ∧ ksh p x ≤ -spar p 0 - par 4 - spar p 3 * EE x := by
  obtain ⟨_, _, _, _⟩ := F.j.2.1 p hp
  --> left✝² : 0 ≤ spar p 1;  left✝¹ : 0 ≤ spar p 2;  left✝ : 0 ≤ spar p 3
  --> right✝ : 0 ≤ -spar p 0 - spar p 1 - spar p 2 - spar p 3 - par 4
  have := EE_pos x; have := EE_pos y; have := EE_anti h; have := sub_nonneg.2 (EE_le h0); have : 0 ≤ 1-EE x^2 := by nlinarith
  unfold ksh; refine ⟨by positivity, by gcongr, ?_⟩
  --> ⊢ spar p 1 * (1 - EE x ^ 2) ^ 3 + spar p 2 * (1 - EE x) + spar p 3 * (1 - EE x) ^ 3 ≤ -spar p 0 - par 4 - spar p 3 * EE x
  calc _ ≤ spar p 1 * 1 + spar p 2 * 1 + spar p 3 * (1-EE x) := by
        gcongr; exact pow_le_one₀ ‹_› (by nlinarith); linarith; /-> ⊢ (1 - EE x) ^ 3 ≤ 1 - EE x -/ exact pow_le_of_le_one ‹_› (by linarith) (by simp)
    _ ≤ _ := by linarith
lemma ZZ_s (hj : j < 3) : Slow (ZZ j) := Slow.mul (by fp) (.of_bounded (Continuous.measurable (by fp)) (C := zmax j) fun x => by
  --> ⊢ |zc j (‖x‖ ^ 2)| ≤ zmax j
  have := F.zc_mono hj (sq_nonneg ‖x‖) le_rfl; rw [abs_of_nonneg this.1]; /-> this : 0 ≤ zc j (‖x‖ ^ 2) ∧ zc j (‖x‖ ^ 2) ≤ zc j (‖x‖ ^ 2) ∧ zc j (‖x‖ ^ 2) ≤ zmax j  ⊢ zc j (‖x‖ ^ 2) ≤ zmax j -/ exact this.2.2)
lemma zs_ge {p} (hp : p < 4) {x : ℝ} (h : 0 ≤ x) : (par 5 + spar p 3) * EE x ≤ zs p x := by unfold zs; /-> ⊢ (par 5 + spar p 3) * EE x ≤ -spar p 0 - ksh p x - par 4 + par 5 * EE x -/ linarith [(F.ksh_mono hp h le_rfl).2.2]
lemma zs_w (hj : j < 3) {x : ℝ} (h : 0 ≤ x) : wq j * x * (1-(1-EE x)^3)^2 ≤ zs (j+1) x := by
  have := (F.j.1.1 j hj).1; have w : 0 ≤ wq j := by unfold wq; /-> this : 0 < jp j 1  ⊢ 0 ≤ jp j 0 ^ 2 / (2 * jp j 1) -/ positivity
  --> this : 0 < jp j 1
  have e := EE_pos x; have e1 := sub_nonneg.2 (EE_le h); have := F.j.1.2.2.2
  --> e : 0 < EE x;  e1 : 0 ≤ 1 - EE x;  this : 0 ≤ par 5
  have g : 0 ≤ 1-(1-EE x)^3 := sub_nonneg.2 (pow_le_one₀ e1 (by linarith))
  rcases le_total x 400 with H | H
  --> H : x ≤ 400
  · obtain ⟨i, hi, a, b⟩ := exists_mesh_cell (fun i => (i:ℝ)/10) (m := 4000) (x := x) (by simp) ⟨by simpa, by norm_num; /-> ⊢ x ≤ 400 -/ exact H⟩
    --> i : ℕ;  hi : i < 4000;  a : ↑i / 10 ≤ x;  b : x ≤ ↑(i + 1) / 10
    have k := F.j.2.2.1.1 j hj i hi
    --> k : nksh (j + 1) (↑(i + 1) / 10) + wq j * (↑(i + 1) / 10) * (1 - (1 - nE (↑i / 10)) ^ 3) ^ 2 ≤ -spar (j + 1) 0 - par 4 + par 5 * nE (↑(i + 1) / 10)
    simp only [show nksh = ksh from rfl, show nE = EE from rfl] at k; push_cast at k b
    --> k : ksh (j + 1) ((↑i + 1) / 10) + wq j * ((↑i + 1) / 10) * (1 - (1 - EE (↑i / 10)) ^ 3) ^ 2 ≤ -spar (j + 1) 0 - par 4 + par 5 * EE ((↑i + 1) / 10)
    --> b : x ≤ (↑i + 1) / 10
    have := EE_anti a; have := sub_nonneg.2 (EE_le (x := i/10) (by positivity))
    --> this✝ : EE x ≤ EE (↑i / 10);  this : 0 ≤ 1 - EE (↑i / 10)
    have : wq j * x * (1-(1-EE x)^3)^2 ≤ wq j * ((i+1)/10) * (1-(1-EE (i/10))^3)^2 := by gcongr
    unfold zs; /-> ⊢ wq j * x * (1 - (1 - EE x) ^ 3) ^ 2 ≤ -spar (j + 1) 0 - ksh (j + 1) x - par 4 + par 5 * EE x -/ linarith [(F.ksh_mono (p := j+1) (by omega) h b).2.1, mul_le_mul_of_nonneg_left (EE_anti b) F.j.1.2.2.2]
  --> H : 400 ≤ x
  · have : x * EE x ≤ 100 * EE 200 :=
      calc _ ≤ 100 * exp (x/100) * EE x := by gcongr; /-> ⊢ x ≤ 100 * rexp (x / 100) -/ linarith [add_one_le_exp (x/100)]
        _ ≤ _ := by rw [mul_assoc, EE, EE, ← exp_add]; gcongr 100 * exp ?_; /-> ⊢ x / 100 + -x / 50 ≤ -200 / 50 -/ linarith
    refine le_trans ?_ (F.zs_ge (by omega) h)
    --> ⊢ wq j * x * (1 - (1 - EE x) ^ 3) ^ 2 ≤ (par 5 + spar (j + 1) 3) * EE x
    calc _ ≤ wq j * x * (3*EE x)^2 := by gcongr; /-> ⊢ 1 - (1 - EE x) ^ 3 ≤ 3 * EE x -/ nlinarith [mul_nonneg e1 (sq_nonneg (EE x)), sq_nonneg (EE x)]
      _ = wq j * 9 * (x*EE x) * EE x := by ring
      _ ≤ wq j * 9 * (100*EE 200) * EE x := by gcongr
      _ ≤ _ := by gcongr ?_ * _; /-> ⊢ wq j * 9 * (100 * EE 200) ≤ par 5 + spar (j + 1) 3 -/ exact le_trans (le_of_eq (by unfold EE nE; ring)) (F.j.2.2.1.2 j hj)
def _root_.BH.Zs (p : ℕ) : Fn := fun x => Po p x - GP 0 x + cst - par 4 + par 5 * GP 3 x
lemma side2 {e} (he : e < 6) {ξ} (hξ : Trial ξ) (ho : Perp ξ) (c y) (hu : u = fun x => ph c x + ξ x) :
    bil DD DD (sideM e) (ev c y u) (ev c y u) + bil NN NN (resv e) c c + bil MM MM (hfin e) (qv u) (qv u) + (-2 * dt NG y (zv u) - bil NG NG gG y y) + (1 - epsH - par 2 - par 6 - th e) * TT ξ ξ +
      par 3 / 2 * (∫ x, (1-GP 2 x) * gradSq ξ x) + ∫ x, Zs (pe e) x * ξ x^2 ≤ TT u u + ∫ x, Us (pe e) x * u x^2 := by
  have tu : Trial u := by rw [hu]; fp
  obtain ⟨η, hη⟩ : ∃ η, mv DD (yY e) (ev c y u) = η := ⟨_, rfl⟩
  have h := F.side (pe e) hξ ho (F.j.1.2.1 e he) c (cat NG y η) hu
  --> h : ((bil DD DD (lagr (pe e) (th e)) (cat NN c (cat NG y η)) (cat NN c (cat NG y η)) - 2 * dt (NG + MM) (cat NG y η) fun m => ip (fl m) u) + (1 - epsH - par 2 - par 6 - th e) * TT ξ ξ + par 3 / 2 * ∫ (x : Space), (1 - GP 2 x) * gradSq ξ x) + ∫ (x : Space), (Po (pe e) x - GP 0 x + cst - par 4 + par 5 * GP 3 x) * ξ x ^ 2 ≤ TT u u + ∫ (x : Space), (Ut x + (Po (pe e) x - GP 0 x + cst)) * u x ^ 2
  have U (x) : Ut x + (Po (pe e) x - GP 0 x + cst) = Us (pe e) x := by rw [F.Po_eq, Us]; /-> ⊢ Ut x + (GP 0 x - cst - spar (pe e) 0 - ksh (pe e) (‖x‖ ^ 2) - GP 0 x + cst) = Ut x - spar (pe e) 0 - ksh (pe e) (‖x‖ ^ 2) -/ ring
  have C : cat NN c (cat NG y η) = cat NX (cat NN c y) η := by funext i; simp only [cat, NX, Nat.sub_sub]; /-> i : ℕ  ⊢ (if i < NN then c i else if i - NN < NG then y (i - NN) else η (i - (NN + NG))) = if i < NN + NG then if i < NN then c i else y (i - NN) else η (i - (NN + NG)) -/ grind
  have D : DD = NX+MM := rfl
  have N : NX = NN+NG := rfl
  have S : dt (NG+MM) (cat NG y η) (fun m => ip (fl m) u) = dt NG y (zv u) + bil NG MM alf y (qv u) + dt MM η (qv u) := by
    rw [dt, sum_cat (fun i t => t * ip (fl i) u), bil_dt]; simp only [fl, cat_add]; refine congrArg₂ (·+·) ?_ rfl
    --> ⊢ ∑ i ∈ range NG, y i * ip (cat NG (gg 6) (orb 7) i) u = dt NG y (zv u) + dt NG y (mv MM alf (qv u))
    rw [dt, dt, ← sum_add_distrib]; refine sc fun n hn => ?_
    --> n : ℕ;  hn : n < NG  ⊢ y n * ip (cat NG (gg 6) (orb 7) n) u = y n * zv u n + y n * mv MM alf (qv u) n
    have := @lc_rapid MM (alf n) _ r7
    --> this : Rapid (lc MM (alf n) (orb 7))
    simp only [mv, qv, ← ip_lc r7 tu.rapid, cat, hn, if_true]; simp only [zv, ip, ut, sub_mul]; isplit; /-> ⊢ y n * ∫ (x : Space), gg 6 n x * u x = y n * ((∫ (a : Space), gg 6 n a * u a) - ∫ (a : Space), lc MM (alf n) (orb 7) a * u a) + y n * ∫ (x : Space), lc MM (alf n) (orb 7) x * u x -/ ring
  have M : sideM e = fun i k => blk NX (fun i k => lagr (pe e) (th e) i k + blk NN (fun i k => -resv e i k) (fun _ _ => 0) (fun _ _ => 0) gG i k) (fun i k => if i < NN then 0 else -2 * alf (i-NN) k) (fun _ _ => 0) (fun i k => -hfin e i k) i k + ∑ p ∈ range MM, yY e p i * yZ e p k := rfl
  --> M : sideM e = fun i k => blk NX (fun i k => lagr (pe e) (th e) i k + blk NN (fun i k => -resv e i k) (fun x x_1 => 0) (fun x x_1 => 0) gG i k) (fun i k => if i < NN then 0 else -2 * alf (i - NN) k) (fun x x_1 => 0) (fun i k => -hfin e i k) i k + ∑ p ∈ range MM, yY e p i * yZ e p k
  rw [M, bil_add, bil_left]; unfold yZ; rw [bil_add, bil_right, hη]
  rw [C, S, D, bil_catl, bil_catr, bil_catr] at h; simp only [U] at h
  --> h : (bil NX NX (lagr (pe e) (th e)) (cat NN c y) (cat NN c y) + bil NX MM (fun i j => lagr (pe e) (th e) i (NX + j)) (cat NN c y) η + (bil MM NX (fun i j => lagr (pe e) (th e) (NX + i) j) η (cat NN c y) + bil MM MM (fun i j => lagr (pe e) (th e) (NX + i) (NX + j)) η η) - 2 * (dt NG y (zv u) + bil NG MM alf y (qv u) + dt MM η (qv u)) + … + …) + … ≤ TT u u + ∫ (x : Space), Us (pe e) x * u x ^ 2
  --> ⊢ (long)
  rw [D, ev, bil_blk, bil_col (B := fun p i => if p = i then -2 else 0), bil_diag, bil_add, bil_add, bil_tr (A := fun i p => lagr (pe e) (th e) i (NX+p))]
  rw [N] at h ⊢; rw [bil_blk, bil_row (B := fun i k => -2 * alf i k), bil_mul, bil_neg, bil_neg]; simp only [bil_zero, Zs]; /-> h : (bil (NN + NG) (NN + NG) (lagr (pe e) (th e)) (cat NN c y) (cat NN c y) + bil (NN + NG) MM (fun i j => lagr (pe e) (th e) i (NN + NG + j)) (cat NN c y) η + (bil MM (NN + NG) (fun i j => lagr (pe e) (th e) (NN + NG + i) j) η (cat NN c y) + bil MM MM (fun i j => lagr (pe e) (th e) (NN + NG + i) (NN + NG + j)) η η) - … + … + …) + … ≤ …  ⊢ (long) -/ linarith
lemma one (hj : j < 3) (hv : Trial v) (dv : Differentiable ℝ v) (hu : Trial u) (du : Differentiable ℝ u) (y z) :
    bil MM MM (hfin (2*j)) (qv v) (qv v) + bil MM MM (hfin (2*j+1)) (qv u) (qv u) - 2 * bil MM MM (fun p q => hole j q (MM+p)) (qv v) (qv u) + (-2 * dt NG y (zv v) - bil NG NG gG y y) + (-2 * dt NG z (zv u) - bil NG NG gG z z) ≤
    TT v v + TT u u + (∫ x, Us (pe (2*j)) x * v x^2) + (∫ x, Us (j+1) x * u x^2) + jp j 0 * (∫ x, (dA v x * u x - dA u x * v x)) + jp j 0^2 * ∫ x, ZZ j x * u x^2 := by
  have sp {u : Fn} (hu : Trial u) (du : Differentiable ℝ u) : ∃ c ξ, Trial ξ ∧ Differentiable ℝ ξ ∧ Perp ξ ∧ u = fun x => ph c x + ξ x := by
    obtain ⟨c, h⟩ := F.split hu; /-> c : ℕ → ℝ;  h : Perp fun x => u x - ph c x -/ exact ⟨c, _, by fp, by fp, h, by simp⟩
  obtain ⟨c, ξ, t1, d1, o1, e1⟩ := sp hv dv; obtain ⟨d, ζ, t2, d2, o2, e2⟩ := sp hu du
  --> c : ℕ → ℝ;  ξ : Space → ℝ;  t1 : Trial ξ;  d1 : Differentiable ℝ ξ;  o1 : Perp ξ
  --> e1 : v = fun x => ph c x + ξ x;  d : ℕ → ℝ;  ζ : Space → ℝ;  t2 : Trial ζ;  d2 : Differentiable ℝ ζ
  --> o2 : Perp ζ;  e2 : u = fun x => ph d x + ζ x
  obtain ⟨p1, p2, p3, p4, p5⟩ := F.j.1.1 j hj
  --> p1 : 0 < jp j 1;  p2 : 0 < jp j 2;  p3 : 0 < jp j 3;  p4 : 0 < jp j 4;  p5 : par 3 ≤ jp j 4
  have A := F.side2 (e := 2*j) (by omega) t1 o1 c y e1; have B := F.side2 (e := 2*j+1) (by omega) t2 o2 d z e2
  --> A : (bil DD DD (sideM (2 * j)) (ev c y v) (ev c y v) + bil NN NN (resv (2 * j)) c c + bil MM MM (hfin (2 * j)) (qv v) (qv v) + (-2 * dt NG y (zv v) - bil NG NG gG y y) + (1 - epsH - par 2 - par 6 - th (2 * j)) * TT ξ ξ + par 3 / 2 * ∫ (x : Space), (1 - GP 2 x) * gradSq ξ x) + ∫ (x : Space), Zs (pe (2 * j)) x * ξ x ^ 2 ≤ TT v v + ∫ (x : Space), Us (pe (2 * j)) x * v x ^ 2
  --> B : (bil DD DD (sideM (2 * j + 1)) (ev d z u) (ev d z u) + bil NN NN (resv (2 * j + 1)) d d + bil MM MM (hfin (2 * j + 1)) (qv u) (qv u) + (-2 * dt NG z (zv u) - bil NG NG gG z z) + (1 - epsH - par 2 - par 6 - th (2 * j + 1)) * TT ζ ζ + par 3 / 2 * ∫ (x : Space), (1 - GP 2 x) * gradSq ζ x) + ∫ (x : Space), Zs (pe (2 * j + 1)) x * ζ x ^ 2 ≤ TT u u + ∫ (x : Space), Us (pe (2 * j + 1)) x * u x ^ 2
  have P := pb (A := blk DD (sideM (2*j)) (crossM j) (fun _ _ => 0) (sideM (2*j+1))) (F.j.2.2.2.1 j hj) (cat DD (ev c y v) (ev d z u))
  --> P : 0 ≤ bil (DD + DD) (DD + DD) (blk DD (sideM (2 * j)) (crossM j) (fun x x_1 => 0) (sideM (2 * j + 1))) (cat DD (ev c y v) (ev d z u)) (cat DD (ev c y v) (ev d z u))
  have X : bil DD DD (crossM j) (ev c y v) (ev d z u) = 2 * jp j 0 * bil NN NN mW c d + 2 * bil MM MM (fun p q => hole j q (MM+p)) (qv v) (qv u) := by
    refine (bil_blk (n := NN+NG) (m := MM) (A := fun i k => if i < NN then (if k < NN then 2 * jp j 0 * mW i k else 0) else 0) (B := fun _ _ => 0) (C := fun _ _ => 0) (D := fun p q => 2 * hole j q (MM+p))).trans ?_
    --> ⊢ bil (NN + NG) (NN + NG) (fun i k => if i < NN then if k < NN then 2 * jp j 0 * mW i k else 0 else 0) (cat NN c y) (cat NN d z) + bil (NN + NG) MM (fun x x_1 => 0) (cat NN c y) (qv u) + (bil MM (NN + NG) (fun x x_1 => 0) (qv v) (cat NN d z) + bil MM MM (fun p q => 2 * hole j q (MM + p)) (qv v) (qv u)) = …
    rw [bil_row (B := fun _ _ => 0), bil_col (B := fun _ _ => 0), bil_mul, bil_mul]; /-> ⊢ 2 * jp j 0 * bil NN NN mW c d + bil NN NG (fun x x_1 => 0) c z + bil NG (NN + NG) (fun x x_1 => 0) y (cat NN d z) + … + (… + …) = 2 * jp j 0 * bil NN NN mW c d + 2 * bil MM MM (fun p q => hole j q (MM + p)) (qv v) (qv u) -/ simp [bil_zero]
  rw [bil_blk, X, bil_zero, F.mW_bil] at P
  --> P : 0 ≤ bil DD DD (sideM (2 * j)) (ev c y v) (ev c y v) + ((2 * jp j 0 * ∫ (x : Space), GP 4 x * dA (ph c) x * ph d x) + 2 * bil MM MM (fun p q => hole j q (MM + p)) (qv v) (qv u)) + (0 + bil DD DD (sideM (2 * j + 1)) (ev d z u) (ev d z u))
  have w1 := F.wdual t2 o2 p3 c (-jp j 0); have w2 := F.wdual t1 o1 p3 d (jp j 0)
  --> w1 : 2 * -jp j 0 * ∫ (x : Space), GP 4 x * dA (ph c) x * ζ x ≤ jp j 3 * TT ζ ζ + (-jp j 0) ^ 2 * bil NN NN (sym wH) c c / jp j 3
  --> w2 : 2 * jp j 0 * ∫ (x : Space), GP 4 x * dA (ph d) x * ξ x ≤ jp j 3 * TT ξ ξ + jp j 0 ^ 2 * bil NN NN (sym wH) d d / jp j 3
  have R (e c) : bil NN NN (resv e) c c = (if e%2 = 0 then jp (e/2) 2 else 0) * bil NN NN mK c c + jp (e/2) 0^2 * bil NN NN (sym wH) c c / jp (e/2) 3 := by
    unfold resv; rw [bil_add, bil_mul, bil_div, bil_mul]; /-> ⊢ … + jp (e / 2) 0 ^ 2 * bil NN NN (fun i k => if k ≤ i then wH i k else wH k i) c c / jp (e / 2) 3 = (if e % 2 = 0 then jp (e / 2) 2 else 0) * bil NN NN mK c c + … -/ rfl
  simp only [R, th, F.mK_eq, show 2*j/2 = j by omega, show (2*j+1)/2 = j by omega, show 2*j%2 = 0 by omega, show (2*j+1)%2 = 1 by omega, if_true, one_ne_zero, if_false, show pe (2*j+1) = j+1 by unfold pe; split_ifs <;> omega] at A B
  --> A : (… + (jp j 2 * ((∫ (x : Space), (1 - GP 4 x) * gradSq (ph c) x) / 2) + jp j 0 ^ 2 * bil NN NN (sym wH) c c / jp j 3) + … + … + (1 - epsH - par 2 - par 6 - (1 - epsH - par 2 - par 6 - jp j 3 - (jp j 1 + jp j 4 - par 3))) * TT ξ ξ + …) + … ≤ …
  --> B : (… + (0 * ((∫ (x : Space), (1 - GP 4 x) * gradSq (ph d) x) / 2) + jp j 0 ^ 2 * bil NN NN (sym wH) d d / jp j 3) + … + … + (1 - epsH - par 2 - par 6 - (1 - epsH - par 2 - par 6 - jp j 3 - 0)) * TT ζ ζ + …) + ∫ (x : Space), Zs (j + 1) x * ζ x ^ 2 ≤ TT u u + ∫ (x : Space), Us (j + 1) x * u x ^ 2
  have z1 := dA_int (u := fun x => v x * u x) (by fp); have z2 := dA_int (u := fun x => GP 4 x * (ξ x * ph d x)) (by fp)
  --> z1 : ∫ (x : Space), dA (fun x => v x * u x) x = 0
  --> z2 : ∫ (x : Space), dA (fun x => GP 4 x * (ξ x * ph d x)) x = 0
  have r1 := dA_r (u := fun x => v x * u x) (by fp); have r2 := dA_r (u := fun x => GP 4 x * (ξ x * ph d x)) (by fp)
  --> r1 : Rapid (dA fun x => v x * u x);  r2 : Rapid (dA fun x => GP 4 x * (ξ x * ph d x))
  have s1 := F.ZZ_s hj; have s2 (p) : Slow (Zs p) := by unfold Zs; /-> s1 : Slow (ZZ j)  ⊢ Slow fun x => Po p x - GP 0 x + cst - par 4 + par 5 * GP 3 x -/ fp
  --> s1 : Slow (ZZ j)
  have I : 0 ≤ ∫ x, (jp j 0 * (dA v x * u x - dA u x * v x) + jp j 0^2 * (ZZ j x * u x^2) + jp j 0 * dA (fun x => v x * u x) x - 2 * jp j 0 * dA (fun x => GP 4 x * (ξ x * ph d x)) x
      - 2 * jp j 0 * (GP 4 x * dA (ph c) x * ph d x) - 2 * jp j 0 * (GP 4 x * dA (ph c) x * ζ x) + 2 * jp j 0 * (GP 4 x * dA (ph d) x * ξ x)
      + jp j 2/2 * ((1-GP 4 x) * gradSq (ph c) x) + (jp j 1 + jp j 4 - par 3)/2 * gradSq ξ x + par 3/2 * ((1-GP 2 x) * gradSq ξ x) + par 3/2 * ((1-GP 2 x) * gradSq ζ x) + Zs (pe (2*j)) x * ξ x^2 + Zs (j+1) x * ζ x^2) := by
    refine integral_nonneg fun x => ?_
    --> x : Space  ⊢ (long)
    have g : dA (GP 4) x = 0 := by
      have : Differentiable ℝ fun x => 1-(1-EE x)^3 := by unfold EE; /-> ⊢ Differentiable ℝ fun x => 1 - (1 - rexp (-x / 50)) ^ 3 -/ fp
      rw [funext fun x => (GPs F.p x).2.2]; simp only [dA, pd_rad (this (‖x‖^2)).hasDerivAt]; /-> ⊢ (x.ofLp 0 * (deriv (fun x => 1 - (1 - EE x) ^ 3) (‖x‖ ^ 2) * (2 * x.ofLp 1)) - x.ofLp 1 * (deriv (fun x => 1 - (1 - EE x) ^ 3) (‖x‖ ^ 2) * (2 * x.ofLp 0))) / 2 = 0 -/ ring
    have Z (p) : Zs p x = zs p (‖x‖^2) := by simp only [Zs, zs, F.Po_eq, GPs F.p x]; /-> ⊢ GP 0 x - cst - spar p 0 - ksh p (‖x‖ ^ 2) - GP 0 x + cst - par 4 + par 5 * EE (‖x‖ ^ 2) = -spar p 0 - ksh p (‖x‖ ^ 2) - par 4 + par 5 * EE (‖x‖ ^ 2) -/ ring
    have x0 := sq_nonneg ‖x‖; have e := EE_pos (‖x‖^2); have e1' := sub_nonneg.2 (EE_le x0)
    --> x0 : 0 ≤ ‖x‖ ^ 2;  e : 0 < EE (‖x‖ ^ 2);  e1' : 0 ≤ 1 - EE (‖x‖ ^ 2)  ⊢ (long)
    have hp : pe (2*j) < 4 := by unfold pe; /-> ⊢ (if 2 * j < 2 then 2 * j else 2 * j / 2 + 1) < 4 -/ split_ifs <;> omega
    have a1 := mul_nonneg ((mul_nonneg (add_nonneg F.j.1.2.2.2 (F.j.2.1 _ hp).2.2.1) e.le).trans (F.zs_ge hp x0)) (sq_nonneg (ξ x))
    --> a1 : 0 ≤ zs (pe (2 * j)) (‖x‖ ^ 2) * ξ x ^ 2  ⊢ (long)
    have a2 := mul_le_mul_of_nonneg_right (F.zs_w hj x0) (sq_nonneg (ζ x))
    --> a2 : wq j * ‖x‖ ^ 2 * (1 - (1 - EE (‖x‖ ^ 2)) ^ 3) ^ 2 * ζ x ^ 2 ≤ zs (j + 1) (‖x‖ ^ 2) * ζ x ^ 2
    --> ⊢ (long)
    rw [Pi.zero_apply, dA_mul dv du, dA_mul (GP_d 4) (by fp), dA_mul d1 (ph_d d), g, Z, Z, show dA v x = dA (ph c) x + dA ξ x by rw [e1, dA_add (ph_d c) d1]]
    --> ⊢ 0 ≤ jp j 0 * ((dA (ph c) x + dA ξ x) * u x - dA u x * v x) + jp j 0 ^ 2 * (ZZ j x * u x ^ 2) + jp j 0 * ((dA (ph c) x + dA ξ x) * u x + v x * dA u x) - 2 * jp j 0 * (0 * (ξ x * ph d x) + GP 4 x * (dA ξ x * ph d x + ξ x * dA (ph d) x)) - … - … + … + … + … + … + … + zs (pe (2 * j)) (‖x‖ ^ 2) * ξ x ^ 2 + zs (j + 1) (‖x‖ ^ 2) * ζ x ^ 2
    have eu : ph d x = u x - ζ x := by simp [e2]
    simp only [GPs F.p x, ZZ, zc, eu]; unfold wq at a2; generalize EE (‖x‖^2) = E at *
    --> E : ℝ;  e : 0 < E;  e1' : 0 ≤ 1 - E
    --> a2 : jp j 0 ^ 2 / (2 * jp j 1) * ‖x‖ ^ 2 * (1 - (1 - E) ^ 3) ^ 2 * ζ x ^ 2 ≤ zs (j + 1) (‖x‖ ^ 2) * ζ x ^ 2
    --> ⊢ (long)
    have s0 : 0 ≤ 1-E^2 := by nlinarith only [e, e1']
    have a3 := mul_nonneg (mul_nonneg F.j.1.2.2.1 (pow_nonneg s0 3)) (gs_nn ζ x)
    --> a3 : 0 ≤ par 3 * (1 - E ^ 2) ^ 3 * gradSq ζ x  ⊢ (long)
    have a4 := mul_nonneg (mul_nonneg (sub_nonneg.2 p5) (sub_nonneg.2 (pow_le_one₀ (n := 3) s0 (by linarith only [sq_nonneg E])))) (gs_nn ξ x)
    --> a4 : 0 ≤ (jp j 4 - par 3) * (1 - (1 - E ^ 2) ^ 3) * gradSq ξ x  ⊢ (long)
    have y1 := young ξ x p1 (jp j 0) ((1-(1-E)^3) * ζ x)
    --> y1 : 0 ≤ 2 * jp j 0 * dA ξ x * ((1 - (1 - E) ^ 3) * ζ x) + jp j 1 / 2 * gradSq ξ x + jp j 0 ^ 2 / (2 * jp j 1) * ‖x‖ ^ 2 * ((1 - (1 - E) ^ 3) * ζ x) ^ 2
    --> ⊢ (long)
    have y2 := mul_nonneg (pow_nonneg e1' 3) (young (ph c) x p2 (jp j 0) (u x))
    --> y2 : 0 ≤ (1 - E) ^ 3 * (2 * jp j 0 * dA (ph c) x * u x + jp j 2 / 2 * gradSq (ph c) x + jp j 0 ^ 2 / (2 * jp j 2) * ‖x‖ ^ 2 * u x ^ 2)
    --> ⊢ (long)
    have y3 := mul_nonneg (pow_nonneg s0 3) (young ξ x p4 (jp j 0) (u x/(1+E)^3))
    --> y3 : 0 ≤ (1 - E ^ 2) ^ 3 * (2 * jp j 0 * dA ξ x * (u x / (1 + E) ^ 3) + jp j 4 / 2 * gradSq ξ x + jp j 0 ^ 2 / (2 * jp j 4) * ‖x‖ ^ 2 * (u x / (1 + E) ^ 3) ^ 2)
    --> ⊢ (long)
    have y4 : 0 ≤ (1-E)^3 * (2*jp j 0*dA ξ x*u x + jp j 0^2*(1/(2*jp j 4)/(1+E)^3)*‖x‖^2*u x^2) + (1-E^2)^3*jp j 4/2*gradSq ξ x := y3.trans_eq (by rw [show 1-E^2 = (1-E)*(1+E) by ring]; field_simp; /-> ⊢ (1 - E) ^ 3 * ((1 + E) ^ 3 * jp j 4 * (2 ^ 2 * jp j 0 * dA ξ x * u x + (1 + E) ^ 3 * jp j 4 * gradSq ξ x) + jp j 0 ^ 2 * u x ^ 2 * ‖x‖ ^ 2) = (1 - E) ^ 3 * (jp j 0 * u x * ((1 + E) ^ 3 * 2 ^ 2 * dA ξ x * jp j 4 + jp j 0 * u x * ‖x‖ ^ 2) + (1 + E) ^ 6 * jp j 4 ^ 2 * gradSq ξ x) -/ ring)
    generalize 1/(2*jp j 4)/(1+E)^3 = k at y4 ⊢
    --> k : ℝ;  y4 : 0 ≤ (1 - E) ^ 3 * (2 * jp j 0 * dA ξ x * u x + jp j 0 ^ 2 * k * ‖x‖ ^ 2 * u x ^ 2) + …
    --> ⊢ (long)
    linear_combination a1 + a2 + a3/2 + a4/2 + y1 + y2 + y4
  revert I; isplit; intro I
  --> ⊢ … ≤ … + jp j 0 * ((∫ (a : Space), dA v a * u a) - ∫ (a : Space), dA u a * v a) + jp j 0 ^ 2 * ∫ (a : Space), ZZ j a * u a ^ 2
  rw [z1, z2] at I; rw [neg_sq] at w1; rw [TT_self ξ] at A w2
  --> w1 : … ≤ jp j 3 * TT ζ ζ + jp j 0 ^ 2 * bil NN NN (sym wH) c c / jp j 3
  --> w2 : … ≤ jp j 3 * ((∫ (p : Space), gradSq ξ p) / 2) + …
  --> A : (… + … * ((∫ (p : Space), gradSq ξ p) / 2) + …) + … ≤ …
  linear_combination A + B + P + I + w1 + w2
end F3
end BH
end
end

-- Module MB
def MB.Facts : Prop :=
  (∀ «c» : ℕ, «c» < (4 : ℕ) → (∀ «i» : ℕ, «i» < Numerics.«PP» → (∀ «j» : ℕ, «j» < Numerics.«PP» → (((Numerics.«pblk» «i») = (Numerics.«pblk» «j»)) ∨ ((|(Numerics.«kmat» «c» «i» «j»)|) ≤ Numerics.«offb»))))) ∧
  (∀ «c» : ℕ, «c» < (4 : ℕ) → (∀ «b» : ℕ, «b» < (8 : ℕ) → (Numerics.psd (Numerics.«pcnt» «b») fun «i» «j» : ℕ => (-((Numerics.«kmat» «c» (Numerics.«plst» «b» «i») (Numerics.«plst» «b» «j»)) + (if ((Numerics.«plst» «b» «i») = (Numerics.«plst» «b» «j»)) then (Numerics.«par» (7 : ℕ)) else (0 : ℝ))))))) ∧
  ((Numerics.«par» (1 : ℕ)) ≤ (6 : ℝ)) ∧
  True
section
noncomputable section
set_option maxHeartbeats 400000
namespace BH
open QM Finset Real Numerics Fock Function
abbrev mol := molecule 6 3 nuclei
def En (ψ : Cf) := mol.energy ψ
def dAi (i : Fin 6) (ψ : Cf) : Cf := fun x => (x i 0 * pd (unitOf i 1) ψ x - x i 1 * pd (unitOf i 0) ψ x) / 2
def Wm (b a : Cf) := ∑ i, ∫ x, (dAi i b x * a x - dAi i a x * b x)
def Vm (P : Fn) (ψ : Cf) := ∑ i, ∫ x, P (x i) * ψ x^2
def loc (t : ℝ) (P Q v u : Fn) (x : Space) := gradSq v x/2 + gradSq u x/2 + t * (dA v x * u x - dA u x * v x) + (Ut x + P x) * v x^2 + (Ut x + Q x) * u x^2
def ons (x : ℝ) := ∑ t ∈ range (sz 11), gc 11 t / 2 * max 0 (par 1 - 5 - exp (-ga 11 t * x))^2
def rad (f : ℝ → ℝ) : Fn := fun x => f (‖x‖^2)
@[fun_prop] lemma ons_c : Continuous ons := by unfold ons; /-> ⊢ Continuous fun x => ∑ t ∈ range (sz 11), gc 11 t / 2 * max 0 (par 1 - 5 - rexp (-ga 11 t * x)) ^ 2 -/ fp
lemma rad_c {f} (h : Continuous f) : Continuous (rad f) := by unfold rad; /-> ⊢ Continuous fun x => f (‖x‖ ^ 2) -/ fp
variable {ψ a b : Cf} {P Q χ : Fn} {j : ℕ}
@[fun_prop] lemma dAi_r (i) (h : Test ψ) : Rapid (dAi i ψ) := by unfold dAi; /-> ⊢ Rapid fun x => ((x i).ofLp 0 * pd (unitOf i 1) ψ x - (x i).ofLp 1 * pd (unitOf i 0) ψ x) / 2 -/ fp
lemma Vint (h : Test ψ) (hP : Continuous P) (i) : Integrable fun x => P (x i) * ψ x^2 := Test.integrable_mul (by fp) (by fp)
lemma Vm_eq (h : Test ψ) (hP : Continuous P) : Vm P ψ = ∫ x, (∑ i, P (x i)) * ψ x^2 := by simp only [sum_mul]; /-> ⊢ Vm P ψ = ∫ (x : Config 6), ∑ i, P (x i) * ψ x ^ 2 -/ exact (integral_finsetSum _ fun i _ => Vint h hP i).symm
lemma enuc_eq : nuclearRepulsion nuclei = enuc := by
  simp [nuclearRepulsion, nuclei, EuclideanSpace.norm_eq, Fin.sum_univ_three, enuc, sqrt_sq_eq_abs]; /-> ⊢ 4 / |2.507| + 4 / |2.507| + |2.507 + 2.507|⁻¹ = 8.5 / 2.507 -/ norm_num
@[fun_prop] lemma mol_w : Weight mol.potential := (regular_molecule _ _ _).weight
def RS (S : Finset (Fin 6)) (x : Config 6) : Config 6 := fun i => if i ∈ S then Rf 1 (x i) else x i
lemma RS_RS (S x) : RS S (RS S x) = x := by funext i; simp only [RS]; /-> i : Fin 6  ⊢ (if i ∈ S then Rf 1 (if i ∈ S then Rf 1 (x i) else x i) else if i ∈ S then Rf 1 (x i) else x i) = x i -/ split_ifs <;> simp
def RC (S : Finset (Fin 6)) : Config 6 ≃L[ℝ] Config 6 := .piCongrRight fun i => if i ∈ S then (RL 1).toContinuousLinearEquiv else .refl ℝ _
lemma RC_eq (S) : ⇑(RC S) = RS S := by funext x i; simp only [RC, RS, ContinuousLinearEquiv.piCongrRight_apply]; /-> x : Config 6;  i : Fin 6  ⊢ (if i ∈ S then ↑(RL 1) else ContinuousLinearEquiv.refl ℝ Space) (x i) = if i ∈ S then Rf 1 (x i) else x i -/ split_ifs <;> rfl
lemma int_RS (S) (f : Cf) : ∫ x, f (RS S x) = ∫ x, f x := by
  refine MeasurePreserving.integral_comp (volume_preserving_pi (f := fun i y => if i ∈ S then Rf 1 y else y) fun i => ?_) ?_ f
  --> i : Fin 6  ⊢ MeasurePreserving (fun y => if i ∈ S then Rf 1 y else y) volume volume
  · split_ifs; exact (RL 1).measurePreserving; /-> h✝ : i ∉ S  ⊢ MeasurePreserving (fun y => y) volume volume -/ exact .id _
  --> ⊢ MeasurableEmbedding fun a i => if i ∈ S then Rf 1 (a i) else a i
  · have := (RC S).toHomeomorph.measurableEmbedding; /-> this : MeasurableEmbedding ⇑(RC S).toHomeomorph -/ rwa [ContinuousLinearEquiv.coe_toHomeomorph, RC_eq] at this
lemma test_RS (h : Test ψ) (S) : Test fun x => ψ (RS S x) := by
  rw [← RC_eq]; /-> ⊢ Test fun x => ψ ((RC S) x) -/ exact ⟨h.smooth.comp (RC S).contDiff, h.compact.comp_homeomorph (RC S).toHomeomorph⟩
lemma refl_sum (h : Test ψ) (S) : ∑ i ∈ S, ((∫ x, ψ x * ψ (RS {i} x)) - Nr ψ) ≤ (∫ x, ψ x * ψ (RS S x)) - Nr ψ := by
  induction S using Finset.induction_on with
  --> ⊢ ∑ i ∈ ∅, ((∫ (x : Config 6), ψ x * ψ (RS {i} x)) - Nr ψ) ≤ (∫ (x : Config 6), ψ x * ψ (RS ∅ x)) - Nr ψ
  | empty => simp [show RS ∅ = fun x => x from rfl, Nr, sq]
  | insert i S hi ih =>
    --> i : Fin 6;  hi : i ∉ S
    --> ih : ∑ i ∈ S, ((∫ (x : Config 6), ψ x * ψ (RS {i} x)) - Nr ψ) ≤ (∫ (x : Config 6), ψ x * ψ (RS S x)) - Nr ψ
    --> ⊢ ∑ i ∈ insert i S, … ≤ (∫ (x : Config 6), ψ x * ψ (RS (insert i S) x)) - Nr ψ
    have e1 (x) : RS {i} (RS S x) = RS (insert i S) x := by funext k; simp only [RS]; /-> k : Fin 6  ⊢ (if k ∈ {i} then Rf 1 (if k ∈ S then Rf 1 (x k) else x k) else if k ∈ S then Rf 1 (x k) else x k) = if k ∈ insert i S then Rf 1 (x k) else x k -/ grind
    have e2 (x) : RS S (RS {i} x) = RS (insert i S) x := by funext k; simp only [RS]; /-> k : Fin 6  ⊢ (if k ∈ S then Rf 1 (if k ∈ {i} then Rf 1 (x k) else x k) else if k ∈ {i} then Rf 1 (x k) else x k) = if k ∈ insert i S then Rf 1 (x k) else x k -/ grind
    have k (S) (f : Cf) (hf : Test f) (w : ∀ x, f (RS S x) = -f x) (g : Cf) (hg : Test g) : ∫ x, (g x - g (RS S x)) * f x = 2 * ∫ x, g x * f x := by
      have := int_RS S fun x => g x * f x
      --> this : ∫ (x : Config 6), g (RS S x) * f (RS S x) = ∫ (x : Config 6), g x * f x
      simp only [w, mul_neg, integral_neg] at this; simp only [sub_mul]
      --> this : -∫ (a : Config 6), g (RS S a) * f a = ∫ (x : Config 6), g x * f x
      --> ⊢ ∫ (x : Config 6), g x * f x - g (RS S x) * f x = 2 * ∫ (x : Config 6), g x * f x
      rw [integral_sub (by fp) (hf.integrable_mul (test_RS hg S).continuous)]; /-> ⊢ (∫ (a : Config 6), g a * f a) - ∫ (a : Config 6), g (RS S a) * f a = 2 * ∫ (x : Config 6), g x * f x -/ linarith
    let g := fun x => ψ x - ψ (RS S x); let f := fun x => g x - g (RS {i} x)
    have hg : Test g := h.sub (test_RS h _); have hf : Test f := hg.sub (test_RS hg _)
    have p : 0 ≤ ∫ x, (g x - g (RS {i} x)) * f x := integral_nonneg fun x => mul_self_nonneg _
    rw [k _ f hf (fun x => by simp [f, RS_RS]) g hg, k S f hf (fun x => by simp only [f, g, e1, ← e2, RS_RS]; ring) ψ h] at p
    --> p : 0 ≤ 2 * (2 * ∫ (x : Config 6), ψ x * f x)
    have I (S) := (test_RS h S).integrable_mul h.continuous; have J := h.integrable_mul h.continuous
    --> I : ∀ (S : Finset (Fin 6)), Integrable (fun x => ψ x * ψ (RS S x)) volume
    --> J : Integrable (fun x => ψ x * ψ x) volume
    simp only [f, g, e2, mul_sub] at p
    --> p : 0 ≤ 2 * (2 * ∫ (x : Config 6), ψ x * ψ x - ψ x * ψ (RS S x) - (ψ x * ψ (RS {i} x) - ψ x * ψ (RS (insert i S) x)))
    rw [integral_sub (by exact J.sub (I _)) (by exact (I _).sub (I _)), integral_sub J (I _), integral_sub (I _) (I _)] at p
    --> p : 0 ≤ 2 * (2 * (((∫ (a : Config 6), ψ a * ψ a) - ∫ (a : Config 6), ψ a * ψ (RS S a)) - ((∫ (a : Config 6), ψ a * ψ (RS {i} a)) - ∫ (a : Config 6), ψ a * ψ (RS (insert i S) a))))
    rw [sum_insert hi]; simp only [Nr, sq] at ih ⊢; /-> ih : ∑ x ∈ S, ((∫ (x_1 : Config 6), ψ x_1 * ψ (RS {x} x_1)) - ∫ (x : Config 6), ψ x * ψ x) ≤ … - ∫ (x : Config 6), ψ x * ψ x  ⊢ (… - ∫ (x : Config 6), ψ x * ψ x) + ∑ x ∈ S, ((∫ (x_1 : Config 6), ψ x_1 * ψ (RS {x} x_1)) - ∫ (x : Config 6), ψ x * ψ x) ≤ … - ∫ (x : Config 6), ψ x * ψ x -/ linarith
lemma pd_sl (h : Test ψ) (i x k y) : pd (unit k) (sl ψ i x) y = pd (unitOf i k) ψ (update x i y) := by
  simpa using! (Slice.one i).pd_put h.differentiable x (unit k) y
def Pb (p : ℕ) : Fn := fun x => -spar p 0 - ksh p (‖x‖^2)
def Pa (j : ℕ) : Fn := fun x => Pb (j+1) x + jp j 0^2 * ZZ j x
@[fun_prop] lemma Pb_s (p) : Slow (Pb p) := (Slow.const _).sub (ksh_s p)
lemma pe_ne {e} (h : e ≠ 0) : pe e ≠ 0 := by unfold pe; /-> ⊢ (if e < 2 then e else e / 2 + 1) ≠ 0 -/ split_ifs <;> simp [h]
structure F4 : Prop extends F3 where
  m : MB.Facts
namespace F4
variable (F : F4)
include F
lemma Pa_s (hj : j < 3) : Slow (Pa j) := (Pb_s _).add ((F.ZZ_s hj).const_mul _)
lemma ons_mono {x y : ℝ} (h : x ≤ y) : 0 ≤ ons x ∧ ons x ≤ ons y := by
  have c := F.q.2.2.2.1.2.2.1
  --> c : ∀ t < sz 11, 0 ≤ gc 11 t
  exact ⟨sum_nonneg fun t ht => by have := c t (mem_range.1 ht); positivity, sle fun t ht => by have := c t ht; have := ga_nn 11 t; simp only [neg_mul]; /-> t : ℕ;  ht : t < sz 11;  this✝ : 0 ≤ gc 11 t;  this : 0 ≤ ga 11 t  ⊢ gc 11 t / 2 * max 0 (par 1 - 5 - rexp (-(ga 11 t * x))) ^ 2 ≤ gc 11 t / 2 * max 0 (par 1 - 5 - rexp (-(ga 11 t * y))) ^ 2 -/ gcongr⟩
lemma onsager (x : Config 6) : ∑ i, (Ut (x i) + rad ons (x i) + ∑ j ∈ Iio i, Vs ‖x i - x j‖) + econ ≤ mol.potential x := by
  have k (t) : ∑ i, (par 1 * exp (-ga 11 t*‖x i‖^2) - 1/2 + max 0 (par 1-5-exp (-ga 11 t*‖x i‖^2))^2/2) - par 1^2/2 ≤ ∑ i, ∑ j ∈ Iio i, exp (-ga 11 t*‖x i-x j‖^2) := by
    refine le_trans ?_ ((posKernel_gaussian (ga_nn 11 t)).onsager x (range 1) (fun _ => ∑ i, exp (-ga 11 t*‖x i‖^2)) fun _ => 0)
    --> ⊢ … ≤ ∑ i, (∑ a ∈ range 1, (∑ i, rexp (-ga 11 t * ‖x i‖ ^ 2)) * rexp (-ga 11 t * ‖x i - 0‖ ^ 2) - rexp (-ga 11 t * ‖x i - x i‖ ^ 2) / 2) - (∑ a ∈ range 1, ∑ b ∈ range 1, (∑ i, rexp (-ga 11 t * ‖x i‖ ^ 2)) * rexp (-ga 11 t * ‖0 - 0‖ ^ 2) * ∑ i, rexp (-ga 11 t * ‖x i‖ ^ 2)) / 2
    simp only [range_one, sum_singleton, sub_zero, sub_self, norm_zero, zero_pow two_ne_zero, mul_zero, exp_zero]
    --> ⊢ … ≤ ∑ x_1, ((∑ i, rexp (-ga 11 t * ‖x i‖ ^ 2)) * rexp (-ga 11 t * ‖x x_1‖ ^ 2) - 1 / 2) - ((∑ i, rexp (-ga 11 t * ‖x i‖ ^ 2)) * 1 * ∑ i, rexp (-ga 11 t * ‖x i‖ ^ 2)) / 2
    have e (i) : exp (-ga 11 t*‖x i‖^2) ≤ 1 := exp_le_one_iff.2 (by have := ga_nn 11 t; rw [neg_mul, neg_nonpos]; /-> i : Fin 6;  this : 0 ≤ ga 11 t  ⊢ 0 ≤ ga 11 t * ‖x i‖ ^ 2 -/ positivity)
    have m (S : Finset (Fin 6)) (e : Fin 6 → ℝ) (h : ∀ i, e i ≤ 1) : ∑ i ∈ S, max 0 (par 1-5-e i) ≤ max 0 (par 1-6+∑ i ∈ S, (1-e i)) := by
      induction S using Finset.induction_on with
      --> ⊢ ∑ i ∈ ∅, max 0 (par 1 - 5 - e i) ≤ max 0 (par 1 - 6 + ∑ i ∈ ∅, (1 - e i))
      | empty => simp
      | insert i S hi ih =>
        --> i : Fin 6;  hi : i ∉ S
        --> ih : ∑ i ∈ S, max 0 (par 1 - 5 - e i) ≤ max 0 (par 1 - 6 + ∑ i ∈ S, (1 - e i))
        --> ⊢ ∑ i ∈ insert i S, max 0 (par 1 - 5 - e i) ≤ max 0 (par 1 - 6 + ∑ i ∈ insert i S, (1 - e i))
        have := sum_nonneg fun i (_ : i ∈ S) => sub_nonneg.2 (h i); have := h i; have := F.m.2.2.1
        --> this✝¹ : 0 ≤ ∑ i ∈ S, (1 - e i);  this✝ : e i ≤ 1;  this : par 1 ≤ 6
        rw [sum_insert hi, sum_insert hi]; refine (add_le_add le_rfl ih).trans ?_; simp only [max_def]; /-> ⊢ ((if 0 ≤ par 1 - 5 - e i then par 1 - 5 - e i else 0) + if 0 ≤ par 1 - 6 + ∑ i ∈ S, (1 - e i) then par 1 - 6 + ∑ i ∈ S, (1 - e i) else 0) ≤ if 0 ≤ par 1 - 6 + (1 - e i + ∑ i ∈ S, (1 - e i)) then par 1 - 6 + (1 - e i + ∑ i ∈ S, (1 - e i)) else 0 -/ split_ifs <;> linarith
    have := (sum_sq_le_sq_sum_of_nonneg fun _ _ => le_max_left _ _).trans (pow_le_pow_left₀ (sum_nonneg fun _ _ => le_max_left _ _) ((m univ _ e).trans (max_le (abs_nonneg _) (le_abs_self _))) 2)
    --> this : ∑ i, max 0 (par 1 - 5 - rexp (-ga 11 t * ‖x i‖ ^ 2)) ^ 2 ≤ |par 1 - 6 + ∑ i, (1 - rexp (-ga 11 t * ‖x i‖ ^ 2))| ^ 2
    simp only [sq_abs, sum_add_distrib, sum_sub_distrib, ← mul_sum, ← sum_div, sum_const, card_fin, nsmul_eq_mul] at this ⊢; push_cast at this ⊢; /-> this : … ≤ (par 1 - 6 + (6 * 1 - ∑ x_1, rexp (-ga 11 t * ‖x x_1‖ ^ 2))) ^ 2  ⊢ par 1 * ∑ i, rexp (-ga 11 t * ‖x i‖ ^ 2) - 6 * 1 / 2 + (∑ i, …) / 2 - par 1 ^ 2 / 2 ≤ (∑ i, rexp (-ga 11 t * ‖x i‖ ^ 2)) * ∑ i, rexp (-ga 11 t * ‖x i‖ ^ 2) - 6 * 1 / 2 - … -/ linarith
  have K : ∑ i, (par 1 * rg 11 ‖x i‖ - wzero/2 + rad ons (x i)) - par 1^2*wzero/2 ≤ ∑ i, ∑ j ∈ Iio i, rg 11 ‖x i-x j‖ := by
    convert sle fun t ht => mul_le_mul_of_nonneg_left (k t) (F.q.2.2.2.1.2.2.1 t ht) using 1
    --> ⊢ … = ∑ i ∈ range (sz 11), gc 11 i * (∑ i_1, (par 1 * rexp (-ga 11 i * ‖x i_1‖ ^ 2) - 1 / 2 + max 0 (par 1 - 5 - rexp (-ga 11 i * ‖x i_1‖ ^ 2)) ^ 2 / 2) - par 1 ^ 2 / 2)
    · simp only [Fin.sum_univ_six, rg, wzero, rad, ons, mul_sum, sum_div, ← sum_sub_distrib, ← sum_add_distrib]; sring
    --> ⊢ ∑ i, ∑ j < i, rg 11 ‖x i - x j‖ = ∑ i ∈ range (sz 11), gc 11 i * ∑ i_1, ∑ j < i_1, rexp (-ga 11 i * ‖x i_1 - x j‖ ^ 2)
    · simp only [rg, mul_sum]; rw [sum_comm]; /-> ⊢ ∑ i, ∑ j < i, ∑ t ∈ range (sz 11), gc 11 t * rexp (-ga 11 t * ‖x i - x j‖ ^ 2) = ∑ y, ∑ x_1 ∈ range (sz 11), ∑ i < y, gc 11 x_1 * rexp (-ga 11 x_1 * ‖x y - x i‖ ^ 2) -/ exact sum_congr rfl fun _ _ => sum_comm
  have c : ∑ i : Fin 6, ∑ j ∈ Iio i, par 8 = 15 * par 8 := by simp [Fin.sum_univ_six]; /-> ⊢ par 8 + 2 * par 8 + 3 * par 8 + 4 * par 8 + 5 * par 8 = 15 * par 8 -/ ring
  simp only [molecule, coulomb, enuc_eq, econ, Ut, Vs, ← Vn_eq, sum_add_distrib, sum_sub_distrib, sum_neg_distrib, c] at K ⊢; linarith
lemma many (h : Cut χ) {B : Mx} (hB : ∀ z y, 0 ≤ bil NG NG B z z + dt NG z y + bil NG NG gG y y / 4) (hψ : Test ψ) (hP : Pauli 3 ψ) {c} (hc : c < 4) :
    (econ - sdpc c) * Nr ψ + Vm (rad ons) ψ + Vm Ut ψ + (∑ i, ∫ x, gradSqOf i ψ x)/2 ≤ En ψ + DM MM (sdph c) (cu χ (orb 7)) ψ ψ + DM NG B (cu χ ut) ψ ψ := by
  have s := sdp1 hψ hP (h.r r7) (psd_congr (h.gram r7 MM) fun i hi j hj => by rw [F.o7.on i hi j hj]; rfl) c
  --> s : 0 ≤ (sdpc c * Nr ψ + S2 MM MM fun p q => sdph c p q * D1 (embed 3 ψ) (embed 3 ψ) (cu χ (orb 7) p) (cu χ (orb 7) q)) + S4 fun p q r s => sdpv c p q r s * D2 (embed 3 ψ) (cu χ (orb 7) p) (cu χ (orb 7) q) (cu χ (orb 7) r) (cu χ (orb 7) s)
  have p := F.pair1 h hB hψ hP
  --> p : (S2 2 2 fun s t => vb PP PP veff (XV χ ψ s t) (XV χ ψ s t)) ≤ 2 * DM NG B (cu χ ut) ψ ψ + 2 * ∑ i, ∑ j < i, ∫ (x : Config 6), Vs ‖x i - x j‖ * ψ x ^ 2
  have K : psd PP fun i j => -kmat c i j := fun x => by
    change 0 ≤ bil _ _ _ x x; rw [bil_neg, neg_nonneg]
    --> ⊢ bil PP PP (kmat c) x x ≤ 0
    refine (F.off F.q.2.2.1.1 (F.m.1 c hc) x).trans (sum_nonpos fun b hb => ?_)
    --> b : ℕ;  hb : b ∈ range 8
    --> ⊢ (bil (pcnt b) (pcnt b) ((fun b i j => kmat c (plst b i) (plst b j) + if plst b i = plst b j then par 7 else 0) b) (fun i => x (plst b i)) fun i => x (plst b i)) ≤ 0
    have := pb (F.m.2.1 c hc b (mem_range.1 hb)) fun i => x (plst b i); /-> this : 0 ≤ bil (pcnt b) (pcnt b) (fun i j => -(kmat c (plst b i) (plst b j) + if plst b i = plst b j then par 7 else 0)) (fun i => x (plst b i)) fun i => x (plst b i) -/ rwa [bil_neg, neg_nonneg] at this
  have k : S4 (fun p q r s => (sdpv c p q r s + sdpv c q p s r) * D2 (embed 3 ψ) (cu χ (orb 7) p) (cu χ (orb 7) q) (cu χ (orb 7) r) (cu χ (orb 7) s)) ≤ S2 2 2 fun s t => vb PP PP veff (XV χ ψ s t) (XV χ ψ s t) := by
    have k (s t) := sum_inner_nonneg K (XV χ ψ s t)
    --> k : ∀ (s t : ℕ), 0 ≤ ∑ i ∈ range PP, ∑ j ∈ range PP, -kmat c i j * inner ℝ (XV χ ψ s t i) (XV χ ψ s t j)
    rw [← sub_nonneg]; refine (add_nonneg (add_nonneg (k 0 0) (k 0 1)) (add_nonneg (k 1 0) (k 1 1))).trans_eq ?_
    rw [S4flat]; simp only [S2, vb, D2, PP, XV, kmat, sum_range_succ, sum_range_zero, zero_add, ← sum_add_distrib, ← sum_sub_distrib]; sring
  have d (Ψ f g h k) : D2 Ψ g f k h = D2 Ψ f g h k := by
    unfold D2; rw [sum_comm]; /-> ⊢ ∑ y ∈ range 2, ∑ x ∈ range 2, inner ℝ ((destroy y f) ((destroy x g) Ψ)) ((destroy y h) ((destroy x k) Ψ)) = ∑ s ∈ range 2, ∑ t ∈ range 2, inner ℝ ((destroy t g) ((destroy s f) Ψ)) ((destroy t k) ((destroy s h) Ψ)) -/ exact sc fun _ _ => sc fun _ _ => by rw [destroy_destroy (f := f), destroy_destroy (f := h), inner_neg_neg]
  have e (f : ℕ → Fn) (Ψ) : S4 (fun p q r s => sdpv c q p s r * D2 Ψ (f p) (f q) (f r) (f s)) = S4 fun p q r s => sdpv c p q r s * D2 Ψ (f p) (f q) (f r) (f s) := by
    rw [S4a, S4c]; /-> ⊢ (S4 fun p q r s => sdpv c p q r s * D2 Ψ (f q) (f p) (f s) (f r)) = … -/ exact sc fun _ _ => sc fun _ _ => sc fun _ _ => sc fun _ _ => congrArg _ (d ..)
  simp only [add_mul, S4_add, e] at k
  --> k : ((S4 fun p q r s => sdpv c p q r s * …) + S4 fun p q r s => sdpv c p q r s * D2 (embed 3 ψ) (cu χ (orb 7) p) (cu χ (orb 7) q) (cu χ (orb 7) r) (cu χ (orb 7) s)) ≤ …
  have i1 := Vint hψ (rad_c ons_c); have i2 (i j) : Integrable fun x => Vs ‖x i-x j‖ * ψ x^2 := (Vs_w.mul_rapid (by fp)).integrable
  --> i1 : ∀ (i : Fin 6), Integrable (fun x => rad ons (x i) * ψ x ^ 2) volume
  have i3 (i) := integrable_finsetSum (Iio i) fun j _ => i2 i j
  --> i3 : ∀ (i : Fin 6), Integrable (fun a => ∑ i_1 < i, Vs ‖a i - a i_1‖ * ψ a ^ 2) volume
  have i4 (i) : Integrable fun x => Ut (x i) * ψ x^2 := by fp
  have i5 (i) := (i4 i).fun_add (i1 i); have i6 (i) := (i5 i).fun_add (i3 i); have i7 := integrable_finsetSum univ fun i _ => i6 i
  --> i5 : ∀ (i : Fin 6), Integrable (fun i_1 => Ut (i_1 i) * ψ i_1 ^ 2 + rad ons (i_1 i) * ψ i_1 ^ 2) volume
  --> i6 : ∀ (i : Fin 6), Integrable (fun i_1 => Ut (i_1 i) * ψ i_1 ^ 2 + rad ons (i_1 i) * ψ i_1 ^ 2 + ∑ i_2 < i, Vs ‖i_1 i - i_1 i_2‖ * ψ i_1 ^ 2) volume
  --> i7 : Integrable (fun a => ∑ i, (Ut (a i) * ψ a ^ 2 + rad ons (a i) * ψ a ^ 2 + ∑ i_1 < i, Vs ‖a i - a i_1‖ * ψ a ^ 2)) volume
  have I := integral_mono (g := fun x => mol.potential x * ψ x^2) (i7.fun_add (hψ.memLp.integrable_sq.const_mul econ)) (mol_w.mul_rapid (by fp)).integrable fun x => by
    --> x : Fin 6 → Space
    --> ⊢ ∑ i, (Ut (x i) * ψ x ^ 2 + rad ons (x i) * ψ x ^ 2 + ∑ i_1 < i, Vs ‖x i - x i_1‖ * ψ x ^ 2) + econ * ψ x ^ 2 ≤ (fun x => mol.potential x * ψ x ^ 2) x
    simpa only [add_mul, sum_mul] using mul_le_mul_of_nonneg_right (F.onsager x) (sq_nonneg (ψ x))
  --> I : ∫ (x : Fin 6 → Space), ∑ i, (Ut (x i) * ψ x ^ 2 + rad ons (x i) * ψ x ^ 2 + ∑ i_1 < i, Vs ‖x i - x i_1‖ * ψ x ^ 2) + econ * ψ x ^ 2 ≤ ∫ (x : Fin 6 → Space), mol.potential x * ψ x ^ 2
  rw [integral_add i7 (by fp), integral_finsetSum _ fun i _ => i6 i, integral_const_mul] at I
  --> I : (∑ i, ∫ (a : Config 6), Ut (a i) * ψ a ^ 2 + rad ons (a i) * ψ a ^ 2 + ∑ i_1 < i, Vs ‖a i - a i_1‖ * ψ a ^ 2) + econ * ∫ (a : Config 6), ψ a ^ 2 ≤ …
  simp only [integral_add (i5 _) (i3 _), integral_add (i4 _) (i1 _), integral_finsetSum _ fun j _ => i2 _ j, sum_add_distrib] at I
  --> I : (((∑ x, ∫ (a : Config 6), Ut (a x) * ψ a ^ 2) + ∑ x, ∫ (a : Config 6), rad ons (a x) * ψ a ^ 2) + ∑ x, ∑ i < x, ∫ (a : Config 6), Vs ‖a x - a i‖ * ψ a ^ 2) + econ * ∫ (a : Config 6), ψ a ^ 2 ≤ …
  rw [En, energy_eq mol_w hψ.trial, DM]; simp only [show ∀ i, mol.mass i = 1 from fun _ => rfl, mul_one, ← sum_div, Vm, Nr] at s ⊢; linarith
lemma odd (hψ : Test ψ) (hP : Pauli 3 ψ) (ho : ∀ x, ψ (RS univ x) = -ψ x) : DM MM (fun p q => if p = q ∧ oir 7 p % 2 = 0 then 1 else 0) (orb 7) ψ ψ ≤ 5 * Nr ψ := by
  have I (i) := (test_RS hψ {i}).integrable_mul hψ.continuous; have J := hψ.memLp.integrable_sq
  --> I : ∀ (i : Fin 6), Integrable (fun x => ψ x * ψ (RS {i} x)) volume
  --> J : Integrable (fun x => ψ x ^ 2) volume
  refine ((L1.mat hψ.rapid hP hψ.rapid r7 MM _).le (L1.int fun i => ((J.fun_add (I i)).div_const 2)) fun i x => ?_).trans ?_
  --> i : Fin 6;  x : Config 6
  --> ⊢ (bil MM MM … (fun p => ip (orb 7 p) (sl ψ i x)) fun p => ip (orb 7 p) (sl ψ i x)) ≤ ∫ (y : Space), (ψ (update x i y) ^ 2 + ψ (update x i y) * ψ (RS {i} (update x i y))) / 2
  · have e (y) : RS {i} (update x i y) = update x i (Rf 1 y) := by funext k; /-> k : Fin 6  ⊢ RS {i} (update x i y) k = update x i (Rf 1 y) k -/ by_cases h : k = i <;> simp [RS, h]
    simp only [e]; change _ ≤ ∫ y, (sl ψ i x y^2 + sl ψ i x y * sl ψ i x (Rf 1 y))/2
    --> ⊢ … ≤ ∫ (y : Space), (sl ψ i x y ^ 2 + sl ψ i x y * sl ψ i x (Rf 1 y)) / 2
    have hu := sl_t hψ i x; generalize sl ψ i x = u at *
    --> u : Space → ℝ;  hu : Test u
    --> ⊢ (bil MM MM … (fun p => ip (orb 7 p) u) fun p => ip (orb 7 p) u) ≤ ∫ (y : Space), (u y ^ 2 + u y * u (Rf 1 y)) / 2
    obtain ⟨w, hw, e⟩ : ∃ w : Fn, Test w ∧ ∀ y, u (Rf 1 y) = w y := ⟨_, ⟨hu.smooth.comp (RL 1).contDiff, hu.compact.comp_homeomorph (RL 1).toHomeomorph⟩, fun _ => rfl⟩
    have B := bessel_of_gram_le (μ := volume) (range MM) (u := orb 7) (f := fun y => (u y + w y)/2) (fun p _ => (r7 p).memLp) (fun c => ((bil_congr F.o7.on).trans bil_diag).le.trans (by simp [dt, sq])) (Rapid.memLp (by fp))
    --> B : ∑ i ∈ range MM, (∫ (x : Space), orb 7 i x * ((u x + w x) / 2)) ^ 2 ≤ ∫ (x : Space), ((u x + w x) / 2) ^ 2
    refine (le_trans (sle fun p hp => ?_) B).trans_eq ?_
    --> p : ℕ;  hp : p < MM
    --> ⊢ ∑ j ∈ range MM, (fun p => ip (orb 7 p) u) p * … p j * (fun p => ip (orb 7 p) u) j ≤ (∫ (x : Space), orb 7 p x * ((u x + w x) / 2)) ^ 2
    · by_cases h : oir 7 p % 2 = 0
      --> h : oir 7 p % 2 = 0
      · have := int_Rf 1 fun y => orb 7 p y * u y
        --> this : ∫ (x : Space), orb 7 p (Rf 1 x) * u (Rf 1 x) = ∫ (x : Space), orb 7 p x * u x
        simp only [F.o7.orb_Rf hp (s := 1) (by simp), show chi (oir 7 p) 1 = 1 by simp [chi, prod_range_succ, sgn, h], e, one_mul] at this
        --> this : ∫ (x : Space), orb 7 p x * w x = ∫ (x : Space), orb 7 p x * u x
        simp only [mul_div_assoc', mul_add]; isplit; /-> ⊢ ∑ x ∈ range MM, (ip (orb 7 p) u * if p = x ∧ oir 7 p % 2 = 0 then 1 else 0) * ip (orb 7 x) u ≤ (((∫ (a : Space), orb 7 p a * u a) + ∫ (a : Space), orb 7 p a * w a) / 2) ^ 2 -/ simp [this, h, hp, ip, sq]
      --> h : ¬oir 7 p % 2 = 0
      · simp [h, sq_nonneg]
    --> ⊢ ∫ (x : Space), ((u x + w x) / 2) ^ 2 = ∫ (y : Space), (u y ^ 2 + u y * u (Rf 1 y)) / 2
    · have := int_Rf 1 fun y => u y^2; simp only [e] at this
      --> this : ∫ (x : Space), w x ^ 2 = ∫ (x : Space), u x ^ 2
      simp only [e, div_pow, add_sq, mul_assoc]; isplit; /-> ⊢ (((∫ (a : Space), u a ^ 2) + 2 * ∫ (a : Space), u a * w a) + ∫ (a : Space), w a ^ 2) / 2 ^ 2 = ((∫ (a : Space), u a ^ 2) + ∫ (a : Space), u a * w a) / 2 -/ linarith
  --> ⊢ ∑ i, ∫ (x : Config 6), (ψ x ^ 2 + ψ x * ψ (RS {i} x)) / 2 ≤ 5 * Nr ψ
  · have := refl_sum hψ univ
    --> this : ∑ i, ((∫ (x : Config 6), ψ x * ψ (RS {i} x)) - Nr ψ) ≤ (∫ (x : Config 6), ψ x * ψ (RS univ x)) - Nr ψ
    simp only [ho, mul_neg, integral_neg, ← sq, integral_div, integral_add J (I _), Fin.sum_univ_six, Nr] at this ⊢; linarith
lemma holes (ha : Test a) (pa : Pauli 3 a) (hb : Test b) (pb : Pauli 3 b) (o : ∫ x, b x * a x = 0) :
    DM MM (fun p q => zg 0 5 q p) (orb 7) b b + DM MM (fun p q => zg 0 5 (MM+q) (MM+p)) (orb 7) a a + 2 * DM MM (fun p q => zg 0 5 q (MM+p)) (orb 7) b a ≤
    2 * (∑ p ∈ range MM, zg 0 5 p p) * Nr b + 2 * (∑ p ∈ range MM, zg 0 5 (MM+p) (MM+p)) * Nr a := by
  let V (ψ : Cf) (s p) := create s (orb 7 p) (embed 3 ψ)
  have k {b a : Cf} (hb : Test b) (pb : Pauli 3 b) (ha : Test a) (A : Mx) : vb MM MM A (V b 0) (V a 0) + vb MM MM A (V b 1) (V a 1) = 2 * (∑ p ∈ range MM, A p p) * (∫ x, b x * a x) - DM MM (fun p q => A q p) (orb 7) b a := by
    rw [DM, S2c, eq_sub_iff_add_eq]; simp only [vb, S2, ← sum_add_distrib, mul_sum, sum_mul]; refine sc fun p hp => ?_
    --> p : ℕ;  hp : p < MM
    --> ⊢ ∑ x ∈ range MM, (A p x * inner ℝ (V b 0 p) (V a 0 x) + A p x * inner ℝ (V b 1 p) (V a 1 x) + A p x * D1 (embed 3 b) (embed 3 a) (orb 7 x) (orb 7 p)) = 2 * A p p * ∫ (x : Config 6), b x * a x
    rw [sc (g := fun q => if p = q then 2 * A p q * ∫ x, b x * a x else 0)]; /-> ⊢ (∑ i ∈ range MM, if p = i then 2 * A p i * ∫ (x : Config 6), b x * a x else 0) = … -/ simp [hp]
    --> ⊢ ∀ i < MM, A p i * inner ℝ (V b 0 p) (V a 0 i) + A p i * inner ℝ (V b 1 p) (V a 1 i) + A p i * D1 (embed 3 b) (embed 3 a) (orb 7 i) (orb 7 p) = if p = i then 2 * A p i * ∫ (x : Config 6), b x * a x else 0
    intro q hq; simp only [V, cc_inner _ (r7 _) (r7 _), F.o7.on p hp q hq, inner_embed pb hb.rapid ha.rapid, D1, sum_range_succ, sum_range_zero]; /-> q : ℕ;  hq : q < MM  ⊢ (long) -/ split_ifs <;> ring
  have P (s) : 0 ≤ vb _ _ _ _ _ := zg_nn (MM+MM) 0 5 (cat MM (V b s) (V a s))
  --> P : ∀ (s : ℕ), 0 ≤ vb (MM + MM) (MM + MM) (zg 0 5) (cat MM (V b s) (V a s)) (cat MM (V b s) (V a s))
  have e (u w) : vb MM MM (fun i j => zg 0 5 (MM+i) j) w u = vb MM MM (fun i j => zg 0 5 i (MM+j)) u w := by
    rw [vb, S2c]; /-> ⊢ (S2 MM MM fun p q => zg 0 5 (MM + q) p * inner ℝ (w q) (u p)) = vb MM MM (fun i j => zg 0 5 i (MM + j)) u w -/ exact sc fun _ _ => sc fun _ _ => by beta_reduce; /-> x✝³ : ℕ;  x✝² : x✝³ < MM;  x✝¹ : ℕ;  x✝ : x✝¹ < MM  ⊢ zg 0 5 (MM + x✝¹) x✝³ * inner ℝ (w x✝¹) (u x✝³) = zg 0 5 x✝³ (MM + x✝¹) * inner ℝ (u x✝³) (w x✝¹) -/ rw [zg_symm, real_inner_comm]
  simp only [vcat, e] at P
  --> P : ∀ (s : ℕ), 0 ≤ vb MM MM (zg 0 5) (V b s) (V b s) + vb MM MM (fun i j => zg 0 5 i (MM + j)) (V b s) (V a s) + (vb MM MM (fun i j => zg 0 5 i (MM + j)) (V b s) (V a s) + vb MM MM (fun i j => zg 0 5 (MM + i) (MM + j)) (V a s) (V a s))
  have := k hb pb ha fun i j => zg 0 5 i (MM+j); rw [o] at this
  --> this : vb MM MM (fun i j => zg 0 5 i (MM + j)) (V b 0) (V a 0) + vb MM MM (fun i j => zg 0 5 i (MM + j)) (V b 1) (V a 1) = (2 * ∑ p ∈ range MM, zg 0 5 p (MM + p)) * 0 - DM MM (fun p q => zg 0 5 q (MM + p)) (orb 7) b a
  simp only [Nr, sq]; /-> ⊢ … ≤ ((2 * ∑ p ∈ range MM, zg 0 5 p p) * ∫ (x : Config 6), b x * b x) + … * ∫ (x : Config 6), a x * a x -/ linarith [P 0, P 1, k hb pb hb (zg 0 5), k ha pa ha fun i j => zg 0 5 (MM+i) (MM+j)]
lemma cert (hj : j < 3) (tχ : Tempered χ) (dχ : Differentiable ℝ χ) (lχ : ∀ x, χ x^2 ≤ 1) (ha : Test a) (pa : Pauli 3 a) (hb : Test b) (pb : Pauli 3 b)
    (h0 : j = 0 → (χ = fun _ => 1) ∧ (∀ x, b (RS univ x) = -b x) ∧ ∫ x, b x * a x = 0) (sP : Slow P) (sQ : Slow Q) (t : ℝ)
    (H : ∀ i x y, loc (jp j 0) (Pb (pe (2*j))) (Pa j) (fun y => χ y * sl b i x y) (fun y => χ y * sl a i x y) y ≤ loc t P Q (sl b i x) (sl a i x) y) :
    level (2*j) * Nr b + level (2*j+1) * Nr a + Vm (rad ons) b + Vm (rad ons) a ≤ En b + En a + t * Wm b a + Vm P b + Vm Q a := by
  have C : Cut χ := ⟨tχ.slow, lχ⟩
  obtain ⟨B, B1, B2⟩ := exinv (by norm_num [tiny]) F.q.1.2 gG_symm
  --> B : Mx;  B1 : ∀ (z : ℕ → ℝ), ∃ y, bil NG NG B z z = -2 * dt NG y z - bil NG NG gG y y
  --> B2 : ∀ (z y : ℕ → ℝ), 0 ≤ bil NG NG B z z + dt NG z y + bil NG NG gG y y / 4
  have m1 := L1.mat hb.rapid pb hb.rapid (C.r r7) MM (hfin (2*j)); have m2 := L1.mat ha.rapid pa ha.rapid (C.r r7) MM (hfin (2*j+1))
  --> m1 : L1 (fun i x => bil MM MM (hfin (2 * j)) (fun p => ip (cu χ (orb 7) p) (sl b i x)) fun p => ip (cu χ (orb 7) p) (sl b i x)) (DM MM (hfin (2 * j)) (cu χ (orb 7)) b b)
  --> m2 : L1 (fun i x => bil MM MM (hfin (2 * j + 1)) (fun p => ip (cu χ (orb 7) p) (sl a i x)) fun p => ip (cu χ (orb 7) p) (sl a i x)) (DM MM (hfin (2 * j + 1)) (cu χ (orb 7)) a a)
  have m3 := L1.mat hb.rapid pb ha.rapid (C.r r7) MM fun p q => hole j q (MM+p)
  --> m3 : L1 (fun i x => bil MM MM (fun p q => hole j q (MM + p)) (fun p => ip (cu χ (orb 7) p) (sl b i x)) fun p => ip (cu χ (orb 7) p) (sl a i x)) (DM MM (fun p q => hole j q (MM + p)) (cu χ (orb 7)) b a)
  have m4 := L1.mat hb.rapid pb hb.rapid (C.r ut_r) NG B; have m5 := L1.mat ha.rapid pa ha.rapid (C.r ut_r) NG B
  --> m4 : L1 (fun i x => bil NG NG B (fun p => ip (cu χ ut p) (sl b i x)) fun p => ip (cu χ ut p) (sl b i x)) (DM NG B (cu χ ut) b b)
  --> m5 : L1 (fun i x => bil NG NG B (fun p => ip (cu χ ut p) (sl a i x)) fun p => ip (cu χ ut p) (sl a i x)) (DM NG B (cu χ ut) a a)
  have L := ((((m1.add m2).add (m3.mul (-2))).add m4).add m5).le (L1.int (F := fun i x => gradSqOf i b x/2 + gradSqOf i a x/2 + t * (dAi i b x * a x - dAi i a x * b x) + (Ut (x i) + P (x i)) * b x^2 + (Ut (x i) + Q (x i)) * a x^2) fun i => by fp) fun i x => by
    --> i : Fin 6;  x : Config 6  ⊢ (long)
    have hv := sl_t hb i x; have hu := sl_t ha i x
    --> hv : Test (sl b i x);  hu : Test (sl a i x)  ⊢ (long)
    have tv : Trial fun y => χ y * sl b i x y := hv.trial.tempered_mul tχ; have tu : Trial fun y => χ y * sl a i x y := hu.trial.tempered_mul tχ
    have li (t) {P Q v u : Fn} (_ : Slow P) (_ : Slow Q) (_ : Trial v) (_ : Trial u) : Integrable (loc t P Q v u) := by unfold loc; /-> ⊢ Integrable (fun x => gradSq v x / 2 + gradSq u x / 2 + t * (dA v x * u x - dA u x * v x) + (Ut x + P x) * v x ^ 2 + (Ut x + Q x) * u x ^ 2) volume -/ fp
    refine le_trans ?_ ((integral_mono (li _ (Pb_s _) (F.Pa_s hj) tv tu) (li _ sP sQ hv.trial hu.trial) (H i x)).trans_eq ?_)
    swap
    --> ⊢ ∫ (x_1 : Space), loc t P Q (sl b i x) (sl a i x) x_1 = ∫ (y : Space), gradSqOf i b (update x i y) / 2 + gradSqOf i a (update x i y) / 2 + t * (dAi i b (update x i y) * a (update x i y) - dAi i a (update x i y) * b (update x i y)) + (Ut (update x i y i) + P (update x i y i)) * b (update x i y) ^ 2 + (Ut (update x i y i) + Q (update x i y i)) * a (update x i y) ^ 2
    · icong; simp only [loc, gradSq, dA, pd_sl ha, pd_sl hb, gradSqOf, dAi, update_self]; /-> hv : Test (sl b i x✝);  hu : Test (sl a i x✝);  tv : Trial fun y => χ y * sl b i x✝ y;  tu : Trial fun y => χ y * sl a i x✝ y;  x : Space  ⊢ (long) -/ rfl
    have e (f : ℕ → Fn) (p) (u : Fn) : ip (cu χ f p) u = ip (f p) fun y => χ y * u y := by unfold ip cu; icong; /-> hv : Test (sl b i x✝);  hu : Test (sl a i x✝);  tv : Trial fun y => χ y * sl b i x✝ y;  tu : Trial fun y => χ y * sl a i x✝ y;  x : Space  ⊢ χ x * f p x * u x = f p x * (χ x * u x) -/ ring
    simp only [e]
    have dv : Differentiable ℝ fun y => χ y * sl b i x y := dχ.mul hv.differentiable
    have du : Differentiable ℝ fun y => χ y * sl a i x y := dχ.mul hu.differentiable
    generalize (fun y => χ y * sl b i x y) = v at dv tv ⊢; generalize (fun y => χ y * sl a i x y) = u at du tu ⊢
    --> v : Space → ℝ;  dv : Differentiable ℝ v;  tv : Trial v;  u : Space → ℝ;  du : Differentiable ℝ u
    --> tu : Trial u  ⊢ (long)
    have O := F.one hj tv dv tu du
    obtain ⟨y, hy⟩ := B1 (zv v); obtain ⟨z, hz⟩ := B1 (zv u)
    --> y : ℕ → ℝ;  hy : bil NG NG B (zv v) (zv v) = -2 * dt NG y (zv v) - bil NG NG gG y y;  z : ℕ → ℝ
    --> hz : bil NG NG B (zv u) (zv u) = -2 * dt NG z (zv u) - bil NG NG gG z z  ⊢ (long)
    have O := O y z; rw [← hy, ← hz] at O
    --> O : bil MM MM (hfin (2 * j)) (qv v) (qv v) + bil MM MM (hfin (2 * j + 1)) (qv u) (qv u) - 2 * bil MM MM (fun p q => hole j q (MM + p)) (qv v) (qv u) + bil NG NG B (zv v) (zv v) + bil NG NG B (zv u) (zv u) ≤ (((TT v v + TT u u + ∫ (x : Space), Us (pe (2 * j)) x * v x ^ 2) + ∫ (x : Space), Us (j + 1) x * u x ^ 2) + jp j 0 * ∫ (x : Space), dA v x * u x - dA u x * v x) + jp j 0 ^ 2 * ∫ (x : Space), ZZ j x * u x ^ 2
    --> ⊢ (long)
    refine le_trans (le_of_eq (by unfold qv zv; ring)) (O.trans_eq ?_)
    --> ⊢ (((TT v v + TT u u + ∫ (x : Space), Us (pe (2 * j)) x * v x ^ 2) + ∫ (x : Space), Us (j + 1) x * u x ^ 2) + jp j 0 * ∫ (x : Space), dA v x * u x - dA u x * v x) + jp j 0 ^ 2 * ∫ (x : Space), ZZ j x * u x ^ 2 = ∫ (x : Space), loc (jp j 0) (Pb (pe (2 * j))) (Pa j) v u x
    have := F.ZZ_s hj; have U (p x) : Us p x = Ut x + Pb p x := by simp only [Us, Pb]; /-> this : Slow (ZZ j)  ⊢ Ut x - spar p 0 - ksh p (‖x‖ ^ 2) = Ut x + (-spar p 0 - ksh p (‖x‖ ^ 2)) -/ ring
    --> this : Slow (ZZ j)
    simp only [loc, TT_self, U, Pa, add_mul, mul_assoc]; isplit; ring
  --> L : DM MM (hfin (2 * j)) (cu χ (orb 7)) b b + DM MM (hfin (2 * j + 1)) (cu χ (orb 7)) a a + -2 * DM MM (fun p q => hole j q (MM + p)) (cu χ (orb 7)) b a + DM NG B (cu χ ut) b b + DM NG B (cu χ ut) a a ≤ ∑ i, ∫ (x : Config 6), gradSqOf i b x / 2 + gradSqOf i a x / 2 + t * (dAi i b x * a x - dAi i a x * b x) + (Ut (x i) + P (x i)) * b x ^ 2 + (Ut (x i) + Q (x i)) * a x ^ 2
  have A1 := F.many C B2 hb pb (c := pe (2*j)) (by unfold pe; split_ifs <;> omega)
  --> A1 : (econ - sdpc (pe (2 * j))) * Nr b + Vm (rad ons) b + Vm Ut b + (∑ i, ∫ (x : Config 6), gradSqOf i b x) / 2 ≤ En b + DM MM (sdph (pe (2 * j))) (cu χ (orb 7)) b b + DM NG B (cu χ ut) b b
  have A2 := F.many C B2 ha pa (c := pe (2*j+1)) (by unfold pe; /-> ⊢ (if 2 * j + 1 < 2 then 2 * j + 1 else (2 * j + 1) / 2 + 1) < 4 -/ split_ifs <;> omega)
  --> A2 : (econ - sdpc (pe (2 * j + 1))) * Nr a + Vm (rad ons) a + Vm Ut a + (∑ i, ∫ (x : Config 6), gradSqOf i a x) / 2 ≤ En a + DM MM (sdph (pe (2 * j + 1))) (cu χ (orb 7)) a a + DM NG B (cu χ ut) a a
  have D (e f ψ) : DM MM (hfin e) f ψ ψ = DM MM (sdph (pe e)) f ψ ψ - oddw (pe e) * DM MM (fun p q => if p = q ∧ oir 7 p % 2 = 0 then 1 else 0) f ψ ψ - DM MM (fun p q => hole (e/2) (e%2*MM+q) (e%2*MM+p)) f ψ ψ := by
    simp only [DM, S2, hfin, mul_sum, ← sum_sub_distrib]; refine sc fun _ _ => sc fun _ _ => ?_; /-> x✝² : x✝³ < MM;  x✝ : x✝¹ < MM  ⊢ (long) -/ split_ifs <;> ring
  rw [D, D] at L; simp only [add_mul (Ut _)] at L; revert L; unfold Wm; isplit; intro L
  --> ⊢ … ≤ En b + En a + t * ∑ x, ((∫ (a_1 : Config 6), dAi x b a_1 * a a_1) - ∫ (a_1 : Config 6), dAi x a a_1 * b a_1) + Vm P b + Vm Q a
  simp only [level, Vm, sum_add_distrib, ← sum_div, ← mul_sum, show 2*j/2 = j by omega, show (2*j+1)/2 = j by omega, show 2*j%2 = 0 by omega, show (2*j+1)%2 = 1 by omega, zero_mul, zero_add, one_mul, show oddw (pe (2*j+1)) = 0 from if_neg (pe_ne (by omega))] at L A1 A2 ⊢
  --> A1 : (((econ - sdpc (pe (2 * j))) * Nr b + ∑ i, ∫ (x : Config 6), rad ons (x i) * b x ^ 2) + ∑ i, ∫ (x : Config 6), Ut (x i) * b x ^ 2) + … ≤ …
  --> A2 : ((… + ∑ i, ∫ (x : Config 6), rad ons (x i) * a x ^ 2) + ∑ i, ∫ (x : Config 6), Ut (x i) * a x ^ 2) + … ≤ …
  --> ⊢ ((econ - sdpc (pe (2 * j)) - 5 * oddw (pe (2 * j)) - 2 * ∑ x ∈ range MM, hole j x x) * Nr b + (econ - sdpc (pe (2 * j + 1)) - 5 * 0 - 2 * ∑ x ∈ range MM, hole j (MM + x) (MM + x)) * Nr a + ∑ i, ∫ (x : Config 6), rad ons (x i) * b x ^ 2) + ∑ i, ∫ (x : Config 6), rad ons (x i) * a x ^ 2 ≤ (… + ∑ i, ∫ (x : Config 6), P (x i) * b x ^ 2) + ∑ i, ∫ (x : Config 6), Q (x i) * a x ^ 2
  by_cases h : j = 0
  --> h : j = 0
  · obtain ⟨rfl, o1, o2⟩ := h0 h
    --> tχ : Tempered fun x => 1;  dχ : Differentiable ℝ fun x => 1
    --> lχ : ∀ (x : Space), (fun x => 1) x ^ 2 ≤ 1;  h0 : j = 0 → ((fun x => 1) = fun x => 1) ∧ …
    --> H : ∀ (i : Fin 6) (x : Config 6) (y : Space), loc (jp j 0) (Pb (pe (2 * j))) (Pa j) (fun y => (fun x => 1) y * sl b i x y) (fun y => (fun x => 1) y * sl a i x y) y ≤ loc t P Q (sl b i x) (sl a i x) y
    --> C : Cut fun x => 1
    --> m1 : L1 (fun i x => bil MM MM (hfin (2 * j)) (fun p => ip (cu (fun x => 1) (orb 7) p) (sl b i x)) fun p => ip (cu (fun x => 1) (orb 7) p) (sl b i x)) (DM MM (hfin (2 * j)) (cu (fun x => 1) (orb 7)) b b)
    --> m2 : L1 (fun i x => bil MM MM (hfin (2 * j + 1)) (fun p => ip (cu (fun x => 1) (orb 7) p) (sl a i x)) fun p => ip (cu (fun x => 1) (orb 7) p) (sl a i x)) (DM MM (hfin (2 * j + 1)) (cu (fun x => 1) (orb 7)) a a)
    --> m3 : L1 (fun i x => bil MM MM (fun p q => hole j q (MM + p)) (fun p => ip (cu (fun x => 1) (orb 7) p) (sl b i x)) fun p => ip (cu (fun x => 1) (orb 7) p) (sl a i x)) (DM MM (fun p q => hole j q (MM + p)) (cu (fun x => 1) (orb 7)) b a)
    --> m4 : L1 (fun i x => bil NG NG B (fun p => ip (cu (fun x => 1) ut p) (sl b i x)) fun p => ip (cu (fun x => 1) ut p) (sl b i x)) (DM NG B (cu (fun x => 1) ut) b b)
    --> m5 : L1 (fun i x => bil NG NG B (fun p => ip (cu (fun x => 1) ut p) (sl a i x)) fun p => ip (cu (fun x => 1) ut p) (sl a i x)) (DM NG B (cu (fun x => 1) ut) a a)
    --> A1 : … ≤ En b + DM MM (sdph (pe (2 * j))) (cu (fun x => 1) (orb 7)) b b + DM NG B (cu (fun x => 1) ut) b b
    --> A2 : … ≤ En a + DM MM (sdph (pe (2 * j + 1))) (cu (fun x => 1) (orb 7)) a a + DM NG B (cu (fun x => 1) ut) a a
    --> o1 : ∀ (x : Config 6), b (RS univ x) = -b x;  o2 : ∫ (x : Config 6), b x * a x = 0
    have e : cu (fun _ => 1) (orb 7) = orb 7 := by funext p x; /-> p : ℕ;  x : Space  ⊢ cu (fun x => 1) (orb 7) p x = orb 7 p x -/ exact one_mul _
    --> e : cu (fun x => 1) (orb 7) = orb 7
    simp only [e, hole, if_pos h] at L A1 A2 ⊢
    --> A1 : … ≤ En b + DM MM (sdph (pe (2 * j))) (orb 7) b b + DM NG B (cu (fun x => 1) ut) b b
    --> A2 : … ≤ En a + DM MM (sdph (pe (2 * j + 1))) (orb 7) a a + DM NG B (cu (fun x => 1) ut) a a
    --> ⊢ ((… - 2 * ∑ x ∈ range MM, zg 0 5 x x) * Nr b + (… - 2 * ∑ x ∈ range MM, zg 0 5 (MM + x) (MM + x)) * Nr a + …) + … ≤ …
    linarith [F.holes ha pa hb pb o2, mul_le_mul_of_nonneg_left (F.odd hb pb o1) (show 0 ≤ oddw (pe (2*j)) by unfold oddw; /-> ⊢ 0 ≤ if pe (2 * j) = 0 then fsc (pe (2 * j)) 1 ^ 2 else 0 -/ split_ifs <;> positivity)]
  --> h : ¬j = 0
  · have z (f a b) : DM MM (fun _ _ => 0) f a b = 0 := by simp [DM, S2]
    --> z : ∀ (f : ℕ → Space → ℝ) (a b : Config 6 → ℝ), DM MM (fun x x_1 => 0) f a b = 0
    simp only [hole, if_neg h, z, sum_const_zero, show oddw (pe (2*j)) = 0 from if_neg (pe_ne (by omega))] at L ⊢; /-> ⊢ ((econ - sdpc (pe (2 * j)) - 5 * 0 - 2 * 0) * Nr b + (… - 2 * 0) * Nr a + …) + … ≤ … -/ linarith
end F4
end BH
end
end

-- Module Loc
def Loc.Facts : Prop :=
  (((0 : ℕ) < (Numerics.«nmesh» (5 : ℕ))) ∧ (((Numerics.«mesh» (5 : ℕ) (0 : ℕ)) = (Numerics.«par» (10 : ℕ))) ∧ (((Numerics.«mesh» (5 : ℕ) (Numerics.«nmesh» (5 : ℕ))) = (0 : ℝ)) ∧ (((3 : ℝ) < (Numerics.«par» (10 : ℕ))) ∧ (∀ «i» : ℕ, «i» < (Numerics.«nmesh» (5 : ℕ)) → … (the rest restates the numerics in Lean)
section
noncomputable section
set_option maxHeartbeats 400000
namespace BH
open QM Finset Real Numerics
variable {ψ a b : Cf} {P Q R : Fn} {m : ℕ} {B : ℝ}
def St (ψ : Cf) := Test ψ ∧ Pauli 3 ψ
lemma St.mul (h : St ψ) (c : ℝ) : St fun x => c * ψ x := ⟨h.1.const_mul c, pauli_mul (F := fun _ => c) h.2 (by simp)⟩
lemma St.add (h : St a) (k : St b) : St fun x => a x + b x := ⟨h.1.add k.1, fun i j p q x => by simp only [h.2 i j p q x, k.2 i j p q x]; /-> ⊢ -a x + -b x = -(a x + b x) -/ ring⟩
lemma St0 : St fun _ => 0 := ⟨by fp, fun _ _ _ _ _ => by simp⟩
lemma En_eq (ψ) : En ψ = ∫ x, ((∑ i, ∑ k, pd (unitOf i k) ψ x^2/2) + mol.potential x * ψ x^2) := by
  simp only [En, Particles.energy, kinetic, show ∀ i, mol.mass i = 1 from fun _ => rfl, mul_one]; /-> ⊢ ∫ (x : Fin 6 → Space), ∑ x_1, ∑ x_2, (fderiv ℝ ψ x) (Pi.single x_1 (EuclideanSpace.single x_2 1)) ^ 2 / 2 + mol.potential x * ψ x ^ 2 = … -/ rfl
lemma En_mul (h : Test ψ) (c : ℝ) : En (fun x => c * ψ x) = c^2 * En ψ := by
  rw [En_eq, En_eq, ← integral_const_mul]; icong; simp (disch := fun_prop) only [pd_const_mul, mul_add, mul_sum]; /-> x : Config 6  ⊢ ∑ x_1, ∑ x_2, (c * pd (unitOf x_1 x_2) ψ x) ^ 2 / 2 + mol.potential x * (c * ψ x) ^ 2 = ∑ x_1, ∑ i, c ^ 2 * (pd (unitOf x_1 i) ψ x ^ 2 / 2) + c ^ 2 * (mol.potential x * ψ x ^ 2) -/ congr 1 <;> sring
lemma Nr_mul (c : ℝ) : Nr (fun x => c * ψ x) = c^2 * Nr ψ := by simp only [Nr, mul_pow, integral_const_mul]
lemma Vm_mul (c : ℝ) : Vm P (fun x => c * ψ x) = c^2 * Vm P ψ := by simp only [Vm, mul_pow, mul_left_comm _ (c^2), integral_const_mul, mul_sum]
lemma Wm_mul (h : Test a) (c : ℝ) : Wm b (fun x => c * a x) = c * Wm b a := by
  simp only [Wm, mul_sum, ← integral_const_mul]; refine sum_congr rfl fun i _ => ?_; icong; simp (disch := fun_prop) only [dAi, pd_const_mul]; /-> i : Fin 6;  x✝ : i ∈ univ;  x : Config 6  ⊢ ((x i).ofLp 0 * pd (unitOf i 1) b x - (x i).ofLp 1 * pd (unitOf i 0) b x) / 2 * (c * a x) - ((x i).ofLp 0 * (c * pd (unitOf i 1) a x) - (x i).ofLp 1 * (c * pd (unitOf i 0) a x)) / 2 * b x = c * (((x i).ofLp 0 * pd (unitOf i 1) b x - (x i).ofLp 1 * pd (unitOf i 0) b x) / 2 * a x - ((x i).ofLp 0 * pd (unitOf i 1) a x - (x i).ofLp 1 * pd (unitOf i 0) a x) / 2 * b x) -/ ring
lemma Wm_comm (a b) : Wm a b = -Wm b a := by simp only [Wm, ← sum_neg_distrib, ← integral_neg, neg_sub]
lemma Nr_z : Nr (fun _ => 0) = 0 := by simp [Nr]
lemma Vm_z : Vm P (fun _ => 0) = 0 := by simp [Vm]
lemma En_z : En (fun _ => 0) = 0 := by simp [En_eq, pd_const]
lemma Wm_z : Wm (fun _ => 0) a = 0 := by simp [Wm, dAi, pd_const]
lemma Vm3 (h : Test ψ) (P Q R : Fn) (c p q r : ℝ) (H : ∀ x, 0 ≤ c + p * P x + q * Q x + r * R x) (hP : Continuous P) (hQ : Continuous Q) (hR : Continuous R) : 0 ≤ 6*c*Nr ψ + p * Vm P ψ + q * Vm Q ψ + r * Vm R ψ := by
  have k (i) : 0 ≤ ∫ x, (c * ψ x^2 + p*(P (x i)*ψ x^2) + q*(Q (x i)*ψ x^2) + r*(R (x i)*ψ x^2)) := integral_nonneg fun x => (mul_nonneg (H (x i)) (sq_nonneg (ψ x))).trans_eq (by ring)
  have i0 := (h.memLp).integrable_sq.const_mul c; have i1 (i) := (Vint h hP i).const_mul p; have i2 (i) := (Vint h hQ i).const_mul q; have i3 (i) := (Vint h hR i).const_mul r
  --> i0 : Integrable (fun x => c * ψ x ^ 2) volume
  --> i1 : ∀ (i : Fin 6), Integrable (fun x => p * (P (x i) * ψ x ^ 2)) volume
  --> i2 : ∀ (i : Fin 6), Integrable (fun x => q * (Q (x i) * ψ x ^ 2)) volume
  --> i3 : ∀ (i : Fin 6), Integrable (fun x => r * (R (x i) * ψ x ^ 2)) volume
  simp only [fun i => integral_add ((i0.fun_add (i1 i)).fun_add (i2 i)) (i3 i), fun i => integral_add (i0.fun_add (i1 i)) (i2 i), integral_add i0 (i1 _), integral_const_mul] at k
  --> k : ∀ (i : Fin 6), 0 ≤ (((c * ∫ (a : Config 6), ψ a ^ 2) + p * ∫ (a : Config 6), P (a i) * ψ a ^ 2) + q * ∫ (a : Config 6), Q (a i) * ψ a ^ 2) + r * ∫ (a : Config 6), R (a i) * ψ a ^ 2
  simp only [Vm, Nr, Fin.sum_univ_six]; linarith [k 0, k 1, k 2, k 3, k 4, k 5]
lemma Vm_nn (h : ∀ x, 0 ≤ P x) : 0 ≤ Vm P ψ := sum_nonneg fun _ _ => integral_nonneg fun _ => mul_nonneg (h _) (sq_nonneg _)
def Dm (B : ℝ) : Fn := fun x => B^2 * (x 0^2 + x 1^2)/8
def AA (B : ℝ) (r : Space) : Space := !₂[-B * r 1 / 2, B * r 0 / 2, 0]
def den (B : ℝ) (a b : Cf) : Cf := fun x => ∑ i, ∑ k, ((pd (unitOf i k) a x - AA B (x i) k * b x)^2 + (pd (unitOf i k) b x + AA B (x i) k * a x)^2)/2 + mol.potential x * (a x^2 + b x^2)
def Mg (B : ℝ) (a b : Cf) := ∫ x, den B a b x
lemma den_eq : den B a b = fun x => ((∑ i, ∑ k, pd (unitOf i k) a x^2/2) + mol.potential x * a x^2) + ((∑ i, ∑ k, pd (unitOf i k) b x^2/2) + mol.potential x * b x^2) + B * ∑ i, (dAi i b x * a x - dAi i a x * b x) + ∑ i, Dm B (x i) * a x^2 + ∑ i, Dm B (x i) * b x^2 := by
  funext x; simp [den, Fin.sum_univ_six, Fin.sum_univ_three, AA, dAi, Dm]; /-> x : Config 6  ⊢ (long) -/ ring
@[fun_prop] lemma Dm_s : Slow (Dm B) := by unfold Dm; /-> ⊢ Slow fun x => B ^ 2 * (x.ofLp 0 ^ 2 + x.ofLp 1 ^ 2) / 8 -/ fp
@[fun_prop] lemma Dm_c : Continuous (Dm B) := by unfold Dm; /-> ⊢ Continuous fun x => B ^ 2 * (x.ofLp 0 ^ 2 + x.ofLp 1 ^ 2) / 8 -/ fp
lemma den_i (ha : Test a) (hb : Test b) : Integrable (den B a b) := by have := mol_w; rw [den_eq]; generalize mol.potential = V at *; /-> V : (Fin 6 → Space) → ℝ;  this : Weight V  ⊢ Integrable (fun x => ∑ i, ∑ k, pd (unitOf i k) a x ^ 2 / 2 + V x * a x ^ 2 + (∑ i, ∑ k, pd (unitOf i k) b x ^ 2 / 2 + V x * b x ^ 2) + B * ∑ i, (dAi i b x * a x - dAi i a x * b x) + ∑ i, Dm B (x i) * a x ^ 2 + ∑ i, Dm B (x i) * b x ^ 2) volume -/ fp
lemma Mg_eq (ha : Test a) (hb : Test b) : Mg B a b = En a + En b + B * Wm b a + Vm (Dm B) a + Vm (Dm B) b := by
  have := mol_w; rw [Mg, den_eq, En_eq, En_eq]; generalize mol.potential = V at *; simp only [Wm, Vm]; /-> V : (Fin 6 → Space) → ℝ;  this : Weight V  ⊢ (long) -/ isplit
lemma Vm_D0 : Vm (Dm 0) ψ = 0 := by simp [Vm, Dm]
@[fun_prop] lemma ksh_c (p) : Continuous (ksh p) := by unfold ksh; /-> ⊢ Continuous fun x => spar p 1 * (1 - EE x ^ 2) ^ 3 + spar p 2 * (1 - EE x) + spar p 3 * (1 - EE x) ^ 3 -/ fp
lemma nk : nksh = ksh := rfl
lemma nz : nzc = zc := rfl
lemma no : nons = ons := rfl
@[fun_prop] lemma kmin_c : Continuous kmin := by unfold kmin; rw [nk]; /-> ⊢ Continuous fun x => min (par 14 * ksh 2 x) (par 13) -/ fp
@[fun_prop] lemma agE_c : Continuous agE := kmin_c.add ons_c
def zz (m : ℕ) (x : ℝ) := max 0 (x * agS m x - agK m x)
@[fun_prop] lemma zz_c (m) : Continuous (zz m) := by unfold zz agS agK; rw [nk, nz, no]; /-> ⊢ Continuous fun x => max 0 ((x * if m = 0 then BB ^ 2 * zc 0 x else BB ^ 2 / 16) - if m = 0 then (BB / jp 0 0) ^ 2 * (ksh 1 x + ons x) else par 16 / 2 * (ksh 3 x + ons x)) -/ split_ifs <;> fp
@[fun_prop] lemma Pb_c (p) : Continuous (Pb p) := by unfold Pb; /-> ⊢ Continuous fun x => -spar p 0 - ksh p (‖x‖ ^ 2) -/ fp
@[fun_prop] lemma Pa_c (p) : Continuous (Pa p) := by unfold Pa ZZ; /-> ⊢ Continuous fun x => Pb (p + 1) x + jp p 0 ^ 2 * (‖x‖ ^ 2 * zc p (‖x‖ ^ 2)) -/ fp
lemma rc : Continuous (rad ons) := rad_c ons_c
def yy (x : ℝ) := max 0 (x - par 10^2) / par 11
def ch (x : ℝ) := (1 + yy x^2)⁻¹
lemma ch_d (x) : HasDerivAt ch (-2 * yy x * ch x^2 / par 11) x := by
  have k (z : ℝ) : HasDerivAt (fun z : ℝ => max 0 z^2) (2 * max 0 z) z := by
    refine hasDerivAt_of_hasDerivAt_of_ne' (x := 0) (g := fun z => 2 * max 0 z) (fun y hy => ?_) (by fp) (by fp) z
    --> y : ℝ;  hy : y ≠ 0  ⊢ HasDerivAt (fun z => max 0 z ^ 2) (2 * max 0 y) y
    rcases hy.lt_or_gt with h | h
    --> h : y < 0
    · refine ((hasDerivAt_const y (0:ℝ)).congr_deriv (by simp [h.le])).congr_of_eventuallyEq ?_
      --> ⊢ (fun z => max 0 z ^ 2) =ᶠ[nhds y] fun x => 0
      filter_upwards [eventually_lt_nhds h] with z h; /-> h : z < 0  ⊢ max 0 z ^ 2 = 0 -/ simp [h.le]
    --> h : 0 < y
    · refine ((hasDerivAt_pow 2 y).congr_deriv (by simp [h.le])).congr_of_eventuallyEq ?_
      --> ⊢ (fun z => max 0 z ^ 2) =ᶠ[nhds y] fun x => x ^ 2
      filter_upwards [eventually_gt_nhds h] with z h; /-> h : 0 < z  ⊢ max 0 z ^ 2 = z ^ 2 -/ simp [h.le]
  unfold ch yy; simp only [div_pow]
  --> ⊢ HasDerivAt (fun x => (1 + max 0 (x - par 10 ^ 2) ^ 2 / par 11 ^ 2)⁻¹) (-2 * (max 0 (x - par 10 ^ 2) / par 11) * (1 + max 0 (x - par 10 ^ 2) ^ 2 / par 11 ^ 2)⁻¹ ^ 2 / par 11) x
  refine (((((k _).comp_sub_const x (par 10^2)).div_const (par 11^2)).const_add 1).fun_inv (by positivity)).congr_deriv ?_
  --> ⊢ -(2 * max 0 (x - par 10 ^ 2) / par 11 ^ 2) / … ^ 2 = … / par 11
  generalize 1 + max 0 (x-par 10^2)^2/par 11^2 = w; /-> w : ℝ  ⊢ -(2 * max 0 (x - par 10 ^ 2) / par 11 ^ 2) / w ^ 2 = -2 * (max 0 (x - par 10 ^ 2) / par 11) * w⁻¹ ^ 2 / par 11 -/ ring
lemma ch_le (x) : ch x^2 * (1+2*yy x^2) ≤ 1 := by
  rw [ch, inv_pow, inv_mul_le_one₀ (by positivity)]; /-> ⊢ 1 + 2 * yy x ^ 2 ≤ (1 + yy x ^ 2) ^ 2 -/ linarith [sq_nonneg (yy x^2)]
structure F5 : Prop extends F4 where
  l : Loc.Facts
def cA (m : ℕ) := ap m 0 * dk + 6 * ap m 4
def gr (m : ℕ) (x : ℝ) := x * agD m x^2 / (2*(ap m 0 + agG m x))
lemma xcell {x : ℝ} (n : ℕ) (hn : 0 < n) (h : 0 ≤ x) (H : x ≤ n/50) : ∃ i < n, 0 ≤ xm i ∧ xm i ≤ x ∧ x ≤ xm (i+1) := by
  obtain ⟨i, hi, k⟩ := exists_mesh_cell xm hn (x := x) ⟨by simpa [xm], H⟩; /-> i : ℕ;  hi : i < n;  k : x ∈ Set.Icc (xm i) (xm (i + 1)) -/ exact ⟨i, hi, by unfold xm; positivity, k⟩
namespace F5
variable (F : F5)
include F
lemma Ufar {x : Space} (h : par 10 ≤ ‖x‖) : par 12 ≤ Ut x := by
  obtain ⟨n, m0, m1, r, c⟩ := F.l.1
  --> n : 0 < nmesh 5;  m0 : mesh 5 0 = par 10;  m1 : mesh 5 (nmesh 5) = 0;  r : 3 < par 10
  --> c : ∀ i < nmesh 5, par 12 + wzero / 2 ≤ cellU (mesh 5 i) (mesh 5 (i + 1)) 0 + ∑ k ∈ range 2, min 0 (cellU (mesh 5 i) (mesh 5 (i + 1)) (k + 1))
  have := ((minorant_power (r₀ := mesh 5 0) (-(4+2*par 10/(par 10-2.507))) 1 (by linarith)).add (.sum fun j _ => minorant_gaussian (par 1 * gc 11 j) (ga_nn 11 j))).le (g := mesh 5) (x := ‖x‖) c n (by linarith) (by linarith) (by linarith) (.inl m1)
  --> this : par 12 + wzero / 2 ≤ -(4 + 2 * par 10 / (par 10 - 2.507)) / ‖x‖ ^ 1 + ∑ j ∈ range (sz 11), par 1 * gc 11 j * rexp (-ga 11 j * ‖x‖ ^ 2)
  have k (n) : 1/‖x-nX n‖ ≤ par 10/(par 10-2.507)/‖x‖ := by
    have : ‖nX n‖ ≤ 2.507 := by rw [← sq_le_sq₀ (norm_nonneg _) (by norm_num), nsq]; simp [nX, nucD]; /-> ⊢ ((if n = 0 then 0 else if n = 1 then 2507 else -2507) / 1000) ^ 2 ≤ 2.507 ^ 2 -/ split_ifs <;> norm_num
    have := norm_sub_norm_le x (nX n)
    --> this : ‖x‖ - ‖nX n‖ ≤ ‖x - nX n‖
    rw [div_div, div_le_div_iff₀ (by linarith) (mul_pos (by linarith) (by linarith))]; /-> ⊢ 1 * ((par 10 - 2.507) * ‖x‖) ≤ par 10 * ‖x - nX n‖ -/ nlinarith
  simp only [pow_one, mul_assoc, ← mul_sum] at this
  --> this : par 12 + wzero / 2 ≤ … / ‖x‖ + par 1 * ∑ i ∈ range (sz 11), gc 11 i * rexp (-ga 11 i * ‖x‖ ^ 2)
  simp only [Ut, Vn, sum_range_succ, sum_range_zero, nucZ, nX0, sub_zero, rg, if_true, one_ne_zero, two_ne_zero, if_false]
  --> ⊢ par 12 ≤ -(0 + 4 / ‖x‖ + 1 / ‖x - nX 1‖ + 1 / ‖x - nX 2‖) + par 1 * ∑ t ∈ range (sz 11), gc 11 t * rexp (-ga 11 t * ‖x‖ ^ 2) - wzero / 2
  linear_combination this + k 1 + k 2
lemma kmin_mono {x y : ℝ} (h0 : 0 ≤ x) (h : x ≤ y) : 0 ≤ kmin x ∧ kmin x ≤ kmin y := by
  obtain ⟨_, a, b, -⟩ := F.l.2.1; have k := F.ksh_mono (p := 2) (by simp) h0 h
  --> left✝ : 0 < par 11;  a : 0 ≤ par 13;  b : 0 ≤ par 14
  --> k : 0 ≤ ksh 2 x ∧ ksh 2 x ≤ ksh 2 y ∧ ksh 2 x ≤ -spar 2 0 - par 4 - spar 2 3 * EE x
  exact ⟨le_min (mul_nonneg b k.1) a, min_le_min (mul_le_mul_of_nonneg_left k.2.1 b) le_rfl⟩
lemma cutoff (y : Space) (x : ℝ) (hx : x = ‖y‖^2) : ch x^2 * (Ut y + Pa 1 y + if par 10^2 < x then 4*x/par 11^2 else 0) ≤ Ut y + (-spar 2 0 + par 15 - kmin x) := by
  have x0 : 0 ≤ x := hx ▸ sq_nonneg _
  obtain ⟨p1, p2, p3, p4, p5, p6⟩ := F.l.2.1
  --> p1 : 0 < par 11;  p2 : 0 ≤ par 13;  p3 : 0 ≤ par 14;  p4 : 0 ≤ par 15;  p5 : 0 < room
  --> p6 : Numerics.slope * par 10 ^ 2 + (Numerics.slope * par 11) ^ 2 / (8 * room) + par 13 ≤ nksh 2 (par 10 ^ 2)
  simp only [Pa, Pb, ZZ, ← hx, Nat.reduceAdd]; split_ifs with h
  --> h : par 10 ^ 2 < x
  --> ⊢ ch x ^ 2 * (Ut y + (-spar 2 0 - ksh 2 x + jp 1 0 ^ 2 * (x * zc 1 x)) + 4 * x / par 11 ^ 2) ≤ …
  · have U := F.Ufar (x := y) (abs_le_of_sq_le_sq' (hx ▸ h.le) (norm_nonneg _)).2
    --> U : par 12 ≤ Ut y
    have k := (F.ksh_mono (p := 2) (by simp) (sq_nonneg _) h.le).2.1
    --> k : ksh 2 (par 10 ^ 2) ≤ ksh 2 x
    have z := mul_le_mul_of_nonneg_left (F.zc_mono (j := 1) (by simp) x0 le_rfl).2.2 (mul_nonneg (sq_nonneg (jp 1 0)) x0)
    --> z : jp 1 0 ^ 2 * x * zc 1 x ≤ jp 1 0 ^ 2 * x * zmax 1
    have e : x = par 10^2 + par 11 * yy x := by rw [yy, max_eq_right (by linarith)]; field_simp; /-> ⊢ x = par 10 ^ 2 + (x - par 10 ^ 2) -/ ring
    have s : Numerics.slope * par 11 * yy x ≤ (Numerics.slope*par 11)^2/(8*room) + 2*room*yy x^2 := by
      rw [← sub_le_iff_le_add, le_div_iff₀ (by positivity)]; /-> ⊢ (Numerics.slope * par 11 * yy x - 2 * room * yy x ^ 2) * (8 * room) ≤ (Numerics.slope * par 11) ^ 2 -/ linarith [sq_nonneg (Numerics.slope*par 11-4*room*yy x)]
    have r : room ≤ Ut y - spar 2 0 - par 13 := by unfold room; /-> ⊢ par 12 - spar 2 0 - par 13 ≤ Ut y - spar 2 0 - par 13 -/ linarith
    have sl : Numerics.slope = jp 1 0^2 * zmax 1 + 4/par 11^2 := rfl
    rw [nk] at p6
    --> p6 : Numerics.slope * par 10 ^ 2 + (Numerics.slope * par 11) ^ 2 / (8 * room) + par 13 ≤ ksh 2 (par 10 ^ 2)
    calc _ ≤ ch x^2 * ((1+2*yy x^2) * (Ut y - spar 2 0 - par 13)) := by
          gcongr _ * ?_; /-> ⊢ … + 4 * x / par 11 ^ 2 ≤ (1 + 2 * yy x ^ 2) * (Ut y - spar 2 0 - par 13) -/ linear_combination k + z + s + p6 + 2*mul_le_mul_of_nonneg_left r (sq_nonneg (yy x)) + Numerics.slope*e - x*sl
      _ ≤ _ := by linarith [mul_le_mul_of_nonneg_right (ch_le x) (p5.le.trans r), show kmin x ≤ par 13 from min_le_right _ _]
  --> h : ¬par 10 ^ 2 < x  ⊢ ch x ^ 2 * (Ut y + (-spar 2 0 - ksh 2 x + jp 1 0 ^ 2 * (x * zc 1 x)) + 0) ≤ …
  · rw [not_lt] at h; rw [show ch x = 1 by simp [ch, yy, h]]
    --> h : x ≤ par 10 ^ 2
    --> ⊢ 1 ^ 2 * (Ut y + (-spar 2 0 - ksh 2 x + jp 1 0 ^ 2 * (x * zc 1 x)) + 0) ≤ Ut y + (-spar 2 0 + par 15 - kmin x)
    obtain ⟨i, hi, i0, i1, i2⟩ := xcell 20000 (by simp) x0 (by norm_num; linarith [F.l.2.2.1.1])
    --> i : ℕ;  hi : i < 20000;  i0 : 0 ≤ xm i;  i1 : xm i ≤ x;  i2 : x ≤ xm (i + 1)
    have c := (F.l.2.2.1.2 i hi).resolve_right (by linarith); rw [nk, nz] at c
    --> c : jp 1 0 ^ 2 * (xm (i + 1) * zc 1 (xm (i + 1))) + kmin (xm (i + 1)) ≤ ksh 2 (xm i) + par 15
    have z := F.zc_mono (j := 1) (by simp) x0 i2
    --> z : 0 ≤ zc 1 x ∧ zc 1 x ≤ zc 1 (xm (i + 1)) ∧ zc 1 x ≤ zmax 1
    linarith [(F.kmin_mono x0 i2).2, (F.ksh_mono (p := 2) (by simp) i0 i1).2.1, mul_le_mul_of_nonneg_left (mul_le_mul i2 z.2.1 z.1 (x0.trans i2)) (sq_nonneg (jp 1 0))]
lemma kcert (ha : St a) (hb : St b) (h : B = BB ∨ b = fun _ => 0) : (par 9 - dk) * (Nr a + Nr b) + Vm (rad agE) a + Vm (rad agE) b ≤ Mg B a b := by
  let P : Fn := fun x => Dm B x + (-spar 2 0 + par 15 - kmin (‖x‖^2))
  have sP : Slow P := Dm_s.add ((Slow.const _).sub (((ksh_s 2).const_mul _).min (.const _)))
  have d : Differentiable ℝ fun x : Space => ch (‖x‖^2) := (show Differentiable ℝ ch from fun x => (ch_d x).differentiableAt).comp (by simpa using nsq_d 0)
  have c := F.cert (j := 1) (χ := fun x => ch (‖x‖^2)) (by simp) (Tempered.inv (a := 1) (by unfold yy; fp) one_pos fun x => by simp [sq_nonneg]) d (fun x => by nlinarith [ch_le (‖x‖^2), sq_nonneg (ch (‖x‖^2) * yy (‖x‖^2))]) ha.1 ha.2 hb.1 hb.2 (by simp) sP sP B fun i X y => by
    --> i : Fin 6;  X : Config 6;  y : Space
    --> ⊢ loc (jp 1 0) (Pb (pe (2 * 1))) (Pa 1) (fun y => ch (‖y‖ ^ 2) * sl b i X y) (fun y => ch (‖y‖ ^ 2) * sl a i X y) y ≤ loc B P P (sl b i X) (sl a i X) y
    have du := (sl_t ha.1 i X).differentiable; have dv := (sl_t hb.1 i X).differentiable
    --> du : Differentiable ℝ (sl a i X);  dv : Differentiable ℝ (sl b i X)
    have h' : B = jp 1 0 ∨ sl b i X = fun _ => 0 := h.imp id fun e => by rw [e]; /-> e : b = fun x => 0  ⊢ sl (fun x => 0) i X = fun x => 0 -/ rfl
    --> h' : B = jp 1 0 ∨ sl b i X = fun x => 0
    generalize sl a i X = u at *; generalize sl b i X = v at *
    --> u : Space → ℝ;  du : Differentiable ℝ u;  v : Space → ℝ;  dv : Differentiable ℝ v
    --> h' : B = jp 1 0 ∨ v = fun x => 0
    --> ⊢ loc (jp 1 0) (Pb (pe (2 * 1))) (Pa 1) (fun y => ch (‖y‖ ^ 2) * v y) (fun y => ch (‖y‖ ^ 2) * u y) y ≤ loc B P P v u y
    have e : loc (jp 1 0) (Pb 2) (Pa 1) (fun y => ch (‖y‖^2) * v y) (fun y => ch (‖y‖^2) * u y) y = loc B (Pb 2) (Pa 1) (fun y => ch (‖y‖^2) * v y) (fun y => ch (‖y‖^2) * u y) y := by
      rcases h' with rfl | rfl; rfl; /-> dv : Differentiable ℝ fun x => 0  ⊢ loc (jp 1 0) (Pb 2) (Pa 1) (fun y => ch (‖y‖ ^ 2) * (fun x => 0) y) (fun y => ch (‖y‖ ^ 2) * u y) y = loc B (Pb 2) (Pa 1) (fun y => ch (‖y‖ ^ 2) * (fun x => 0) y) (fun y => ch (‖y‖ ^ 2) * u y) y -/ simp [loc, dA, pd_const]
    refine e.trans_le ?_
    --> ⊢ loc B (Pb 2) (Pa 1) (fun y => ch (‖y‖ ^ 2) * v y) (fun y => ch (‖y‖ ^ 2) * u y) y ≤ loc B P P v u y
    have C := mul_le_mul_of_nonneg_right (F.cutoff y _ rfl) (add_nonneg (sq_nonneg (u y)) (sq_nonneg (v y)))
    --> C : ch (‖y‖ ^ 2) ^ 2 * (Ut y + Pa 1 y + if par 10 ^ 2 < ‖y‖ ^ 2 then 4 * ‖y‖ ^ 2 / par 11 ^ 2 else 0) * (u y ^ 2 + v y ^ 2) ≤ (Ut y + (-spar 2 0 + par 15 - kmin (‖y‖ ^ 2))) * (u y ^ 2 + v y ^ 2)
    have Z : 0 ≤ jp 1 0^2 * ZZ 1 y * (ch (‖y‖^2) * v y)^2 := by have := (F.zc_mono (j := 1) (by simp) (sq_nonneg ‖y‖) le_rfl).1; unfold ZZ; /-> this : 0 ≤ zc 1 (‖y‖ ^ 2)  ⊢ 0 ≤ jp 1 0 ^ 2 * (‖y‖ ^ 2 * zc 1 (‖y‖ ^ 2)) * (ch (‖y‖ ^ 2) * v y) ^ 2 -/ positivity
    simp only [loc, gradSq, dA, pd_mul (d y) (du y), pd_mul (d y) (dv y), pd_rad (ch_d (‖y‖^2)), Fin.sum_univ_three, P, Dm]
    have n := nsq y; generalize ‖y‖^2 = x at *
    --> x : ℝ
    --> C : ch x ^ 2 * (Ut y + Pa 1 y + if par 10 ^ 2 < x then 4 * x / par 11 ^ 2 else 0) * (u y ^ 2 + v y ^ 2) ≤ (Ut y + (-spar 2 0 + par 15 - kmin x)) * (u y ^ 2 + v y ^ 2)
    --> Z : 0 ≤ jp 1 0 ^ 2 * ZZ 1 y * (ch x * v y) ^ 2;  n : x = y.ofLp 0 ^ 2 + y.ofLp 1 ^ 2 + y.ofLp 2 ^ 2
    --> ⊢ (long)
    obtain ⟨w, w1, w2⟩ : ∃ w : ℝ, (if par 10^2 < x then 4*x/par 11^2 else 0) = 4*w^2*(y 0^2+y 1^2+y 2^2) ∧ -2*yy x*ch x^2/par 11 = -2*yy x*ch x^2*w := by
      split_ifs with h; exact ⟨1/par 11, by rw [n]; ring, by ring⟩; /-> h : ¬par 10 ^ 2 < x  ⊢ ∃ w, 0 = … ∧ … -/ exact ⟨0, by simp, by simp [yy, not_lt.1 h]⟩
    rw [w1] at C; rw [w2]; simp only [Pa, Nat.reduceAdd] at C ⊢
    --> C : ch x ^ 2 * (Ut y + (Pb 2 y + jp 1 0 ^ 2 * ZZ 1 y) + 4 * w ^ 2 * (y.ofLp 0 ^ 2 + y.ofLp 1 ^ 2 + y.ofLp 2 ^ 2)) * (u y ^ 2 + v y ^ 2) ≤ …
    --> ⊢ (long)
    have K (p f : ℝ) : (ch x*p - 4*yy x*ch x^2*w*f)^2 ≤ p^2 + 8*(ch x*w*f)^2 := by
      linear_combination mul_le_mul_of_nonneg_right (ch_le x) (show 0 ≤ p^2 + 8*(ch x*w*f)^2 by positivity) + 2*sq_nonneg (ch x*(yy x*p+2*ch x*w*f))
    have D : 0 ≤ ch x^2*B^2*(y 0^2+y 1^2)/8*(u y^2+v y^2) := by positivity
    linear_combination C + Z + D + (K (pd (unit 0) u y + B*y 1/2*v y) (y 0*u y) + K (pd (unit 1) u y - B*y 0/2*v y) (y 1*u y) + K (pd (unit 2) u y) (y 2*u y) + K (pd (unit 0) v y - B*y 1/2*u y) (y 0*v y) + K (pd (unit 1) v y + B*y 0/2*u y) (y 1*v y) + K (pd (unit 2) v y) (y 2*v y))/2
  --> c : level (2 * 1) * Nr b + level (2 * 1 + 1) * Nr a + Vm (rad ons) b + Vm (rad ons) a ≤ En b + En a + B * Wm b a + Vm P b + Vm P a
  have V {ψ} (h : Test ψ) := add_nonneg (Vm3 h P (Dm B) (rad kmin) (-spar 2 0+par 15) (-1) 1 (-1) (fun x => by simp only [P, rad]; linarith) (by simp only [P]; fp) Dm_c (rad_c kmin_c))
    (Vm3 h (rad agE) (rad kmin) (rad ons) 0 (-1) 1 1 (fun x => by simp only [rad, agE, no]; linarith) (rad_c agE_c) (rad_c kmin_c) rc)
  --> V : ∀ {ψ : Config 6 → ℝ}, Test ψ → 0 ≤ 6 * (-spar 2 0 + par 15) * Nr ψ + -1 * Vm P ψ + 1 * Vm (Dm B) ψ + -1 * Vm (rad kmin) ψ + (6 * 0 * Nr ψ + -1 * Vm (rad agE) ψ + 1 * Vm (rad kmin) ψ + 1 * Vm (rad ons) ψ)
  have l2 : min (lev 2) (lev 3) ≤ level 2 + 6*spar 2 0 := min_le_left _ _; have l3 : min (lev 2) (lev 3) ≤ level 3 + 6*spar 2 0 := min_le_right _ _
  rw [Mg_eq ha.1 hb.1, dk]; simp only [Nat.reduceMul, Nat.reduceAdd] at c
  --> c : level 2 * Nr b + level 3 * Nr a + Vm (rad ons) b + Vm (rad ons) a ≤ En b + En a + B * Wm b a + Vm P b + Vm P a
  --> ⊢ (par 9 - (par 9 - min (lev 2) (lev 3) + 6 * par 15)) * (Nr a + Nr b) + Vm (rad agE) a + Vm (rad agE) b ≤ En a + En b + B * Wm b a + Vm (Dm B) a + Vm (Dm B) b
  linarith [V ha.1, V hb.1, mul_le_mul_of_nonneg_right l2 (Nr_nn b), mul_le_mul_of_nonneg_right l3 (Nr_nn a)]
lemma agE_mono {x y : ℝ} (h0 : 0 ≤ x) (h : x ≤ y) : 0 ≤ agE x ∧ agE x ≤ agE y :=
  ⟨add_nonneg (F.kmin_mono h0 h).1 (F.ons_mono h).1, add_le_add (F.kmin_mono h0 h).2 (F.ons_mono h).2⟩
def apf (hm : m < 2) := F.l.2.2.2.2.1.2.2.2 m hm
lemma agG_nn (hm : m < 2) (x) : 0 ≤ agG m x := by
  obtain ⟨_, _, _, -⟩ := F.apf hm; /-> left✝² : 0 < ap m 0;  left✝¹ : 0 < ap m 1;  left✝ : 0 < ap m 3 -/ exact mul_nonneg (by positivity) (log_nonneg (by simp [exp_nonneg]))
lemma ag1 (hm : m < 2) {x : ℝ} (x0 : 0 ≤ x) : zz m x + agG m x * dk + gr m x ≤ ap m 4 + (ap m 0 + agG m x) * agE x := by
  obtain ⟨p0, p1, p3, p2, p4, e1, e2, p2', c⟩ := F.apf hm; obtain ⟨d0, l0, -⟩ := F.l.2.2.2.2.1
  --> p0 : 0 < ap m 0;  p1 : 0 < ap m 1;  p3 : 0 < ap m 3;  p2 : ap m 2 ≤ 2000;  p4 : 0 ≤ ap m 4
  --> e1 : dk ≤ agE 4000;  e2 : agM m + ap m 1 / 4000 ≤ ap m 1 * (1 - ap m 2 / 4000) * (agE 4000 - dk)
  --> p2' : 0 ≤ ap m 2
  --> c : ∀ i < 200000, max 0 (xm (i + 1) * agS m (xm (i + 1)) - agK m (xm i)) + agG m (xm (i + 1)) * dk + xm (i + 1) * agD m (xm (i + 1)) ^ 2 / (2 * (ap m 0 + agG m (xm i))) ≤ ap m 4 + (ap m 0 + agG m (xm i)) * agE (xm i)
  --> d0 : 0 ≤ dk;  l0 : 0 ≤ par 16
  have S {y} (h : x ≤ y) : 0 ≤ agS m x ∧ agS m x ≤ agS m y ∧ agS m x ≤ agM m := by
    obtain ⟨a, b, c⟩ := F.zc_mono (j := 0) (by simp) x0 h
    --> a : 0 ≤ zc 0 x;  b : zc 0 x ≤ zc 0 y;  c : zc 0 x ≤ zmax 0
    unfold agS agM; rw [nz, show nzmax = zmax from rfl]; /-> ⊢ (0 ≤ if m = 0 then BB ^ 2 * zc 0 x else BB ^ 2 / 16) ∧ ((if m = 0 then BB ^ 2 * zc 0 x else BB ^ 2 / 16) ≤ if m = 0 then BB ^ 2 * zc 0 y else BB ^ 2 / 16) ∧ (if m = 0 then BB ^ 2 * zc 0 x else BB ^ 2 / 16) ≤ if m = 0 then BB ^ 2 * zmax 0 else BB ^ 2 / 16 -/ split_ifs <;> exact ⟨by positivity, by gcongr, by gcongr⟩
  have K {y} (y0 : 0 ≤ y) (h : y ≤ x) : 0 ≤ agK m y ∧ agK m y ≤ agK m x := by
    obtain ⟨_, _, -⟩ := F.ksh_mono (p := 1) (by simp) y0 h; obtain ⟨_, _, -⟩ := F.ksh_mono (p := 3) (by simp) y0 h; obtain ⟨_, _⟩ := F.ons_mono h
    --> left✝⁴ : 0 ≤ ksh 1 y;  left✝³ : ksh 1 y ≤ ksh 1 x;  left✝² : 0 ≤ ksh 3 y;  left✝¹ : ksh 3 y ≤ ksh 3 x
    --> left✝ : 0 ≤ ons y;  right✝ : ons y ≤ ons x
    unfold agK; rw [nk, no]; /-> ⊢ (0 ≤ if m = 0 then (BB / jp 0 0) ^ 2 * (ksh 1 y + ons y) else par 16 / 2 * (ksh 3 y + ons y)) ∧ (if m = 0 then (BB / jp 0 0) ^ 2 * (ksh 1 y + ons y) else par 16 / 2 * (ksh 3 y + ons y)) ≤ if m = 0 then (BB / jp 0 0) ^ 2 * (ksh 1 x + ons x) else par 16 / 2 * (ksh 3 x + ons x) -/ split_ifs <;> exact ⟨by positivity, by gcongr⟩
  have D0 : 0 ≤ agD m x := by unfold agD; /-> ⊢ 0 ≤ ap m 1 / (1 + rexp (-((x - ap m 2) / ap m 3))) -/ positivity
  have g0 := F.agG_nn hm x; unfold zz gr
  --> g0 : 0 ≤ agG m x
  --> ⊢ max 0 (x * agS m x - agK m x) + agG m x * dk + x * agD m x ^ 2 / (2 * (ap m 0 + agG m x)) ≤ ap m 4 + (ap m 0 + agG m x) * agE x
  rcases le_total x 4000 with h | h
  --> h : x ≤ 4000
  · obtain ⟨i, hi, i0, i1, i2⟩ := xcell 200000 (by simp) x0 (by norm_num; /-> ⊢ x ≤ 4000 -/ exact h)
    --> i : ℕ;  hi : i < 200000;  i0 : 0 ≤ xm i;  i1 : xm i ≤ x;  i2 : x ≤ xm (i + 1)
    have G {x y} (h : x ≤ y) : agG m x ≤ agG m y := by unfold agG; /-> ⊢ ap m 1 * ap m 3 * log (1 + rexp ((x - ap m 2) / ap m 3)) ≤ ap m 1 * ap m 3 * log (1 + rexp ((y - ap m 2) / ap m 3)) -/ gcongr
    have := G i1; have := G i2; have : agD m x ≤ agD m (xm (i+1)) := by unfold agD; /-> this✝ : agG m (xm i) ≤ agG m x;  this : agG m x ≤ agG m (xm (i + 1))  ⊢ ap m 1 / (1 + rexp (-((x - ap m 2) / ap m 3))) ≤ ap m 1 / (1 + rexp (-((xm (i + 1) - ap m 2) / ap m 3))) -/ gcongr
    have := F.agG_nn hm (xm i); have := x0.trans i2; obtain ⟨_, _, -⟩ := S i2; have := (K i0 i1).2; obtain ⟨_, _⟩ := F.agE_mono i0 i1
    --> this✝¹ : 0 ≤ agG m (xm i);  this✝ : 0 ≤ xm (i + 1);  left✝² : 0 ≤ agS m x
    --> left✝¹ : agS m x ≤ agS m (xm (i + 1));  this : agK m (xm i) ≤ agK m x;  left✝ : 0 ≤ agE (xm i)
    --> right✝ : agE (xm i) ≤ agE x
    refine le_trans ?_ ((c i hi).trans ?_) <;> gcongr
  --> h : 4000 ≤ x
  · have g : ap m 1 * (x - ap m 2) ≤ agG m x :=
      calc _ = ap m 1 * ap m 3 * log (exp ((x-ap m 2)/ap m 3)) := by rw [log_exp]; /-> ⊢ ap m 1 * (x - ap m 2) = ap m 1 * ap m 3 * ((x - ap m 2) / ap m 3) -/ field_simp
        _ ≤ _ := by unfold agG; gcongr; /-> ⊢ rexp ((x - ap m 2) / ap m 3) ≤ 1 + rexp ((x - ap m 2) / ap m 3) -/ simp
    have D : agD m x ≤ ap m 1 := div_le_self p1.le (by simp [exp_nonneg])
    have a : x * agD m x^2/(2*(ap m 0+agG m x)) ≤ ap m 1 :=
      calc _ ≤ x * ap m 1^2/(ap m 1*x) := div_le_div₀ (by positivity) (by gcongr) (by positivity) (by nlinarith only [g, p0, p1, p2, h])
        _ = _ := by field_simp
    have s := S le_rfl; obtain ⟨E0, E1⟩ := F.agE_mono (by norm_num) h
    --> s : 0 ≤ agS m x ∧ agS m x ≤ agS m x ∧ agS m x ≤ agM m;  E0 : 0 ≤ agE 4000;  E1 : agE 4000 ≤ agE x
    have b : max 0 (x*agS m x-agK m x) ≤ x*agM m := max_le (mul_nonneg x0 (s.1.trans s.2.2)) (by linarith only [(K x0 le_rfl).1, mul_le_mul_of_nonneg_left s.2.2 x0])
    have q := sub_nonneg.2 e1; have r := sub_nonneg.2 h
    --> q : 0 ≤ agE 4000 - dk;  r : 0 ≤ x - 4000
    linear_combination a + b + p4 + mul_nonneg p0.le (E0.trans E1) + mul_le_mul_of_nonneg_left E1 g0 + mul_le_mul_of_nonneg_left g q + mul_le_mul_of_nonneg_left e2 x0 + mul_nonneg p1.le r/4000 + mul_nonneg (mul_nonneg (mul_nonneg p1.le r) p2') q/4000
lemma agmon (hm : m < 2) (ha : St a) (hb : St b) (h : B = BB ∨ b = fun _ => 0) : ∃ c d, St c ∧ St d ∧ ((b = fun _ => 0) → d = fun _ => 0) ∧ Nr c + Nr d ≤ Nr a + Nr b ∧
    Mg B c d + Vm (rad (zz m)) c + Vm (rad (zz m)) d - cA m * (Nr c + Nr d) + par 9 * (Nr a + Nr b - Nr c - Nr d) ≤ Mg B a b := by
  obtain ⟨p0, p1, p3, -⟩ := F.apf hm; have g0 := F.agG_nn hm
  --> p0 : 0 < ap m 0;  p1 : 0 < ap m 1;  p3 : 0 < ap m 3;  g0 : ∀ (x : ℝ), 0 ≤ agG m x
  have gs : ContDiff ℝ (⊤:ℕ∞) (agG m) := contDiff_const.mul (ContDiff.log (by fp) fun x => by positivity)
  have gd (x) : HasDerivAt (agG m) (agD m x) x := by
    refine ((((((hasDerivAt_id' x).sub_const _).div_const _).exp.const_add 1).log (by positivity)).const_mul _).congr_deriv ?_
    --> ⊢ ap m 1 * ap m 3 * (rexp ((x - ap m 2) / ap m 3) * (1 / ap m 3) / (1 + rexp ((x - ap m 2) / ap m 3))) = agD m x
    rw [agD, exp_neg]; field_simp; /-> ⊢ rexp ((x - ap m 2) / ap m 3) + 1 = 1 + rexp ((x - ap m 2) / ap m 3) -/ ring
  have gc : Continuous (gr m) := by
    have := gs.continuous; have : Continuous (agD m) := continuous_const.div (by fp) fun x => by positivity
    exact Continuous.div (by fp) (by fp) fun x => by have := g0 x; /-> x : ℝ;  this : 0 ≤ agG m x  ⊢ 2 * (ap m 0 + agG m x) ≠ 0 -/ positivity
  obtain ⟨G, hG⟩ : ∃ G : Cf, G = fun x => ap m 0 + ∑ i, agG m (‖x i‖^2) := ⟨_, rfl⟩
  have r1 : ContDiff ℝ (⊤:ℕ∞) fun y : Space => agG m (‖y‖^2) := gs.comp nsq_cd
  have Gs : ContDiff ℝ (⊤:ℕ∞) G := hG ▸ contDiff_const.add (.sum fun i _ => r1.comp (contDiff_apply ℝ Space i))
  have Gi (x i) : ap m 0 + agG m (‖x i‖^2) ≤ G x := hG ▸ add_le_add le_rfl (single_le_sum (f := fun i => agG m (‖x i‖^2)) (fun _ _ => g0 _) (mem_univ i))
  have Gp (x) : 0 < G x := by linarith [Gi x 0, g0 (‖x 0‖^2)]
  have Gd (i k x) : pd (unitOf i k) G x = agD m (‖x i‖^2) * (2 * x i k) := by
    have d := r1.differentiable (by simp)
    --> d : Differentiable ℝ fun y => agG m (‖y‖ ^ 2)
    have e (i) : DifferentiableAt ℝ (fun x : Config 6 => agG m (‖x i‖^2)) x := (d.comp (differentiable_apply i)) x
    rw [hG, pd_add (by fp) (.fun_sum fun i _ => e i), pd_const, pd_sum _ fun i _ => e i]
    --> ⊢ 0 + ∑ i_1, pd (unitOf i k) (fun x => agG m (‖x i_1‖ ^ 2)) x = agD m (‖x i‖ ^ 2) * (2 * (x i).ofLp k)
    simp [fun j => pd_particle (x := x) i j k (d _), pd_rad (gd _)]
  have M (f : ℝ → ℝ) (hf : ContDiff ℝ (⊤:ℕ∞) fun x => f (G x)) {ψ} (h : St ψ) : St fun x => f (G x) * ψ x :=
    ⟨h.1.smooth_mul hf, pauli_mul h.2 fun i j x => by simp only [hG]; congr 2; /-> f : ℝ → ℝ;  hf : ContDiff ℝ ↑⊤ fun x => f (G x);  ψ : Config 6 → ℝ;  h : St ψ;  i j : Fin 6;  x : Fin 6 → Space  ⊢ ∑ i_1, agG m (‖(x ∘ ⇑(Equiv.swap i j)) i_1‖ ^ 2) = ∑ i, agG m (‖x i‖ ^ 2) -/ exact Equiv.sum_comp (Equiv.swap i j) fun i => agG m (‖x i‖^2)⟩
  have Fs (e : ℝ) (he : 0 ≤ e) : ContDiff ℝ (⊤:ℕ∞) fun x => √(e+G x) := (contDiff_const.add Gs).sqrt fun x => by linarith [Gp x]
  have ne (x) : √(1+G x) ≠ 0 := by have := Gp x; /-> this : 0 < G x -/ positivity
  have ex {a} (h : St a) : ∃ c, St c ∧ ((a = fun _ => 0) → c = fun _ => 0) ∧ a = fun x => √(1+G x) * c x :=
    ⟨_, M (fun g => (√(1+g))⁻¹) ((Fs 1 (by simp)).inv ne) h, by rintro rfl; simp, by simp [ne]⟩
  --> ex : ∀ {a : Config 6 → ℝ}, St a → ∃ c, St c ∧ ((a = fun x => 0) → c = fun x => 0) ∧ a = fun x => √(1 + G x) * c x
  obtain ⟨c, hc, -, ea⟩ := ex ha; obtain ⟨d, hd, z, eb⟩ := ex hb
  --> c : Config 6 → ℝ;  hc : St c;  ea : a = fun x => √(1 + G x) * c x;  d : Config 6 → ℝ;  hd : St d
  --> z : (b = fun x => 0) → d = fun x => 0;  eb : b = fun x => √(1 + G x) * d x
  have M0 {ψ} (h : St ψ) := M (fun g => √(0+g)) (Fs 0 le_rfl) h
  --> M0 : ∀ {ψ : Config 6 → ℝ}, St ψ → St fun x => √(0 + G x) * ψ x
  have K := F.kcert (B := B) (M0 hc) (M0 hd) (h.imp id fun e => by simp [z e])
  --> K : (((par 9 - dk) * ((Nr fun x => √(0 + G x) * c x) + Nr fun x => √(0 + G x) * d x) + Vm (rad agE) fun x => √(0 + G x) * c x) + Vm (rad agE) fun x => √(0 + G x) * d x) ≤ Mg B (fun x => √(0 + G x) * c x) fun x => √(0 + G x) * d x
  have sq (e : ℝ) (he : 0 ≤ e) (x) (t : ℝ) : (√(e+G x) * t)^2 = (e+G x) * t^2 := by rw [mul_pow, sq_sqrt (by linarith [Gp x])]
  have D (e : ℝ) (he : 0 ≤ e) (x) : den B (fun x => √(e+G x) * c x) (fun x => √(e+G x) * d x) x = (e+G x) * den B c d x + ∑ i, ∑ k, pd (unitOf i k) G x * (c x * pd (unitOf i k) c x + d x * pd (unitOf i k) d x)/2 + (∑ i, ‖x i‖^2 * agD m (‖x i‖^2)^2/(2*(e+G x))) * (c x^2+d x^2) := by
    have p : 0 < e+G x := by linarith [Gp x]
    have f := (Fs e he).differentiable (by simp) x
    --> f : DifferentiableAt ℝ (fun x => √(e + G x)) x
    have q (v) := pd_comp (v := v) (((hasDerivAt_id' (G x)).const_add e).sqrt p.ne') (Gs.differentiable (by simp) x)
    --> q : ∀ (v : Config 6), pd v (fun y => √(e + G y)) x = 1 / (2 * √(e + G x)) * pd v G x
    simp only [den, pd_mul f (hc.1.differentiable x), pd_mul f (hd.1.differentiable x), q, sq e he]
    rw [mul_add (e+G x), add_right_comm (_ * _), add_right_comm (_ + _)]; refine congrArg₂ (·+·) ?_ (by ring)
    rw [mul_sum, sum_mul, ← sum_add_distrib, ← sum_add_distrib]; refine sum_congr rfl fun i _ => ?_
    --> i : Fin 6;  x✝ : i ∈ univ  ⊢ (long)
    have s1 := sq_sqrt p.le; have s2 := sqrt_pos.2 p; generalize √(e+G x) = s at s1 s2 ⊢
    --> s : ℝ;  s1 : s ^ 2 = e + G x;  s2 : 0 < s
    --> ⊢ ∑ x_1, ((1 / (2 * s) * pd (unitOf i x_1) G x * c x + s * pd (unitOf i x_1) c x - (AA B (x i)).ofLp x_1 * (s * d x)) ^ 2 + (1 / (2 * s) * pd (unitOf i x_1) G x * d x + s * pd (unitOf i x_1) d x + (AA B (x i)).ofLp x_1 * (s * c x)) ^ 2) / 2 = (e + G x) * ∑ x_1, ((pd (unitOf i x_1) c x - (AA B (x i)).ofLp x_1 * d x) ^ 2 + (pd (unitOf i x_1) d x + (AA B (x i)).ofLp x_1 * c x) ^ 2) / 2 + … + … * (c x ^ 2 + d x ^ 2)
    simp only [← s1, Gd, Fin.sum_univ_three]; generalize agD m _ = w; rw [nsq]; field_simp; /-> w : ℝ  ⊢ (long) -/ ring
  have ci {ψ f : Cf} (h : St ψ) (hf : Continuous f) : Integrable fun x => f x * ψ x^2 := by have := h.1; /-> this : Test ψ -/ exact Test.integrable_mul (by fp) hf
  have vi {ψ f} (h : St ψ) (hf : Continuous f) := ci h (f := fun x => ∑ i, rad f (x i)) (by unfold rad; /-> ψ : Config 6 → ℝ;  f : ℝ → ℝ;  h : St ψ;  hf : Continuous f  ⊢ Continuous fun x => ∑ i, f (‖x i‖ ^ 2) -/ fp)
  --> vi : ∀ {ψ : Config 6 → ℝ} {f : ℝ → ℝ}, St ψ → Continuous f → Integrable (fun x => (∑ i, rad f (x i)) * ψ x ^ 2) volume
  have ni {ψ} (h : St ψ) : Integrable fun x => ψ x^2 := h.1.memLp.integrable_sq
  have I : Mg B c d + Mg B (fun x => √(0+G x) * c x) (fun x => √(0+G x) * d x) ≤ Mg B a b + (Vm (rad (gr m)) c + Vm (rad (gr m)) d) := by
    have i1 := den_i (B := B) hc.1 hd.1; have i2 := den_i (B := B) (M0 hc).1 (M0 hd).1; have i3 := den_i (B := B) ha.1 hb.1; have i4 := (vi hc gc).fun_add (vi hd gc)
    --> i1 : Integrable (den B c d) volume
    --> i2 : Integrable (den B (fun x => √(0 + G x) * c x) fun x => √(0 + G x) * d x) volume
    --> i3 : Integrable (den B a b) volume
    --> i4 : Integrable (fun i => (∑ i_1, rad (gr m) (i i_1)) * c i ^ 2 + (∑ i_1, rad (gr m) (i i_1)) * d i ^ 2) volume
    rw [Vm_eq hc.1 (rad_c gc), Vm_eq hd.1 (rad_c gc), ← integral_add (vi hc gc) (vi hd gc), Mg, Mg, Mg, ← integral_add i1 i2, ← integral_add i3 i4]
    --> ⊢ ∫ (a : Config 6), den B c d a + den B (fun x => √(0 + G x) * c x) (fun x => √(0 + G x) * d x) a ≤ ∫ (a_1 : Config 6), den B a b a_1 + ((∑ i, rad (gr m) (a_1 i)) * c a_1 ^ 2 + (∑ i, rad (gr m) (a_1 i)) * d a_1 ^ 2)
    refine integral_mono (i1.add i2) (i3.add i4) fun x => ?_
    --> x : Config 6
    --> ⊢ den B c d x + den B (fun x => √(0 + G x) * c x) (fun x => √(0 + G x) * d x) x ≤ den B a b x + ((∑ i, rad (gr m) (x i)) * c x ^ 2 + (∑ i, rad (gr m) (x i)) * d x ^ 2)
    beta_reduce; rw [ea, eb, D 0 le_rfl, D 1 zero_le_one]; have := Gp x
    --> this : 0 < G x  ⊢ (long)
    have u : ∑ i, ‖x i‖^2 * agD m (‖x i‖^2)^2/(2*(0+G x)) ≤ ∑ i, rad (gr m) (x i) := sum_le_sum fun i _ => by
      --> i : Fin 6;  x✝ : i ∈ univ  ⊢ ‖x i‖ ^ 2 * agD m (‖x i‖ ^ 2) ^ 2 / (2 * (0 + G x)) ≤ rad (gr m) (x i)
      have := g0 (‖x i‖^2); rw [zero_add, rad, gr]; gcongr; /-> this : 0 ≤ agG m (‖x i‖ ^ 2)  ⊢ ap m 0 + agG m (‖x i‖ ^ 2) ≤ G x -/ exact Gi x i
    have v : 0 ≤ (∑ i, ‖x i‖^2 * agD m (‖x i‖^2)^2/(2*(1+G x))) * (c x^2+d x^2) := by positivity
    linear_combination v + mul_le_mul_of_nonneg_right u (show 0 ≤ c x^2+d x^2 by positivity)
  have N {ψ} (h : St ψ) : Nr (fun x => √(1+G x) * ψ x) = Nr ψ + Nr fun x => √(0+G x) * ψ x := by
    unfold Nr; rw [← integral_add (ni h) (ni (M0 h))]; icong; rw [sq 0 le_rfl, sq 1 zero_le_one]; /-> x : Config 6  ⊢ (1 + G x) * ψ x ^ 2 = ψ x ^ 2 + (0 + G x) * ψ x ^ 2 -/ ring
  have V {ψ} (h : St ψ) : Vm (rad (zz m)) ψ + Vm (rad (gr m)) ψ + dk * Nr (fun x => √(0+G x) * ψ x) ≤ cA m * Nr ψ + Vm (rad agE) fun x => √(0+G x) * ψ x := by
    have i1 := vi h (zz_c m); have i2 := vi h gc; have i3 := (ni (M0 h)).const_mul dk; have i4 := (ni h).const_mul (cA m); have i5 := vi (M0 h) agE_c
    --> i1 : Integrable (fun x => (∑ i, rad (zz m) (x i)) * ψ x ^ 2) volume
    --> i2 : Integrable (fun x => (∑ i, rad (gr m) (x i)) * ψ x ^ 2) volume
    --> i3 : Integrable (fun x => dk * (√(0 + G x) * ψ x) ^ 2) volume
    --> i4 : Integrable (fun x => cA m * ψ x ^ 2) volume
    --> i5 : Integrable (fun x => (∑ i, rad agE (x i)) * (√(0 + G x) * ψ x) ^ 2) volume
    rw [Vm_eq h.1 (rad_c gc), Vm_eq h.1 (rad_c (zz_c m)), Vm_eq (M0 h).1 (rad_c agE_c), Nr, Nr, ← integral_const_mul, ← integral_const_mul, ← integral_add i1 i2, ← integral_add (i1.fun_add i2) i3, ← integral_add i4 i5]
    --> ⊢ ∫ (a : Config 6), (∑ i, rad (zz m) (a i)) * ψ a ^ 2 + (∑ i, rad (gr m) (a i)) * ψ a ^ 2 + dk * (√(0 + G a) * ψ a) ^ 2 ≤ ∫ (a : Config 6), cA m * ψ a ^ 2 + (∑ i, rad agE (a i)) * (√(0 + G a) * ψ a) ^ 2
    refine integral_mono ((i1.add i2).add i3) (i4.add i5) fun x => ?_
    --> x : Config 6
    --> ⊢ (∑ i, rad (zz m) (x i)) * ψ x ^ 2 + (∑ i, rad (gr m) (x i)) * ψ x ^ 2 + dk * (√(0 + G x) * ψ x) ^ 2 ≤ cA m * ψ x ^ 2 + (∑ i, rad agE (x i)) * (√(0 + G x) * ψ x) ^ 2
    have := sum_le_sum (s := univ) fun i _ => (F.ag1 hm (sq_nonneg ‖x i‖)).trans (add_le_add le_rfl (mul_le_mul_of_nonneg_right (Gi x i) (F.agE_mono (sq_nonneg _) le_rfl).1))
    --> this : ∑ i, (zz m (‖x i‖ ^ 2) + agG m (‖x i‖ ^ 2) * dk + gr m (‖x i‖ ^ 2)) ≤ ∑ i, (ap m 4 + G x * agE (‖x i‖ ^ 2))
    simp only [sq 0 le_rfl, rad, cA, Fin.sum_univ_six] at this ⊢
    have e := congrFun hG x; simp only [Fin.sum_univ_six] at e
    --> e : G x = ap m 0 + (agG m (‖x 0‖ ^ 2) + agG m (‖x 1‖ ^ 2) + agG m (‖x 2‖ ^ 2) + agG m (‖x 3‖ ^ 2) + agG m (‖x 4‖ ^ 2) + agG m (‖x 5‖ ^ 2))
    --> ⊢ (long)
    linear_combination mul_le_mul_of_nonneg_right this (sq_nonneg (ψ x)) + dk*ψ x^2*e
  have n1 := N hc; have n2 := N hd; rw [← ea] at n1; rw [← eb] at n2
  --> n1 : Nr a = Nr c + Nr fun x => √(0 + G x) * c x;  n2 : Nr b = Nr d + Nr fun x => √(0 + G x) * d x
  refine ⟨c, d, hc, hd, z, ?_, ?_⟩ <;> rw [n1, n2]
  --> ⊢ Nr c + Nr d ≤ (Nr c + Nr fun x => √(0 + G x) * c x) + (Nr d + Nr fun x => √(0 + G x) * d x)
  · exact add_le_add (le_add_of_nonneg_right (Nr_nn _)) (le_add_of_nonneg_right (Nr_nn _))
  --> ⊢ … + par 9 * ((Nr c + Nr fun x => √(0 + G x) * c x) + (Nr d + Nr fun x => √(0 + G x) * d x) - Nr c - Nr d) ≤ Mg B a b
  · linear_combination I + K + V hc + V hd
end F5
end BH
end
end

-- Module Fine
section
noncomputable section
set_option maxHeartbeats 400000
namespace BH
open QM Finset Real Numerics
variable {ψ a b : Cf} {B c : ℝ}
def E0 := mol.groundEnergy
lemma E0_le (h : St ψ) : E0 * Nr ψ ≤ En ψ := (regular_molecule 6 3 nuclei).le_groundEnergy_iff.1 le_rfl ψ h.1 h.2
def Rr (c : ℝ) (ψ : Cf) : Cf := fun x => c * ψ (RS univ x)
lemma RSu (x i) : RS univ x i = Rf 1 (x i) := by simp [RS]
lemma St.rr (h : St ψ) (c) : St (Rr c ψ) := St.mul (ψ := fun x => ψ (RS univ x)) ⟨test_RS h.1 _, fun i j p q x => by
  --> ⊢ (fun x => ψ (RS univ x)) (x ∘ ⇑(Equiv.swap i j)) = -(fun x => ψ (RS univ x)) x
  beta_reduce; rw [← h.2 i j p q]; congr 1; funext k; simp [RSu]⟩ c
lemma pd_Rr (h : Test ψ) (c i k x) : pd (unitOf i k) (Rr c ψ) x = c * (sgn 1 k * pd (unitOf i k) ψ (RS univ x)) := by
  have e : RS univ (unitOf i k) = sgn 1 k • unitOf i k := by
    funext j; ext l; rw [RSu]; /-> j : Fin 6;  l : Fin 3  ⊢ (Rf 1 (unitOf i k j)).ofLp l = ((sgn 1 ↑k • unitOf i k) j).ofLp l -/ by_cases a : j = i <;> by_cases b : l = k <;> simp [Rf, unitOf, unit, a, b]
  have := (((h.differentiable _).hasFDerivAt.comp x (RC univ).hasFDerivAt).const_mul c).fderiv
  --> this : fderiv ℝ (fun y => c * (ψ ∘ ⇑(RC univ)) y) x = c • fderiv ℝ ψ ((RC univ) x) ∘SL ↑(RC univ)
  simp only [Function.comp, RC_eq] at this
  --> this : fderiv ℝ (fun y => c * ψ (RS univ y)) x = c • fderiv ℝ ψ (RS univ x) ∘SL ↑(RC univ)
  unfold pd Rr; rw [this]; /-> ⊢ (c • fderiv ℝ ψ (RS univ x) ∘SL ↑(RC univ)) (unitOf i k) = c * (sgn 1 ↑k * (fderiv ℝ ψ (RS univ x)) (unitOf i k)) -/ simp [RC_eq, e]
lemma pot_R (x) : mol.potential (RS univ x) = mol.potential x := by
  have this (n : ℕ) (y : Space) : ‖Rf 1 y - nX n‖ = ‖y - nX n‖ := by
    rw [← Rf_dist (s := 1), Rf_Rf]; congr 2; ext k; /-> k : Fin 3  ⊢ (Rf 1 (nX n)).ofLp k = (nX n).ofLp k -/ fin_cases k <;> simp [Rf, sgn, nX, nucD]
  simp only [molecule, coulomb, sub_eq_add_neg _ (List.sum _), Vn_eq, Vn, RSu, Rf_dist, this]
def qd (c : ℝ) (a b : Cf) : Cf := fun x => den BB a b x + (∑ i, rad (zz 0) (x i)) * a x^2 + (∑ i, rad (zz 0) (x i)) * b x^2 + c * a x^2 + c * b x^2
lemma qd_eq (ha : Test a) (hb : Test b) : Integrable (qd c a b) ∧ ∫ x, qd c a b x = Mg BB a b + Vm (rad (zz 0)) a + Vm (rad (zz 0)) b + c * Nr a + c * Nr b := by
  have v {ψ : Cf} (h : Test ψ) : Integrable fun x => (∑ i, rad (zz 0) (x i)) * ψ x^2 := Test.integrable_mul (by fp) (by unfold rad; /-> ψ : Config 6 → ℝ;  h : Test ψ  ⊢ Continuous fun x => ∑ i, zz 0 (‖x i‖ ^ 2) -/ fp)
  have n {ψ : Cf} (h : Test ψ) : Integrable fun x => c * ψ x^2 := by fp
  have i0 := den_i (B := BB) ha hb; have i1 := i0.fun_add (v ha); have i2 := i1.fun_add (v hb); have i3 := i2.fun_add (n ha)
  --> i0 : Integrable (den BB a b) volume
  --> i1 : Integrable (fun i => den BB a b i + (∑ i_1, rad (zz 0) (i i_1)) * a i ^ 2) volume
  --> i2 : Integrable (fun i => den BB a b i + (∑ i_1, rad (zz 0) (i i_1)) * a i ^ 2 + (∑ i_1, rad (zz 0) (i i_1)) * b i ^ 2) volume
  --> i3 : Integrable (fun i => den BB a b i + (∑ i_1, rad (zz 0) (i i_1)) * a i ^ 2 + (∑ i_1, rad (zz 0) (i i_1)) * b i ^ 2 + c * a i ^ 2) volume
  refine ⟨i3.add (n hb), ?_⟩; unfold qd
  --> ⊢ ∫ (x : Config 6), den BB a b x + (∑ i, rad (zz 0) (x i)) * a x ^ 2 + (∑ i, rad (zz 0) (x i)) * b x ^ 2 + c * a x ^ 2 + c * b x ^ 2 = …
  rw [integral_add i3 (n hb), integral_add i2 (n ha), integral_add i1 (v hb), integral_add i0 (v ha), integral_const_mul, integral_const_mul, Vm_eq ha (rad_c (zz_c 0)), Vm_eq hb (rad_c (zz_c 0))]; /-> ⊢ ((((∫ (a_1 : Config 6), den BB a b a_1) + ∫ (a_1 : Config 6), (∑ i, rad (zz 0) (a_1 i)) * a a_1 ^ 2) + ∫ (a : Config 6), (∑ i, rad (zz 0) (a i)) * b a ^ 2) + c * ∫ (a_1 : Config 6), a a_1 ^ 2) + c * ∫ (a : Config 6), b a ^ 2 = ((Mg BB a b + ∫ (x : Config 6), (∑ i, rad (zz 0) (x i)) * a x ^ 2) + ∫ (x : Config 6), (∑ i, rad (zz 0) (x i)) * b x ^ 2) + c * Nr a + c * Nr b -/ rfl
def c0' := (BB / jp 0 0)^2 * (par 9 - lev 1)
def MS := {E | ∃ a b, St a ∧ St b ∧ Nr a + Nr b = 1 ∧ E = Mg BB a b}
lemma field_eq : energyInField 0.0068 6 3 nuclei = sInf MS := by
  have n (z : ℂ) : ‖z‖^2 = z.re^2 + z.im^2 := by rw [Complex.sq_norm, Complex.normSq_apply]; /-> ⊢ z.re * z.re + z.im * z.im = z.re ^ 2 + z.im ^ 2 -/ ring
  have k (ψ : Config 6 → ℂ) (hs : ContDiff ℝ (⊤:ℕ∞) ψ) : (∫ x, ((∑ i, ∑ k, ‖fderiv ℝ ψ x (Pi.single i (EuclideanSpace.single k 1)) + Complex.I * (AA BB (x i) k : ℝ) * ψ x‖^2 / (2 * mol.mass i)) + mol.potential x * ‖ψ x‖^2)) = Mg BB (fun x => (ψ x).re) fun x => (ψ x).im := by
    unfold Mg den; icong
    --> x : Config 6
    --> ⊢ … = ∑ i, ∑ k, ((pd (unitOf i k) (fun x => (ψ x).re) x - (AA BB (x i)).ofLp k * (ψ x).im) ^ 2 + (pd (unitOf i k) (fun x => (ψ x).im) x + (AA BB (x i)).ofLp k * (ψ x).re) ^ 2) / 2 + mol.potential x * ((ψ x).re ^ 2 + (ψ x).im ^ 2)
    have d := (hs.differentiable (by simp) x).hasFDerivAt
    --> d : HasFDerivAt ψ (fderiv ℝ ψ x) x
    have r (v) : pd v (fun x => (ψ x).re) x = (fderiv ℝ ψ x v).re := pd_of_hasFDerivAt (Complex.reCLM.hasFDerivAt.comp x d)
    have i (v) : pd v (fun x => (ψ x).im) x = (fderiv ℝ ψ x v).im := pd_of_hasFDerivAt (Complex.imCLM.hasFDerivAt.comp x d)
    simp [n, r, i, unitOf, unit, show ∀ i, mol.mass i = 1 from fun _ => rfl, sub_eq_add_neg]
  have N {a b : Cf} (ha : Test a) (hb : Test b) : ∫ x, (a x^2+b x^2) = Nr a + Nr b := by unfold Nr; /-> ⊢ ∫ (x : Config 6), a x ^ 2 + b x ^ 2 = (∫ (x : Config 6), a x ^ 2) + ∫ (x : Config 6), b x ^ 2 -/ isplit
  rw [energyInField, show ((3:ℕ):ℝ) - (6:ℕ)/2 = 0 by norm_num, mul_zero, add_zero]; refine congrArg sInf (Set.ext fun E => ⟨?_, ?_⟩)
  --> E : ℝ  ⊢ (long)
  · rintro ⟨ψ, s, c, p, q, o, e⟩
    --> ψ : (Fin 6 → Space) → ℂ;  s : ContDiff ℝ (↑⊤) ψ;  c : HasCompactSupport ψ
    --> p : (molecule 6 3 nuclei).Allowed fun x => (ψ x).re
    --> q : (molecule 6 3 nuclei).Allowed fun x => (ψ x).im;  o : ∫ (x : Fin 6 → Space), ‖ψ x‖ ^ 2 = 1
    --> e : E = ∫ (x : Fin 6 → Space), ∑ i, ∑ k, ‖(fderiv ℝ ψ x) (Pi.single i (EuclideanSpace.single k 1)) + Complex.I * ↑(((fun r => !₂[-68e-4 * r.ofLp 1 / 2, 68e-4 * r.ofLp 0 / 2, 0]) (x i)).ofLp k) * ψ x‖ ^ 2 / (2 * (molecule 6 3 nuclei).mass i) + (molecule 6 3 nuclei).potential x * ‖ψ x‖ ^ 2
    --> ⊢ E ∈ MS
    have a : Test fun x => (ψ x).re := ⟨Complex.reCLM.contDiff.comp s, c.comp_left rfl⟩
    have b : Test fun x => (ψ x).im := ⟨Complex.imCLM.contDiff.comp s, c.comp_left rfl⟩
    exact ⟨_, _, ⟨a, p⟩, ⟨b, q⟩, by rw [← N a b, ← o]; simp only [n], e.trans (k ψ s)⟩
  --> E : ℝ  ⊢ (long)
  · rintro ⟨a, b, ha, hb, o, e⟩
    --> a b : Config 6 → ℝ;  ha : St a;  hb : St b;  o : Nr a + Nr b = 1;  e : E = Mg BB a b  ⊢ (long)
    have s : ContDiff ℝ (⊤:ℕ∞) fun x => (⟨a x, b x⟩ : ℂ) := Complex.equivRealProdCLM.symm.contDiff.comp (ha.1.smooth.prodMk hb.1.smooth)
    exact ⟨_, s, ha.1.compact.comp₂_left (m := Complex.mk) hb.1.compact rfl, ha.2, hb.2, by simp only [n]; rw [N ha.1 hb.1, o], e.trans (k _ s).symm⟩
namespace F5
variable (F : F5) (U : E0 < par 9)
include F
lemma cert1 {j} (hj : j < 3) (ha : St a) (hb : St b) (h : j = 0 → (∀ x, b (RS univ x) = -b x) ∧ ∫ x, b x * a x = 0) :
    level (2*j) * Nr b + level (2*j+1) * Nr a + Vm (rad ons) b + Vm (rad ons) a ≤ En b + En a + jp j 0 * Wm b a + Vm (Pb (pe (2*j))) b + Vm (Pa j) a :=
  F.cert (χ := fun _ => 1) hj (by fp) (by fp) (by simp) ha.1 ha.2 hb.1 hb.2 (fun e => ⟨rfl, h e⟩) (Pb_s _) (F.Pa_s hj) _ fun _ _ _ => by simp only [one_mul]; /-> ⊢ loc (jp j 0) (Pb (pe (2 * j))) (Pa j) (fun y => sl b x✝² x✝¹ y) (fun y => sl a x✝² x✝¹ y) x✝ ≤ loc (jp j 0) (Pb (pe (2 * j))) (Pa j) (sl b x✝² x✝¹) (sl a x✝² x✝¹) x✝ -/ rfl
lemma c0_nn : 0 ≤ c0' := mul_nonneg (sq_nonneg _) (sub_nonneg.2 F.l.2.2.2.2.2.1.2.1)
include U
lemma sector (ha : St a) (hb : St b) (ea : ∀ x, a (RS univ x) = a x) (ob : ∀ x, b (RS univ x) = -b x) : 0 ≤ ∫ x, qd (c0'-E0) a b x := by
  have t := F.l.2.2.2.1; obtain ⟨l0, l1, tb⟩ := F.l.2.2.2.2.2.1
  --> t : 0 < jp 0 0;  l0 : par 9 ≤ lev 0;  l1 : lev 1 ≤ par 9;  tb : BB ≤ jp 0 0
  have c := F.cert1 (j := 0) (by simp) (ha.mul (BB/jp 0 0)) hb fun _ => ⟨ob, by
    --> x✝ : 0 = 0  ⊢ ∫ (x : Config 6), b x * (BB / jp 0 0 * a x) = 0
    have := int_RS univ fun x => b x * (BB/jp 0 0 * a x); simp only [ea, ob, neg_mul, integral_neg] at this; /-> this : -∫ (a_1 : Config 6), b a_1 * (BB / jp 0 0 * a a_1) = ∫ (x : Config 6), b x * (BB / jp 0 0 * a x) -/ linarith⟩
  --> c : ((level (2 * 0) * Nr b + level (2 * 0 + 1) * Nr fun x => BB / jp 0 0 * a x) + Vm (rad ons) b + Vm (rad ons) fun x => BB / jp 0 0 * a x) ≤ ((En b + En fun x => BB / jp 0 0 * a x) + jp 0 0 * Wm b fun x => BB / jp 0 0 * a x) + Vm (Pb (pe (2 * 0))) b + Vm (Pa 0) fun x => BB / jp 0 0 * a x
  rw [En_mul ha.1, Nr_mul, Vm_mul, Vm_mul, Wm_mul ha.1] at c
  --> c : level (2 * 0) * Nr b + level (2 * 0 + 1) * ((BB / jp 0 0) ^ 2 * Nr a) + Vm (rad ons) b + (BB / jp 0 0) ^ 2 * Vm (rad ons) a ≤ En b + (BB / jp 0 0) ^ 2 * En a + jp 0 0 * (BB / jp 0 0 * Wm b a) + Vm (Pb (pe (2 * 0))) b + (BB / jp 0 0) ^ 2 * Vm (Pa 0) a
  have s1 : (BB/jp 0 0)^2 ≤ 1 := pow_le_one₀ (by unfold BB; positivity) ((div_le_one t).2 tb)
  have e : jp 0 0 * (BB/jp 0 0) = BB := by field_simp
  have v1 := Vm3 ha.1 (rad (zz 0)) (Pa 0) (rad ons) (-(BB/jp 0 0)^2*spar 1 0) 1 (-(BB/jp 0 0)^2) ((BB/jp 0 0)^2) (fun x => by
    --> x : Space
    --> ⊢ 0 ≤ -(BB / jp 0 0) ^ 2 * spar 1 0 + 1 * rad (zz 0) x + -(BB / jp 0 0) ^ 2 * Pa 0 x + (BB / jp 0 0) ^ 2 * rad ons x
    have : _ ≤ zz 0 (‖x‖^2) := le_max_right _ _
    --> this : ‖x‖ ^ 2 * agS 0 (‖x‖ ^ 2) - agK 0 (‖x‖ ^ 2) ≤ zz 0 (‖x‖ ^ 2)
    simp only [agS, agK, if_true, nk, nz, no] at this; simp only [rad, Pa, Pb, ZZ, zero_add]
    --> this : ‖x‖ ^ 2 * (BB ^ 2 * zc 0 (‖x‖ ^ 2)) - (BB / jp 0 0) ^ 2 * (ksh 1 (‖x‖ ^ 2) + ons (‖x‖ ^ 2)) ≤ zz 0 (‖x‖ ^ 2)
    --> ⊢ 0 ≤ -(BB / jp 0 0) ^ 2 * spar 1 0 + 1 * zz 0 (‖x‖ ^ 2) + -(BB / jp 0 0) ^ 2 * (-spar 1 0 - ksh 1 (‖x‖ ^ 2) + jp 0 0 ^ 2 * (‖x‖ ^ 2 * zc 0 (‖x‖ ^ 2))) + (BB / jp 0 0) ^ 2 * ons (‖x‖ ^ 2)
    linear_combination this + (‖x‖^2*zc 0 (‖x‖^2)*(jp 0 0*(BB/jp 0 0)+BB))*e) (rad_c (zz_c 0)) (Pa_c 0) rc
  --> v1 : 0 ≤ 6 * (-(BB / jp 0 0) ^ 2 * spar 1 0) * Nr a + 1 * Vm (rad (zz 0)) a + -(BB / jp 0 0) ^ 2 * Vm (Pa 0) a + (BB / jp 0 0) ^ 2 * Vm (rad ons) a
  have v2 := Vm3 hb.1 (rad (zz 0)) (Pb 0) (rad ons) (-spar 0 0) 1 (-1) 1 (fun x => by
    --> x : Space  ⊢ 0 ≤ -spar 0 0 + 1 * rad (zz 0) x + -1 * Pb 0 x + 1 * rad ons x
    have : 0 ≤ zz 0 (‖x‖^2) := le_max_left _ _
    simp only [rad, Pb]; linarith [(F.ons_mono (le_refl (‖x‖^2))).1, (F.ksh_mono (p := 0) (by simp) (sq_nonneg ‖x‖) le_rfl).1]) (rad_c (zz_c 0)) (Pb_c 0) rc
  --> v2 : 0 ≤ 6 * -spar 0 0 * Nr b + 1 * Vm (rad (zz 0)) b + -1 * Vm (Pb 0) b + 1 * Vm (rad ons) b
  have d (ψ) : 0 ≤ Vm (Dm BB) ψ := Vm_nn fun x => by unfold Dm; /-> ψ : Config 6 → ℝ;  x : Space  ⊢ 0 ≤ BB ^ 2 * (x.ofLp 0 ^ 2 + x.ofLp 1 ^ 2) / 8 -/ positivity
  have z := mul_nonneg F.c0_nn (Nr_nn b)
  --> z : 0 ≤ c0' * Nr b
  rw [(qd_eq ha.1 hb.1).2, Mg_eq ha.1 hb.1]
  --> ⊢ 0 ≤ En a + En b + BB * Wm b a + Vm (Dm BB) a + Vm (Dm BB) b + Vm (rad (zz 0)) a + Vm (rad (zz 0)) b + (c0' - E0) * Nr a + (c0' - E0) * Nr b
  simp only [c0', lev, mul_zero, zero_add, show pe 0 = 0 from rfl, show pe 1 = 1 from rfl] at c l0 z ⊢
  --> c : level 0 * Nr b + level 1 * ((BB / jp 0 0) ^ 2 * Nr a) + Vm (rad ons) b + (BB / jp 0 0) ^ 2 * Vm (rad ons) a ≤ … + Vm (Pb 0) b + (BB / jp 0 0) ^ 2 * Vm (Pa 0) a
  --> l0 : par 9 ≤ level 0 + 6 * spar 0 0
  --> z : 0 ≤ (BB / jp 0 0) ^ 2 * (par 9 - (level 1 + 6 * spar 1 0)) * Nr b
  --> ⊢ 0 ≤ … + ((BB / jp 0 0) ^ 2 * (par 9 - (level 1 + 6 * spar 1 0)) - E0) * Nr a + ((BB / jp 0 0) ^ 2 * (par 9 - (level 1 + 6 * spar 1 0)) - E0) * Nr b
  generalize BB/jp 0 0 = s at *
  --> s : ℝ;  s1 : s ^ 2 ≤ 1;  e : jp 0 0 * s = BB
  --> v1 : 0 ≤ 6 * (-s ^ 2 * spar 1 0) * Nr a + 1 * Vm (rad (zz 0)) a + -s ^ 2 * Vm (Pa 0) a + s ^ 2 * Vm (rad ons) a
  --> c : level 0 * Nr b + level 1 * (s ^ 2 * Nr a) + Vm (rad ons) b + s ^ 2 * Vm (rad ons) a ≤ En b + s ^ 2 * En a + jp 0 0 * (s * Wm b a) + Vm (Pb 0) b + s ^ 2 * Vm (Pa 0) a
  --> z : 0 ≤ s ^ 2 * (par 9 - (level 1 + 6 * spar 1 0)) * Nr b
  --> ⊢ 0 ≤ … + (s ^ 2 * (par 9 - (level 1 + 6 * spar 1 0)) - E0) * Nr a + (s ^ 2 * (par 9 - (level 1 + 6 * spar 1 0)) - E0) * Nr b
  linear_combination c + v1 + v2 + d a + d b + z + Wm b a*e + mul_le_mul_of_nonneg_right (U.le.trans l0) (Nr_nn b) + mul_le_mul_of_nonneg_left (E0_le ha) (sub_nonneg.2 s1) + mul_le_mul_of_nonneg_right U.le (mul_nonneg (sq_nonneg s) (Nr_nn a))
lemma both (ha : St a) (hb : St b) : 0 ≤ ∫ x, qd (c0'-E0) a b x := by
  have S {ψ} (h : St ψ) (c d) := (h.mul c).add (h.rr d)
  --> S : ∀ {ψ : Config 6 → ℝ}, St ψ → ∀ (c d : ℝ), St fun x => c * ψ x + Rr d ψ x
  have h1 := F.sector U (S ha 1 1) (S hb 1 (-1)) (fun x => by simp only [Rr, RS_RS]; ring) fun x => by simp only [Rr, RS_RS]; /-> x : Config 6  ⊢ 1 * b (RS univ x) + -1 * b x = -(1 * b x + -1 * b (RS univ x)) -/ ring
  --> h1 : 0 ≤ ∫ (x : Config 6), qd (c0' - E0) (fun x => 1 * a x + Rr 1 a x) (fun x => 1 * b x + Rr (-1) b x) x
  have h2 := F.sector U (S hb 1 1) (S ha (-1) 1) (fun x => by simp only [Rr, RS_RS]; ring) fun x => by simp only [Rr, RS_RS]; /-> x : Config 6  ⊢ -1 * a (RS univ x) + 1 * a x = -(-1 * a x + 1 * a (RS univ x)) -/ ring
  --> h2 : 0 ≤ ∫ (x : Config 6), qd (c0' - E0) (fun x => 1 * b x + Rr 1 b x) (fun x => -1 * a x + Rr 1 a x) x
  generalize c0'-E0 = c at *
  --> c : ℝ
  --> h1 : 0 ≤ ∫ (x : Config 6), qd c (fun x => 1 * a x + Rr 1 a x) (fun x => 1 * b x + Rr (-1) b x) x
  --> h2 : 0 ≤ ∫ (x : Config 6), qd c (fun x => 1 * b x + Rr 1 b x) (fun x => -1 * a x + Rr 1 a x) x
  --> ⊢ 0 ≤ ∫ (x : Config 6), qd c a b x
  have I {a b} (ha : St a) (hb : St b) := (qd_eq (c := c) ha.1 hb.1).1
  --> I : ∀ {a b : Config 6 → ℝ}, St a → St b → Integrable (qd c a b) volume
  have r : ∫ x, qd c (Rr 1 a) (Rr (-1) b) x = ∫ x, qd c a b x := by
    rw [← int_RS univ (qd c a b)]; icong
    --> x : Config 6  ⊢ qd c (Rr 1 a) (Rr (-1) b) x = qd c a b (RS univ x)
    simp only [qd, den, pd_Rr ha.1, pd_Rr hb.1, pot_R, RSu, rad, Rf_norm]; simp only [Rr, one_mul, neg_one_mul, neg_sq, add_left_inj]
    refine sum_congr rfl fun i _ => ?_; simp [Fin.sum_univ_three, AA, Rf, sgn]; /-> i : Fin 6;  x✝ : i ∈ univ  ⊢ (long) -/ ring
  have h := add_nonneg h1 h2
  --> h : 0 ≤ (∫ (x : Config 6), qd c (fun x => 1 * a x + Rr 1 a x) (fun x => 1 * b x + Rr (-1) b x) x) + ∫ (x : Config 6), qd c (fun x => 1 * b x + Rr 1 b x) (fun x => -1 * a x + Rr 1 a x) x
  rw [← integral_add (I (S ha _ _) (S hb _ _)) (I (S hb _ _) (S ha _ _))] at h
  --> h : 0 ≤ ∫ (a_1 : Config 6), qd c (fun x => 1 * a x + Rr 1 a x) (fun x => 1 * b x + Rr (-1) b x) a_1 + qd c (fun x => 1 * b x + Rr 1 b x) (fun x => -1 * a x + Rr 1 a x) a_1
  have : 0 ≤ ∫ x, 2 * (qd c a b x + qd c (Rr 1 a) (Rr (-1) b) x) := h.trans_eq (by
    --> ⊢ ∫ (a_1 : Config 6), qd c (fun x => 1 * a x + Rr 1 a x) (fun x => 1 * b x + Rr (-1) b x) a_1 + qd c (fun x => 1 * b x + Rr 1 b x) (fun x => -1 * a x + Rr 1 a x) a_1 = ∫ (x : Config 6), 2 * (qd c a b x + qd c (Rr 1 a) (Rr (-1) b) x)
    have p {ψ} (h : St ψ) (c d v x) : pd v (fun x => c * ψ x + Rr d ψ x) x = c * pd v ψ x + d * pd v (Rr 1 ψ) x := by
      have := h.1; obtain ⟨φ, _, e⟩ : ∃ φ : Cf, Test φ ∧ ∀ d, Rr d ψ = fun x => d * φ x := ⟨_, test_RS h.1 univ, fun _ => rfl⟩
      --> this : Test ψ
      simp (disch := fun_prop) only [e, pd_add, pd_const_mul, one_mul]
    have q (v x) := p hb 0 (-1) v x; simp only [zero_mul, zero_add] at q
    --> q : ∀ (v x : Config 6), pd v (fun x => Rr (-1) b x) x = -1 * pd v (Rr 1 b) x
    icong; simp only [qd, den, p ha, p hb, q]; simp only [Rr, Fin.sum_univ_six, Fin.sum_univ_three]; ring)
  rw [integral_const_mul, integral_add (I ha hb) (I (ha.rr _) (hb.rr _)), r] at this; /-> this : 0 ≤ 2 * ((∫ (a_1 : Config 6), qd c a b a_1) + ∫ (x : Config 6), qd c a b x) -/ linarith
lemma low (E) (h : E ∈ MS) : E0 - clow ≤ E := by
  obtain ⟨a, b, ha, hb, n, rfl⟩ := h
  --> a b : Config 6 → ℝ;  ha : St a;  hb : St b;  n : Nr a + Nr b = 1  ⊢ E0 - clow ≤ Mg BB a b
  obtain ⟨c, d, hc, hd, -, l, k⟩ := F.agmon (m := 0) (by simp) ha hb (.inl rfl)
  --> c d : Config 6 → ℝ;  hc : St c;  hd : St d;  l : Nr c + Nr d ≤ Nr a + Nr b
  --> k : Mg BB c d + Vm (rad (zz 0)) c + Vm (rad (zz 0)) d - cA 0 * (Nr c + Nr d) + par 9 * (Nr a + Nr b - Nr c - Nr d) ≤ Mg BB a b
  have h := F.both U hc hd; rw [(qd_eq hc.1 hd.1).2] at h; rw [n] at l k
  --> l : Nr c + Nr d ≤ 1;  k : … + par 9 * (1 - Nr c - Nr d) ≤ Mg BB a b
  --> h : 0 ≤ Mg BB c d + Vm (rad (zz 0)) c + Vm (rad (zz 0)) d + (c0' - E0) * Nr c + (c0' - E0) * Nr d
  have : 0 ≤ cA 0 := by obtain ⟨_, _, _, _, _, -⟩ := F.apf (m := 0) (by simp); have := F.l.2.2.2.2.1.1; unfold cA; /-> left✝⁴ : 0 < ap 0 0;  left✝³ : 0 < ap 0 1;  left✝² : 0 < ap 0 3;  left✝¹ : ap 0 2 ≤ 2000;  left✝ : 0 ≤ ap 0 4;  this : 0 ≤ dk  ⊢ 0 ≤ ap 0 0 * dk + 6 * ap 0 4 -/ positivity
  rw [show clow = c0' + cA 0 from rfl]
  --> ⊢ E0 - (c0' + cA 0) ≤ Mg BB a b
  linear_combination h + k + mul_le_mul_of_nonneg_left l (show 0 ≤ par 9 - E0 + c0' + cA 0 by linarith [F.c0_nn])
lemma bounds (t2 : jp 2 0 = 0) : -clow ≤ quantity ∧ quantity ≤ cupp := by
  have R := regular_molecule 6 3 nuclei
  --> R : Regular (molecule 6 3 nuclei)
  have mem {ψ} (h : St ψ) (p : 0 < Nr ψ) : Mg BB ψ (fun _ => 0) / Nr ψ ∈ MS := by
    refine ⟨_, _, h.mul √(Nr ψ)⁻¹, St0, ?_, ?_⟩
    --> ⊢ ((Nr fun x => √(Nr ψ)⁻¹ * ψ x) + Nr fun x => 0) = 1
    · rw [Nr_mul, Nr_z, sq_sqrt (by positivity)]; /-> ⊢ (Nr ψ)⁻¹ * Nr ψ + 0 = 1 -/ simp [p.ne']
    --> ⊢ (Mg BB ψ fun x => 0) / Nr ψ = Mg BB (fun x => √(Nr ψ)⁻¹ * ψ x) fun x => 0
    · rw [Mg_eq h.1 St0.1, Mg_eq (h.mul _).1 St0.1, En_mul h.1, Vm_mul, sq_sqrt (by positivity)]; simp only [En_z, Wm_z, Vm_z]; /-> ⊢ (En ψ + 0 + BB * 0 + Vm (Dm BB) ψ + 0) / Nr ψ = (Nr ψ)⁻¹ * En ψ + 0 + BB * 0 + (Nr ψ)⁻¹ * Vm (Dm BB) ψ + 0 -/ ring
  --> mem : ∀ {ψ : Config 6 → ℝ}, St ψ → 0 < Nr ψ → (Mg BB ψ fun x => 0) / Nr ψ ∈ MS
  rw [quantity, field_eq]; change _ ≤ _ - E0 ∧ _ - E0 ≤ _
  --> ⊢ -clow ≤ sInf MS - E0 ∧ sInf MS - E0 ≤ cupp
  constructor
  --> ⊢ -clow ≤ sInf MS - E0
  · obtain ⟨ψ, t, p, n⟩ := R.sector.nonzero
    --> ψ : Config 6 → ℝ;  t : Test ψ;  p : (molecule 6 3 nuclei).Allowed ψ
    --> n : 0 < ∫ (x : Config 6), ψ x ^ 2
    linarith [le_csInf ⟨_, mem ⟨t, p⟩ n⟩ (F.low U)]
  --> ⊢ sInf MS - E0 ≤ cupp
  by_contra! H
  --> H : cupp < sInf MS - E0  ⊢ False
  obtain ⟨e, e0, e1, e2⟩ : ∃ e > 0, e ≤ par 9 - E0 ∧ e ≤ (sInf MS - E0 - cupp)/2 := ⟨_, lt_min (by linarith) (by linarith), min_le_left _ _, min_le_right _ _⟩
  suffices E0 + e ≤ E0 by linarith
  refine R.le_groundEnergy_iff.2 fun ψ t p => ?_; change _ * Nr ψ ≤ En ψ
  --> ψ : (Fin 6 → Space) → ℝ;  t : Test ψ;  p : (molecule 6 3 nuclei).Allowed ψ  ⊢ (E0 + e) * Nr ψ ≤ En ψ
  obtain ⟨c, d, hc, hd, z, l, k⟩ := F.agmon (m := 1) (B := 0) (by simp) ⟨t, p⟩ St0 (.inr rfl)
  --> c d : Config 6 → ℝ;  hc : St c;  hd : St d;  z : ((fun x => 0) = fun x => 0) → d = fun x => 0
  --> l : Nr c + Nr d ≤ Nr ψ + Nr fun x => 0
  --> k : Mg 0 c d + Vm (rad (zz 1)) c + Vm (rad (zz 1)) d - cA 1 * (Nr c + Nr d) + par 9 * ((Nr ψ + Nr fun x => 0) - Nr c - Nr d) ≤ Mg 0 ψ fun x => 0
  obtain rfl := z rfl
  --> hd : St fun x => 0;  z : ((fun x => 0) = fun x => 0) → (fun x => 0) = fun x => 0
  --> l : (Nr c + Nr fun x => 0) ≤ Nr ψ + Nr fun x => 0
  --> k : ((Mg 0 c fun x => 0) + Vm (rad (zz 1)) c + Vm (rad (zz 1)) fun x => 0) - cA 1 * (Nr c + Nr fun x => 0) + par 9 * ((Nr ψ + Nr fun x => 0) - Nr c - Nr fun x => 0) ≤ Mg 0 ψ fun x => 0
  have v : sInf MS * Nr c ≤ Mg BB c fun _ => 0 := by
    rcases (Nr_nn c).eq_or_lt' with h | h
    --> h : Nr c = 0
    · rw [Nr0 hc.1 h, Mg_eq St0.1 St0.1]; /-> ⊢ (sInf MS * Nr fun x => 0) ≤ ((((En fun x => 0) + En fun x => 0) + BB * Wm (fun x => 0) fun x => 0) + Vm (Dm BB) fun x => 0) + Vm (Dm BB) fun x => 0 -/ simp [Nr_z, En_z, Wm_z, Vm_z]
    --> h : 0 < Nr c
    · exact (le_div_iff₀ h).1 (csInf_le ⟨_, F.low U⟩ (mem hc h))
  --> v : sInf MS * Nr c ≤ Mg BB c fun x => 0
  have C := F.cert1 (j := 2) (by simp) hc St0 (by simp)
  --> C : ((level (2 * 2) * Nr fun x => 0) + level (2 * 2 + 1) * Nr c + Vm (rad ons) fun x => 0) + Vm (rad ons) c ≤ ((En fun x => 0) + En c + jp 2 0 * Wm (fun x => 0) c + Vm (Pb (pe (2 * 2))) fun x => 0) + Vm (Pa 2) c
  obtain ⟨-, l0, l1, -⟩ := F.l.2.2.2.2.1
  --> l0 : 0 ≤ par 16;  l1 : par 16 ≤ 1
  have cc : Continuous (rad fun x => ksh 3 x + ons x) := rad_c (by fp)
  have v1 := Vm3 hc.1 (rad (zz 1)) (Dm BB) (rad fun x => ksh 3 x + ons x) 0 2 (-1) (par 16) (fun x => by
    --> x : Space  ⊢ 0 ≤ 0 + 2 * rad (zz 1) x + -1 * Dm BB x + par 16 * rad (fun x => ksh 3 x + ons x) x
    have : _ ≤ zz 1 (‖x‖^2) := le_max_right _ _
    --> this : ‖x‖ ^ 2 * agS 1 (‖x‖ ^ 2) - agK 1 (‖x‖ ^ 2) ≤ zz 1 (‖x‖ ^ 2)
    simp only [agS, agK, one_ne_zero, if_false, nk, no] at this; simp only [rad, Dm]
    --> this : ‖x‖ ^ 2 * (BB ^ 2 / 16) - par 16 / 2 * (ksh 3 (‖x‖ ^ 2) + ons (‖x‖ ^ 2)) ≤ zz 1 (‖x‖ ^ 2)
    --> ⊢ 0 ≤ 0 + 2 * zz 1 (‖x‖ ^ 2) + -1 * (BB ^ 2 * (x.ofLp 0 ^ 2 + x.ofLp 1 ^ 2) / 8) + par 16 * (ksh 3 (‖x‖ ^ 2) + ons (‖x‖ ^ 2))
    linear_combination 2*this - BB^2/8*nsq x + sq_nonneg (BB*x 2)/8) (rad_c (zz_c 1)) Dm_c cc
  --> v1 : 0 ≤ 6 * 0 * Nr c + 2 * Vm (rad (zz 1)) c + -1 * Vm (Dm BB) c + par 16 * Vm (rad fun x => ksh 3 x + ons x) c
  have v2 := Vm3 hc.1 (Pa 2) (rad ons) (rad fun x => ksh 3 x + ons x) (-spar 3 0) (-1) 1 (-1) (fun x => by simp only [Pa, Pb, rad, t2, Nat.reduceAdd]; linarith) (Pa_c 2) rc cc
  --> v2 : 0 ≤ 6 * -spar 3 0 * Nr c + -1 * Vm (Pa 2) c + 1 * Vm (rad ons) c + -1 * Vm (rad fun x => ksh 3 x + ons x) c
  simp only [Mg_eq hc.1 St0.1, Mg_eq t St0.1, Nr_z, En_z, Wm_z, Vm_z, Vm_D0, Nat.reduceMul, Nat.reduceAdd] at v k l C
  --> v : sInf MS * Nr c ≤ En c + 0 + BB * 0 + Vm (Dm BB) c + 0
  --> k : En c + 0 + 0 * 0 + 0 + 0 + Vm (rad (zz 1)) c + 0 - cA 1 * (Nr c + 0) + par 9 * (Nr ψ + 0 - Nr c - 0) ≤ En ψ + 0 + 0 * 0 + 0 + 0
  --> l : Nr c + 0 ≤ Nr ψ + 0
  --> C : level 4 * 0 + level 5 * Nr c + 0 + Vm (rad ons) c ≤ 0 + En c + jp 2 0 * 0 + 0 + Vm (Pa 2) c
  rw [show cupp = par 16 * (par 9 - (level 5 + 6*spar 3 0)) + 2*cA 1 from rfl] at e2
  --> e2 : e ≤ (sInf MS - E0 - (par 16 * (par 9 - (level 5 + 6 * spar 3 0)) + 2 * cA 1)) / 2
  linear_combination k + v/2 + v1/2 + mul_le_mul_of_nonneg_left (add_le_add C v2) l0/2 + mul_le_mul_of_nonneg_left (E0_le hc) (sub_nonneg.2 l1)/2 + mul_le_mul_of_nonneg_right e2 (Nr_nn c) + mul_le_mul_of_nonneg_right e1 (sub_nonneg.2 l) + mul_le_mul_of_nonneg_right U.le (mul_nonneg l0 (Nr_nn c))/2
end F5
end BH
end
end

-- Module Main
def Main.Facts : Prop :=
  (((Numerics.«jp» (2 : ℕ) (0 : ℕ)) = (0 : ℝ)) ∧ ((Numerics.«clow» ≤ (0.00576404 : ℝ)) ∧ (Numerics.«cupp» < (0.00048972 : ℝ)))) ∧
  True
theorem Facts.Ga (h : _root_.Facts) : Ga.Facts :=
  ⟨h.1, h.2.1, trivial⟩
theorem Facts.Orb (h : _root_.Facts) : Orb.Facts :=
  ⟨h.2.2.1, h.2.2.2.1, h.2.2.2.2.1, trivial⟩
theorem Facts.Pot (h : _root_.Facts) : Pot.Facts := …  -- left out, as it's much like another proof
theorem Facts.Cid (h : _root_.Facts) : Cid.Facts :=
  ⟨h.2.2.2.2.2.2.2.2.2.2.2.2.2.1, trivial⟩
theorem Facts.One (h : _root_.Facts) : One.Facts := …  -- left out, as it's much like another proof
theorem Facts.Pair (h : _root_.Facts) : Pair.Facts := …  -- left out, as it's much like another proof
theorem Facts.Joint (h : _root_.Facts) : Joint.Facts := …  -- left out, as it's much like another proof
theorem Facts.MB (h : _root_.Facts) : MB.Facts :=
  ⟨h.2.2.2.2.2.2.2.2.2.2.2.2.2.2.2.2.2.2.2.2.2.2.2.2.2.2.1, h.2.2.2.2.2.2.2.2.2.2.2.2.2.2.2.2.2.2.2.2.2.2.2.2.2.2.2.1, h.2.2.2.2.2.2.2.2.2.2.2.2.2.2.2.2.2.2.2.2.2.2.2.2.2.2.2.2.1, trivial⟩
theorem Facts.Loc (h : _root_.Facts) : Loc.Facts := …  -- left out, as it's much like another proof
theorem Facts.Main (h : _root_.Facts) : Main.Facts :=
  ⟨h.2.2.2.2.2.2.2.2.2.2.2.2.2.2.2.2.2.2.2.2.2.2.2.2.2.2.2.2.2.2.2.2.2.2.2.1, trivial⟩
section
open BH in
theorem bounds_of (h : Facts) : -Numerics.clow ≤ quantity ∧ quantity ≤ Numerics.cupp :=
  F5.bounds ⟨⟨⟨⟨⟨h.Ga, h.Orb, h.Pot, h.One⟩, h.Pair⟩, h.Joint⟩, h.MB⟩, h.Loc⟩ (upper0 h.Ga h.Orb h.Cid enuc_eq) h.Main.1.1

theorem main : Facts → Claim (-0.00576404) ∧ ¬Claim (0.00048972) := fun h => by
  --> ⊢ Claim (-576404e-8) ∧ ¬Claim 48972e-8
  obtain ⟨a, b⟩ := bounds_of h
  --> a : -Numerics.clow ≤ quantity;  b : quantity ≤ Numerics.cupp
  obtain ⟨-, c, d⟩ := h.Main.1
  --> c : Numerics.clow ≤ 576404e-8;  d : Numerics.cupp < 48972e-8
  unfold Claim; /-> ⊢ -576404e-8 ≤ quantity ∧ ¬48972e-8 ≤ quantity -/ constructor <;> linarith
end
```
